# Ground-state energy of a mean-field spin glass in a transverse field: bounds proved in Lean

## Problem

There are n quantum spins with Pauli matrices X(i) and Z(i), and independent couplings J(i,j) that are +1 or −1 with equal probability. Let H = Σ over i < j of J(i,j) Z(i) Z(j) / √n + Σ over i of X(i) (the Sherrington–Kirkpatrick model in a transverse field of strength 1). The number is the expected largest eigenvalue of H, divided by n, as n goes to infinity.

## Result

The exact value is between 1.17071427443023727584 and 1.17071427443023727656. The gap is 6.2e-19 of its size.

## The claim in Lean 4

```lean
import Mathlib

namespace Problem

noncomputable section

open scoped BigOperators

def sign (b : Bool) : ℝ := if b then 1 else -1

abbrev Spins (n : ℕ) := Fin n → Bool

def interaction {n : ℕ} (J : Fin n → Fin n → Bool) (σ : Spins n) : ℝ :=
  (∑ j, ∑ i ∈ Finset.Iio j, sign (J i j) * sign (σ i) * sign (σ j)) / Real.sqrt n

/-- The expectation of `H` in the real state `ψ`. -/
def energy {n : ℕ} (J : Fin n → Fin n → Bool) (ψ : Spins n → ℝ) : ℝ :=
  ∑ σ, ψ σ * (interaction J σ * ψ σ + ∑ i, ψ (Function.update σ i (!σ i)))

def best {n : ℕ} (J : Fin n → Fin n → Bool) : ℝ := sSup (energy J '' {ψ | ∑ σ, ψ σ ^ 2 = 1})

def meanBest (n : ℕ) : ℝ := 𝔼 J : Fin n → Fin n → Bool, best J

end

end Problem

noncomputable def value : ℝ :=
  Filter.limsup (fun n : ℕ => Problem.meanBest n / (n : ℝ)) Filter.atTop

def Lower (b : ℝ) : Prop := b ≤ value

def Upper (b : ℝ) : Prop := value ≤ b
```

## Numerical facts

The proof assumes some finite numerical facts, as the proposition `Facts`, with their definitions in the namespace `Numerics`. They were checked in ball arithmetic by a generated program, which isn't shown.

## Proof

These are the proof's source modules, each compiled separately. Generated modules, and some other modules and declarations, are left out, often including the final theorem. Some of these lemmas weren't needed in the end, and some belong to baselines or tests with numerical facts of their own. Only the facts behind the result above were checked. Comments that start with `-->` or `/->` are Lean's own output: what is new in the first goal and its hypotheses before the next tactic, apart from very long entries. In them, … is a subterm that hasn't changed since that goal or hypothesis was last shown.

```lean
section -- Defs
/-! The objects shared by all parts of the proof. See `./PLAN.md`. -/

namespace QSK

-- Instance search would otherwise find these by way of étale algebras, which the kernels then have to replay.
instance real_torsionFree : Module.IsTorsionFree ℝ ℝ := instIsTorsionFree
instance real_free : Module.Free ℝ ℝ := .self ℝ
instance real_reduced : IsReduced ℝ := isReduced_of_noZeroDivisors

-- Left out here: 827 repetitive declarations (real_addLeftMono, real_addRightMono, real_addLeftStrictMono, …, tendsto_transfer).
end QSK
namespace QSK.Boson
open RealInnerProductSpace
variable {V : Type*} [NormedAddCommGroup V] [InnerProductSpace ℝ V] {κ ε D τ t ω ν G : ℝ} {L A : V →ₗ[ℝ] V} {ψ φ δ : V}

theorem abs_inner_le {x y : V} {a b : ℝ} (hx : ‖x‖ ≤ a) (hy : ‖y‖ ≤ b) : |⟪x, y⟫| ≤ a * b :=
  (abs_real_inner_le_norm x y).trans (mul_le_mul hx hy (norm_nonneg y) ((norm_nonneg x).trans hx))

theorem abs_mul_le {x y a b : ℝ} (hx : |x| ≤ a) (hy : |y| ≤ b) : |x * y| ≤ a * b := norm_mul_le_of_le (α := ℝ) hx hy

theorem abs_add_le' {x y a b : ℝ} (hx : |x| ≤ a) (hy : |y| ≤ b) : |x + y| ≤ a + b := norm_add_le_of_le (E := ℝ) hx hy

theorem abs_sub_le' {x y a b : ℝ} (hx : |x| ≤ a) (hy : |y| ≤ b) : |x - y| ≤ a + b := norm_sub_le_of_le (E := ℝ) hx hy

theorem norm_smul_le' {x a b : ℝ} {y : V} (hx : |x| ≤ a) (hy : ‖y‖ ≤ b) : ‖x • y‖ ≤ a * b :=
  (norm_smul x y).trans_le (mul_le_mul hx hy (norm_nonneg y) ((norm_nonneg x).trans hx))

theorem sq_le_of_abs {x a : ℝ} (h : |x| ≤ a) : x ^ 2 ≤ a ^ 2 := sq_le_sq.2 (h.trans (le_abs_self a))

/-- The Cauchy–Schwarz inequality for `x + i x'` and `y + i y'`. -/
theorem cauchy_pair (x x' y y' : V) :
    (⟪x, y⟫ + ⟪x', y'⟫) ^ 2 + (⟪x, y'⟫ - ⟪x', y⟫) ^ 2 ≤ (‖x‖ ^ 2 + ‖x'‖ ^ 2) * (‖y‖ ^ 2 + ‖y'‖ ^ 2) := by
  generalize hp : ⟪x, y⟫ + ⟪x', y'⟫ = p, hq : ⟪x, y'⟫ - ⟪x', y⟫ = q
  --> p q : ℝ;  hp : ⟪x, y⟫ + ⟪x', y'⟫ = p;  hq : ⟪x, y'⟫ - ⟪x', y⟫ = q
  --> ⊢ p ^ 2 + q ^ 2 ≤ (‖x‖ ^ 2 + ‖x'‖ ^ 2) * (‖y‖ ^ 2 + ‖y'‖ ^ 2)
  have := discrim_le_zero (a := (p ^ 2 + q ^ 2) * (‖x‖ ^ 2 + ‖x'‖ ^ 2)) (b := 2 * (p ^ 2 + q ^ 2)) (c := ‖y‖ ^ 2 + ‖y'‖ ^ 2) fun s => by
    --> s : ℝ
    --> ⊢ 0 ≤ (p ^ 2 + q ^ 2) * (‖x‖ ^ 2 + ‖x'‖ ^ 2) * (s * s) + 2 * (p ^ 2 + q ^ 2) * s + (‖y‖ ^ 2 + ‖y'‖ ^ 2)
    have := add_nonneg (sq_nonneg ‖s • (p • x - q • x') + y‖) (sq_nonneg ‖s • (q • x + p • x') + y'‖)
    --> this : 0 ≤ ‖s • (p • x - q • x') + y‖ ^ 2 + ‖s • (q • x + p • x') + y'‖ ^ 2
    simp only [norm_add_sq_real, norm_sub_sq_real, norm_smul, mul_pow, Real.norm_eq_abs, sq_abs, inner_add_left, inner_sub_left,
      real_inner_smul_left, real_inner_smul_right] at this
    --> this : 0 ≤ s ^ 2 * (p ^ 2 * ‖x‖ ^ 2 - 2 * (q * (p * ⟪x, x'⟫)) + q ^ 2 * ‖x'‖ ^ 2) + 2 * (s * (p * ⟪x, y⟫ - q * ⟪x', y⟫)) + ‖y‖ ^ 2 + (s ^ 2 * (q ^ 2 * ‖x‖ ^ 2 + 2 * (p * (q * ⟪x, x'⟫)) + p ^ 2 * ‖x'‖ ^ 2) + 2 * (s * (q * ⟪x, y'⟫ + p * ⟪x', y'⟫)) + ‖y'‖ ^ 2)
    linear_combination this + 2 * s * (p * hp + q * hq)
  --> this : discrim ((p ^ 2 + q ^ 2) * (‖x‖ ^ 2 + ‖x'‖ ^ 2)) (2 * (p ^ 2 + q ^ 2)) (‖y‖ ^ 2 + ‖y'‖ ^ 2) ≤ 0
  refine le_of_not_gt fun h => ?_
  --> h : (‖x‖ ^ 2 + ‖x'‖ ^ 2) * (‖y‖ ^ 2 + ‖y'‖ ^ 2) < p ^ 2 + q ^ 2  ⊢ False
  linarith [mul_lt_mul_of_pos_left h (h.trans_le' (by positivity)), discrim.eq_1 (R := ℝ) .. ▸ this]

/-- `L + ε`, with the ground state lifted to `κ`. -/
def lifted (κ ε : ℝ) (L : V →ₗ[ℝ] V) (ψ v : V) : V := L v + ε • v + (κ * ⟪ψ, v⟫) • ψ

/-- `L + ε` is the excitation energy above the ground state `ψ`, and `A = Z - m`. -/
structure Model (κ ε : ℝ) (L A : V →ₗ[ℝ] V) (ψ : V) : Prop where
  κ2 : 5e-6 ≤ κ
  κ1 : κ ≤ 1.1e-5
  symm : ∀ x y, ⟪L x, y⟫ = ⟪x, L y⟫
  symmA : ∀ x y, ⟪A x, y⟫ = ⟪x, A y⟫
  normA : ∀ {x c}, ‖x‖ ≤ c → ‖A x‖ ≤ 2 * c
  norm : ‖ψ‖ = 1
  eigen : L ψ = -ε • ψ
  gap : ∀ v, κ * ‖v‖ ^ 2 ≤ ⟪v, lifted κ ε L ψ v⟫
  field : ∀ s, |s| ≤ 0.1 → ∀ v, s * (⟪v, A v⟫ - ⟪ψ, A ψ⟫ * ⟪v, v⟫) ≤ ⟪v, lifted κ ε L ψ v⟫ + 5.5 * s ^ 2 * ‖v‖ ^ 2

/-- `φ` is an approximate eigenvector. -/
structure Fits (κ D τ : ℝ) (L A : V →ₗ[ℝ] V) (φ : V) : Prop where
  D1 : D ≤ 1e-4
  τ1 : τ ≤ 1e-10
  e1 : |⟪φ, L φ⟫| ≤ 1e-10
  res : ‖L φ‖ ≤ D * (0.998 * κ)
  τ_ge : |‖φ‖ ^ 2 - 1| + |⟪φ, A φ⟫| ≤ τ

structure Temple (κ ε D τ t : ℝ) (L A : V →ₗ[ℝ] V) (ψ φ δ : V) : Prop extends Model κ ε L A ψ, Fits κ D τ L A φ where
  τ0 : 0 ≤ τ
  eq : φ = t • ψ + δ
  perp : ⟪ψ, δ⟫ = 0
  δ_le : ‖δ‖ ≤ D
  form : ⟪δ, L δ + ε • δ⟫ ≤ κ * D ^ 2
  φ_le : ‖φ‖ ≤ 1.001
  t_le : |t ^ 2 - 1| ≤ τ + D ^ 2
  ε1 : |ε| ≤ 2e-3 * κ
  energy : |ε + ⟪φ, L φ⟫| ≤ 1.002 * (κ * D ^ 2 + 1e-10 * |⟪φ, L φ⟫|)
  mean : |t * ⟪ψ, A ψ⟫ + 2 * ⟪δ, A ψ⟫| ≤ 1.01 * (τ + 2 * D ^ 2)
  abs_t : 0.999 ≤ |t| ∧ |t| ≤ 1.001

namespace Model

variable (M : Model κ ε L A ψ)
include M

theorem unit : ⟪ψ, ψ⟫ = 1 := inner_self_eq_one_of_norm_eq_one M.norm

theorem κ0 : 0 < κ := M.κ2.trans_lt' (by positivity)

theorem temple (F : Fits κ D τ L A φ) (hε : ε ≤ 0.91 * κ) : ∃ t δ, Temple κ ε D τ t L A ψ φ δ := by
  obtain ⟨t, δ, e, hδ⟩ : ∃ (t : ℝ) (δ : V), φ = t • ψ + δ ∧ ⟪ψ, δ⟫ = 0 :=
    ⟨⟪ψ, φ⟫, _, (add_sub_cancel ..).symm, by simp [inner_sub_right, inner_smul_right, M.norm]⟩
  have ⟨D1, τ1, _, hr, hτ⟩ := F
  --> D1 : D ≤ 1e-4;  τ1 : τ ≤ 1e-10;  e1✝ : |⟪φ, L φ⟫| ≤ 1e-10;  hr : ‖L φ‖ ≤ D * (0.998 * κ)
  --> hτ : |‖φ‖ ^ 2 - 1| + |⟪φ, A φ⟫| ≤ τ
  have hn := le_of_add_le_of_nonneg_left hτ (abs_nonneg _)
  --> hn : |‖φ‖ ^ 2 - 1| ≤ τ
  have κ0 := M.κ0
  --> κ0 : 0 < κ
  have D0 := nonneg_of_mul_nonneg_left ((norm_nonneg _).trans hr) (by positivity)
  --> D0 : 0 ≤ D
  have gap := M.gap δ
  --> gap : κ * ‖δ‖ ^ 2 ≤ ⟪δ, lifted κ ε L ψ δ⟫
  rw [lifted, hδ, mul_zero, zero_smul, add_zero] at gap
  --> gap : κ * ‖δ‖ ^ 2 ≤ ⟪δ, L δ + ε • δ⟫
  obtain ⟨e0, e1, e2, e3, e4⟩ : t ^ 2 - 1 = ‖φ‖ ^ 2 - 1 - ‖δ‖ ^ 2 ∧ ⟪ψ, L φ⟫ = t * -ε ∧ ⟪δ, L δ + ε • δ⟫ = ⟪δ, L φ⟫ + ε * ‖δ‖ ^ 2 ∧
      ε + ⟪φ, L φ⟫ = ⟪δ, L δ + ε • δ⟫ - ε * (‖φ‖ ^ 2 - 1) ∧
      t * (t * ⟪ψ, A ψ⟫ + 2 * ⟪δ, A ψ⟫) = ⟪φ, A φ⟫ - ⟪δ, A δ⟫ := by
    simp only [e, ← real_inner_self_eq_norm_sq, map_add, map_smul, inner_add_left, inner_add_right, real_inner_smul_left,
      real_inner_smul_right, ← M.symm ψ, M.eigen, M.unit, real_inner_comm ψ δ, hδ, ← M.symmA ψ δ, real_inner_comm δ (A ψ)]
    --> ⊢ t ^ 2 - 1 = t * (t * 1) + t * 0 + (t * 0 + ⟪δ, δ⟫) - 1 - ⟪δ, δ⟫ ∧ t * (-ε * 1) + -ε * 0 = t * -ε ∧ ⟪δ, L δ⟫ + ε * ⟪δ, δ⟫ = t * (-ε * 0) + ⟪δ, L δ⟫ + ε * ⟪δ, δ⟫ ∧ ε + (t * (-ε * (t * 1)) + t * (-ε * 0) + (t * (-ε * 0) + ⟪δ, L δ⟫)) = ⟪δ, L δ⟫ + ε * ⟪δ, δ⟫ - ε * (t * (t * 1) + t * 0 + (t * 0 + ⟪δ, δ⟫) - 1) ∧ t * (t * ⟪ψ, A ψ⟫ + 2 * ⟪δ, A ψ⟫) = t * (t * ⟪ψ, A ψ⟫) + t * ⟪δ, A ψ⟫ + (t * ⟪δ, A ψ⟫ + ⟪δ, A δ⟫) - ⟪δ, A δ⟫
    and_intros <;> ring
  have key {c} (h : ε ≤ c * κ) : (1 - c) * ‖δ‖ ≤ 0.998 * D := by
    rcases (norm_nonneg δ).eq_or_lt with h0 | h0
    --> h0 : 0 = ‖δ‖
    · rw [← h0]; /-> ⊢ (1 - c) * 0 ≤ 0.998 * D -/ linarith
    --> h0 : 0 < ‖δ‖
    refine le_of_mul_le_mul_left ?_ (mul_pos κ0 h0)
    --> ⊢ κ * ‖δ‖ * ((1 - c) * ‖δ‖) ≤ κ * ‖δ‖ * (0.998 * D)
    linear_combination gap + e2 + ‖δ‖ ^ 2 * h + le_of_abs_le (abs_inner_le (le_refl ‖δ‖) hr)
  have t0 := (congrArg _ e0).trans_le (abs_sub _ _)
  --> t0 : |t ^ 2 - 1| ≤ |‖φ‖ ^ 2 - 1| + |‖δ‖ ^ 2|
  rw [abs_sq] at t0
  --> t0 : |t ^ 2 - 1| ≤ |‖φ‖ ^ 2 - 1| + ‖δ‖ ^ 2
  have t1 : |t ^ 2 - 1| ≤ 1e-3 := by grw [t0, hn, τ1, show ‖δ‖ ≤ 0.02 by linarith [key hε]]; /-> ⊢ 1e-10 + 2e-2 ^ 2 ≤ 1e-3 -/ norm_num
  have t2 := le_of_sq_le_sq (a := 0.999) (by linarith only [sq_abs t, neg_le_of_abs_le t1]) (abs_nonneg t)
  --> t2 : 0.999 ≤ |t|
  have ε1 : |ε| ≤ 2e-3 * κ := by
    have := abs_inner_le M.norm.le hr
    --> this : |⟪ψ, L φ⟫| ≤ 1 * (D * (0.998 * κ))
    grw [e1, abs_mul, abs_neg, D1, ← t2] at this
    --> this : 0.999 * |ε| ≤ 1 * (1e-4 * (0.998 * κ))
    linarith only [this, κ0]
  have h1 : ‖δ‖ ≤ D := by linarith only [key (le_of_abs_le ε1)]
  have h2 : ⟪δ, L δ + ε • δ⟫ ≤ κ * D ^ 2 := by grw [e2, real_inner_le_norm, le_of_abs_le ε1, h1, hr]; /-> ⊢ D * (D * (0.998 * κ)) + 2e-3 * κ * D ^ 2 ≤ κ * D ^ 2 -/ linarith only
  have h3 := (congrArg _ e3).trans_le (abs_sub _ _)
  --> h3 : |ε + ⟪φ, L φ⟫| ≤ |⟪δ, L δ + ε • δ⟫| + |ε * (‖φ‖ ^ 2 - 1)|
  grw [abs_of_nonneg (gap.trans' (by positivity)), h2, abs_mul] at h3
  --> h3 : |ε + ⟪φ, L φ⟫| ≤ κ * D ^ 2 + |ε| * |‖φ‖ ^ 2 - 1|
  refine ⟨t, δ, M, F, hn.trans' (abs_nonneg _), e, hδ, h1, h2, le_of_sq_le_sq (by linarith only [le_of_abs_le hn, τ1]) (by positivity),
    by grw [t0, hn, h1], ε1, ?_, ?_, t2, abs_le_of_sq_le_sq (by linarith only [le_of_abs_le t1]) (by positivity)⟩
  --> ⊢ |ε + ⟪φ, L φ⟫| ≤ 1.002 * (κ * D ^ 2 + 1e-10 * |⟪φ, L φ⟫|)
  · grw [hn, τ1] at h3
    --> h3 : |ε + ⟪φ, L φ⟫| ≤ κ * D ^ 2 + |ε| * 1e-10
    linarith only [h3, abs_nonneg (ε + ⟪φ, L φ⟫), add_comm ⟪φ, L φ⟫ ε ▸ abs_add' ε ⟪φ, L φ⟫]
  --> ⊢ |t * ⟪ψ, A ψ⟫ + 2 * ⟪δ, A ψ⟫| ≤ 1.01 * (τ + 2 * D ^ 2)
  · have := (congrArg _ e4).trans_le (abs_sub _ _)
    --> this : |t * (t * ⟪ψ, A ψ⟫ + 2 * ⟪δ, A ψ⟫)| ≤ |⟪φ, A φ⟫| + |⟪δ, A δ⟫|
    grw [abs_mul, ← t2] at this
    --> this : 0.999 * |t * ⟪ψ, A ψ⟫ + 2 * ⟪δ, A ψ⟫| ≤ |⟪φ, A φ⟫| + |⟪δ, A δ⟫|
    linarith only [this, hτ, abs_nonneg (‖φ‖ ^ 2 - 1), abs_inner_le h1 (M.normA h1), abs_nonneg (t * ⟪ψ, A ψ⟫ + 2 * ⟪δ, A ψ⟫)]

theorem field_sq (v w : V) :
    κ * (⟪v, A w⟫ - ⟪ψ, A ψ⟫ * ⟪v, w⟫) ^ 2 ≤ 22 * ⟪v, lifted κ ε L ψ v⟫ * ⟪w, lifted κ ε L ψ w⟫ := by
  obtain ⟨s, e⟩ : ∃ s, 5.5 * s ^ 2 = κ := ⟨√(κ / 5.5), by have := M.κ0; rw [Real.sq_sqrt (by positivity)]; /-> this : 0 < κ  ⊢ 5.5 * (κ / 5.5) = κ -/ field⟩
  have hs : |s| ≤ 0.1 := abs_le_of_sq_le_sq (by linarith [M.κ1]) (by positivity)
  have H (s hs) (c : ℝ) := add_le_add (M.field s hs (c • v + w)) (M.gap (c • v + w))
  --> H : ∀ (s : ℝ), |s| ≤ 0.1 → ∀ (c : ℝ), s * (⟪c • v + w, A (c • v + w)⟫ - ⟪ψ, A ψ⟫ * ⟪c • v + w, c • v + w⟫) + κ * ‖c • v + w‖ ^ 2 ≤ ⟪c • v + w, lifted κ ε L ψ (c • v + w)⟫ + 5.5 * s ^ 2 * ‖c • v + w‖ ^ 2 + ⟪c • v + w, lifted κ ε L ψ (c • v + w)⟫
  have := discrim_le_zero (a := ⟪v, lifted κ ε L ψ v⟫) (b := s * (⟪v, A w⟫ - ⟪ψ, A ψ⟫ * ⟪v, w⟫)) (c := ⟪w, lifted κ ε L ψ w⟫) fun c => by
    --> c : ℝ
    --> ⊢ 0 ≤ ⟪v, lifted κ ε L ψ v⟫ * (c * c) + s * (⟪v, A w⟫ - ⟪ψ, A ψ⟫ * ⟪v, w⟫) * c + ⟪w, lifted κ ε L ψ w⟫
    have := add_le_add (H s hs (-c)) (H (-s) (by rwa [abs_neg]) c)
    simp only [map_add, map_smul, inner_add_left, inner_add_right, real_inner_smul_left, real_inner_smul_right, ← M.symmA w v,
      real_inner_comm v, lifted, neg_sq, e] at this ⊢
    --> ⊢ 0 ≤ (⟪v, L v⟫ + ε * ⟪v, v⟫ + κ * ⟪v, ψ⟫ * ⟪v, ψ⟫) * (c * c) + … + (⟪w, L w⟫ + ε * ⟪w, w⟫ + κ * ⟪ψ, w⟫ * ⟪w, ψ⟫)
    linear_combination this / 4
  --> this : discrim ⟪v, lifted κ ε L ψ v⟫ (s * (⟪v, A w⟫ - ⟪ψ, A ψ⟫ * ⟪v, w⟫)) ⟪w, lifted κ ε L ψ w⟫ ≤ 0
  rw [discrim] at this
  --> this : (s * (⟪v, A w⟫ - ⟪ψ, A ψ⟫ * ⟪v, w⟫)) ^ 2 - 4 * ⟪v, lifted κ ε L ψ v⟫ * ⟪w, lifted κ ε L ψ w⟫ ≤ 0
  linear_combination 5.5 * this - (⟪v, A w⟫ - ⟪ψ, A ψ⟫ * ⟪v, w⟫) ^ 2 * e

theorem field_le {w : V} {c : ℝ} (h : ⟪w, lifted κ ε L ψ w⟫ ≤ κ * c) (v : V) : ⟪v, A w - ⟪ψ, A ψ⟫ • w⟫ ^ 2 ≤ 22 * c * ⟪v, lifted κ ε L ψ v⟫ := by
  have := M.κ0
  --> this : 0 < κ
  have := le_trans (a := 0) (by positivity) (M.gap v)
  --> this : 0 ≤ ⟪v, lifted κ ε L ψ v⟫
  rw [inner_sub_right, inner_smul_right]
  --> ⊢ (⟪v, A w⟫ - ⟪ψ, A ψ⟫ * ⟪v, w⟫) ^ 2 ≤ 22 * c * ⟪v, lifted κ ε L ψ v⟫
  exact le_of_mul_le_mul_left (by linear_combination M.field_sq v w + 22 * ⟪v, lifted κ ε L ψ v⟫ * h) M.κ0

theorem lifted_self : ⟪ψ, lifted κ ε L ψ ψ⟫ = κ := by simp [lifted, M.eigen, M.norm, inner_smul_right]

theorem lifted_symm (v w : V) : ⟪v, lifted κ ε L ψ w⟫ = ⟪w, lifted κ ε L ψ v⟫ := by
  simp only [lifted, inner_add_right, inner_smul_right, ← M.symm w, real_inner_comm v, real_inner_comm w ψ]
  --> ⊢ ⟪v, L w⟫ + ε * ⟪v, w⟫ + κ * ⟪w, ψ⟫ * ⟪v, ψ⟫ = ⟪v, L w⟫ + ε * ⟪v, w⟫ + κ * ⟪v, ψ⟫ * ⟪w, ψ⟫
  ring

/-- The quadratic form of the resolvent on a residual with three parts. -/
theorem remainder {Y Y' r r' x x' w : V} {f f' β : ℝ} (p q s : ℝ) (young : ∀ a b c, (a - b - c) ^ 2 ≤ p * a ^ 2 + q * b ^ 2 + s * c ^ 2)
    (ω0 : 0 ≤ ω) (ν0 : 0 < ν) (hν : ν ^ 2 = κ ^ 2 + ω ^ 2) (β0 : 0 < β)
    (hβ : β * (3 + ω) = 3) (e : lifted κ ε L ψ Y - ω • Y' = r - x - w) (e' : lifted κ ε L ψ Y' + ω • Y = r' - x')
    (hr : ‖r‖ ^ 2 + ‖r'‖ ^ 2 ≤ f * ν) (hx : ‖x‖ ^ 2 + ‖x'‖ ^ 2 ≤ f' * ν)
    (hw : ∀ v, ⟪v, w⟫ ^ 2 ≤ 22 * D ^ 2 * ⟪v, lifted κ ε L ψ v⟫) (hw' : ‖w‖ ≤ 2.04 * D) :
    |⟪Y, lifted κ ε L ψ Y - ω • Y'⟫ - ⟪Y', lifted κ ε L ψ Y' + ω • Y⟫| ≤ p * f + q * f' + 23.3872 * s * β * D ^ 2 := by
  obtain ⟨_, _, _⟩ : 0 ≤ p ∧ 0 ≤ q ∧ 0 ≤ s := by and_intros <;> linarith only [young 1 0 0, young 0 1 0, young 0 0 1]
  replace hw (v) : ⟪v, w⟫ ^ 2 ≤ β * D ^ 2 * (22 * ⟪v, lifted κ ε L ψ v⟫ + 1.3872 * ω * ‖v‖ ^ 2) := by
    linear_combination β * hw v + β * ω / 3 * sq_le_of_abs (abs_inner_le (le_refl ‖v‖) hw') - ⟪v, w⟫ ^ 2 / 3 * hβ
  have f0 := nonneg_of_mul_nonneg_left (hr.trans' (by positivity)) ν0
  --> f0 : 0 ≤ f
  have f0' := nonneg_of_mul_nonneg_left (hx.trans' (by positivity)) ν0
  --> f0' : 0 ≤ f'
  have := M.κ0
  --> this : 0 < κ
  obtain ⟨B, B0, hB⟩ : ∃ B ≥ 0, B ^ 2 = (⟪Y, lifted κ ε L ψ Y⟫ + ⟪Y', lifted κ ε L ψ Y'⟫) ^ 2 + (ω * (‖Y‖ ^ 2 + ‖Y'‖ ^ 2)) ^ 2 :=
    ⟨_, Real.sqrt_nonneg _, Real.sq_sqrt (by positivity)⟩
  have b1 := le_of_sq_le_sq ((le_add_of_nonneg_right (sq_nonneg _)).trans hB.ge) B0
  --> b1 : ⟪Y, lifted κ ε L ψ Y⟫ + ⟪Y', lifted κ ε L ψ Y'⟫ ≤ B
  have b2 := le_of_sq_le_sq ((le_add_of_nonneg_left (sq_nonneg _)).trans hB.ge) B0
  --> b2 : ω * (‖Y‖ ^ 2 + ‖Y'‖ ^ 2) ≤ B
  have b3 : ν * (‖Y‖ ^ 2 + ‖Y'‖ ^ 2) ≤ B := le_of_sq_le_sq (by
    --> ⊢ (ν * (‖Y‖ ^ 2 + ‖Y'‖ ^ 2)) ^ 2 ≤ B ^ 2
    rw [hB, mul_pow, hν]
    --> ⊢ (κ ^ 2 + ω ^ 2) * (‖Y‖ ^ 2 + ‖Y'‖ ^ 2) ^ 2 ≤ (⟪Y, lifted κ ε L ψ Y⟫ + ⟪Y', lifted κ ε L ψ Y'⟫) ^ 2 + (ω * (‖Y‖ ^ 2 + ‖Y'‖ ^ 2)) ^ 2
    linarith only [pow_le_pow_left₀ (by positivity) (add_le_add (M.gap Y) (M.gap Y')) 2]) B0
  have key {v} (hv : v = Y' ∨ v = -Y') : (⟪Y, r⟫ - ⟪Y, x⟫ - ⟪Y, w⟫ + (⟪v, r'⟫ - ⟪v, x'⟫)) ^ 2 +
      (⟪Y, r'⟫ - ⟪Y, x'⟫ - (⟪v, r⟫ - ⟪v, x⟫ - ⟪v, w⟫)) ^ 2 ≤ B * (p * f + q * f' + 23.3872 * s * β * D ^ 2) := by
    obtain ⟨h1, h2⟩ : ‖v‖ = ‖Y'‖ ∧ ⟪v, w⟫ ^ 2 = ⟪Y', w⟫ ^ 2 := by rcases hv with rfl | rfl <;> simp
    have h := h1 ▸ cauchy_pair Y v
    --> h : ∀ (y y' : V), (⟪Y, y⟫ + ⟪v, y'⟫) ^ 2 + (⟪Y, y'⟫ - ⟪v, y⟫) ^ 2 ≤ (‖Y‖ ^ 2 + ‖Y'‖ ^ 2) * (‖y‖ ^ 2 + ‖y'‖ ^ 2)
    linear_combination young (⟪Y, r⟫ + ⟪v, r'⟫) (⟪Y, x⟫ + ⟪v, x'⟫) ⟪Y, w⟫ + young (⟪v, r⟫ - ⟪Y, r'⟫) (⟪v, x⟫ - ⟪Y, x'⟫) ⟪v, w⟫ +
      p * (h r r' + (‖Y‖ ^ 2 + ‖Y'‖ ^ 2) * hr + f * b3) + q * (h x x' + (‖Y‖ ^ 2 + ‖Y'‖ ^ 2) * hx + f' * b3) +
      s * (hw Y + hw Y' + h2 + β * D ^ 2 * (22 * b1 + 1.3872 * b2))
  simp only [← inner_sub_right, ← e, ← e'] at key
  --> key : ∀ {v : V}, v = Y' ∨ v = -Y' → (⟪Y, lifted κ ε L ψ Y - ω • Y'⟫ + ⟪v, lifted κ ε L ψ Y' + ω • Y⟫) ^ 2 + (⟪Y, lifted κ ε L ψ Y' + ω • Y⟫ - ⟪v, lifted κ ε L ψ Y - ω • Y'⟫) ^ 2 ≤ …
  have h1 := key (.inl rfl)
  --> h1 : (⟪Y, lifted κ ε L ψ Y - ω • Y'⟫ + ⟪Y', lifted κ ε L ψ Y' + ω • Y⟫) ^ 2 + (⟪Y, lifted κ ε L ψ Y' + ω • Y⟫ - ⟪Y', lifted κ ε L ψ Y - ω • Y'⟫) ^ 2 ≤ B * (p * f + q * f' + 23.3872 * s * β * D ^ 2)
  simp only [inner_add_right, inner_sub_right, real_inner_smul_right, real_inner_comm Y, real_inner_self_eq_norm_sq, M.lifted_symm Y' Y] at h1
  --> h1 : (⟪Y, lifted κ ε L ψ Y⟫ - ω * ⟪Y, Y'⟫ + (⟪Y', lifted κ ε L ψ Y'⟫ + ω * ⟪Y, Y'⟫)) ^ 2 + (⟪Y, lifted κ ε L ψ Y'⟫ + ω * ‖Y‖ ^ 2 - (⟪Y, lifted κ ε L ψ Y'⟫ - ω * ‖Y'‖ ^ 2)) ^ 2 ≤ …
  have h2 : B ≤ p * f + q * f' + 23.3872 * s * β * D ^ 2 := le_of_not_gt fun h => by
    --> h : p * f + q * f' + 23.3872 * s * β * D ^ 2 < B  ⊢ False
    linarith only [mul_lt_mul_of_pos_left h (h.trans_le' (by positivity)), h1, hB]
  have h3 := le_of_add_le_of_nonneg_left (key (.inr rfl)) (sq_nonneg _)
  --> h3 : (⟪Y, lifted κ ε L ψ Y - ω • Y'⟫ + ⟪-Y', lifted κ ε L ψ Y' + ω • Y⟫) ^ 2 ≤ B * (p * f + q * f' + 23.3872 * s * β * D ^ 2)
  grw [h2, inner_neg_left] at h3
  --> h3 : (⟪Y, lifted κ ε L ψ Y - ω • Y'⟫ + -⟪Y', lifted κ ε L ψ Y' + ω • Y⟫) ^ 2 ≤ … * (p * f + q * f' + 23.3872 * s * β * D ^ 2)
  exact abs_le_of_sq_le_sq (by linear_combination h3) (by positivity)

end Model

/-- `G = 2 Re ⟪u, (L + ε + iω)⁻¹ u⟫`. -/
def Responds (ε : ℝ) (L : V →ₗ[ℝ] V) (ψ u : V) (ω G : ℝ) : Prop :=
  ∃ X X', ⟪ψ, X⟫ = 0 ∧ ⟪ψ, X'⟫ = 0 ∧ L X + ε • X = u + ω • X' ∧ L X' + ε • X' = -ω • X ∧ G = 2 * ⟪u, X⟫

namespace Temple

variable (M : Temple κ ε D τ t L A ψ φ δ)
include M

theorem D0 : 0 ≤ D := (norm_nonneg _).trans M.δ_le

theorem ε_le : |ε| ≤ 1.001 * |⟪φ, L φ⟫| + 1.2e-5 * D ^ 2 := by
  linarith only [M.energy, abs_nonneg ⟪φ, L φ⟫, add_comm ⟪φ, L φ⟫ ε ▸ abs_add' ε ⟪φ, L φ⟫, sq_nonneg D,
    mul_le_mul_of_nonneg_right M.κ1 (sq_nonneg D)]

theorem inner_L {x : V} {Z : ℝ} (hx : ‖x‖ ≤ Z) : |⟪δ, L x⟫ - ⟪x, L φ⟫| ≤ 1.001 * |ε| * (Z * 1) := by
  refine le_of_eq_of_le (congrArg _ ?_) (abs_mul_le (abs_mul_le M.abs_t.2 le_rfl) (abs_inner_le hx M.norm.le))
  --> ⊢ ⟪δ, L x⟫ - ⟪x, L φ⟫ = t * ε * ⟪x, ψ⟫
  rw [real_inner_comm, M.symm]
  --> ⊢ ⟪x, L δ⟫ - ⟪x, L φ⟫ = t * ε * ⟪x, ψ⟫
  simp [M.eq, M.eigen, inner_add_right, inner_smul_right, mul_assoc]

theorem mean_fine {x : V} (hx : ‖x‖ ≤ 100) : |⟪ψ, A ψ⟫| ≤ 1.1 * τ + 2.1 * |⟪x, L φ⟫| + 210 * |⟪φ, L φ⟫| + 8 * D ^ 2 + ‖A φ - L x‖ ^ 2 := by
  have e : t * t * ⟪ψ, A ψ⟫ = t * (t * ⟪ψ, A ψ⟫ + 2 * ⟪δ, A ψ⟫) - 2 * (⟪δ, A φ - L x⟫ + (⟪δ, L x⟫ - ⟪x, L φ⟫) + ⟪x, L φ⟫ - ⟪δ, A δ⟫) := by
    simp only [M.eq, map_add, map_smul, inner_add_right, inner_sub_right, inner_smul_right]; /-> ⊢ t * t * ⟪ψ, A ψ⟫ = t * (t * ⟪ψ, A ψ⟫ + 2 * ⟪δ, A ψ⟫) - 2 * (t * ⟪δ, A ψ⟫ + ⟪δ, A δ⟫ - ⟪δ, L x⟫ + (⟪δ, L x⟫ - (t * ⟪x, L ψ⟫ + ⟪x, L δ⟫)) + (t * ⟪x, L ψ⟫ + ⟪x, L δ⟫) - ⟪δ, A δ⟫) -/ ring
  have := (congrArg _ e).trans_le (abs_sub _ _)
  --> this : |t * t * ⟪ψ, A ψ⟫| ≤ |t * (t * ⟪ψ, A ψ⟫ + 2 * ⟪δ, A ψ⟫)| + |2 * (⟪δ, A φ - L x⟫ + (⟪δ, L x⟫ - ⟪x, L φ⟫) + ⟪x, L φ⟫ - ⟪δ, A δ⟫)|
  simp only [abs_mul, abs_two] at this
  --> this : |t| * |t| * |⟪ψ, A ψ⟫| ≤ |t| * |t * ⟪ψ, A ψ⟫ + 2 * ⟪δ, A ψ⟫| + 2 * |… - ⟪δ, A δ⟫|
  nth_grw 3 [M.abs_t.2] at this
  --> this : |t| * |t| * |⟪ψ, A ψ⟫| ≤ 1.001 * |t * ⟪ψ, A ψ⟫ + 2 * ⟪δ, A ψ⟫| + …
  grw [← M.abs_t.1, ← M.abs_t.1, M.mean, abs_sub, abs_add_three, M.inner_L hx, abs_inner_le M.δ_le le_rfl] at this
  --> this : 0.999 * 0.999 * |⟪ψ, A ψ⟫| ≤ 1.001 * (1.01 * (τ + 2 * D ^ 2)) + 2 * (D * ‖A φ - L x‖ + 1.001 * |ε| * (100 * 1) + |⟪x, L φ⟫| + |⟪δ, A δ⟫|)
  linarith only [this, abs_inner_le M.δ_le (M.normA M.δ_le), M.ε_le, M.τ0, abs_nonneg ⟪x, L φ⟫, abs_nonneg ⟪φ, L φ⟫, sq_nonneg D,
    sq_nonneg ‖A φ - L x‖, sq_nonneg (1.1 * D - ‖A φ - L x‖)]

theorem lifted_le : ⟪δ, lifted κ ε L ψ δ⟫ ≤ κ * D ^ 2 := by simpa [lifted, M.perp] using M.form

theorem cross_le : |⟪δ, A ψ⟫| ≤ 0.016 * D := by
  have := M.field_le M.lifted_le ψ
  --> this : ⟪ψ, A δ - ⟪ψ, A ψ⟫ • δ⟫ ^ 2 ≤ 22 * D ^ 2 * ⟪ψ, lifted κ ε L ψ ψ⟫
  rw [inner_sub_right, inner_smul_right, M.perp, mul_zero, ← M.symmA, real_inner_comm, M.lifted_self] at this
  --> this : (⟪δ, A ψ⟫ - 0) ^ 2 ≤ 22 * D ^ 2 * κ
  grw [M.κ1] at this
  --> this : (⟪δ, A ψ⟫ - 0) ^ 2 ≤ 22 * D ^ 2 * 11e-6
  exact abs_le_of_sq_le_sq (by linarith [sq_nonneg D]) (by linarith [M.D0])

theorem mean_le : |⟪ψ, A ψ⟫| ≤ 0.033 * D + 1.1 * τ := by
  have := (abs_sub_abs_le_abs_add _ _).trans M.mean
  --> this : |t * ⟪ψ, A ψ⟫| - |2 * ⟪δ, A ψ⟫| ≤ 1.01 * (τ + 2 * D ^ 2)
  grw [abs_mul, abs_mul, abs_two, ← M.abs_t.1] at this
  --> this : 0.999 * |⟪ψ, A ψ⟫| - 2 * |⟪δ, A ψ⟫| ≤ 1.01 * (τ + 2 * D ^ 2)
  linarith only [this, M.cross_le, M.τ0, M.D0, mul_le_mul_of_nonneg_left M.D1 M.D0]

theorem resp_le {β : ℝ} (R : Responds ε L ψ (A ψ - ⟪ψ, A ψ⟫ • ψ) ω G) (ω0 : 0 ≤ ω) (β0 : 0 < β) (hβ : β * (3 + ω) = 3) : |G| ≤ 47 * β := by
  obtain ⟨X, X', hX, hX', e, e', rfl⟩ := R
  --> X X' : V;  hX : ⟪ψ, X⟫ = 0;  hX' : ⟪ψ, X'⟫ = 0;  e : L X + ε • X = A ψ - ⟪ψ, A ψ⟫ • ψ + ω • X'
  --> e' : L X' + ε • X' = -ω • X  ⊢ |2 * ⟪A ψ - ⟪ψ, A ψ⟫ • ψ, X⟫| ≤ 47 * β
  have := M.κ0
  --> this : 0 < κ
  obtain ⟨e, e'⟩ : lifted κ ε L ψ (-X) - ω • -X' = 0 - 0 - (A ψ - ⟪ψ, A ψ⟫ • ψ) ∧ lifted κ ε L ψ (-X') + ω • -X = 0 - 0 := by
    simp only [lifted, map_neg, inner_neg_right, hX, hX', eq_sub_of_add_eq e, eq_sub_of_add_eq e']
    --> ⊢ -(A ψ - ⟪ψ, A ψ⟫ • ψ + ω • X' - ε • X) + ε • -X + (κ * -0) • ψ - ω • -X' = 0 - 0 - (A ψ - ⟪ψ, A ψ⟫ • ψ) ∧ -(-ω • X - ε • X') + ε • -X' + (κ * -0) • ψ + ω • -X = 0 - 0
    constructor <;> module
  have := M.remainder (f := 0) (f' := 0) (D := 1) 502 502 1.004 (fun a b c => by linarith only [sq_nonneg (a + b), sq_nonneg (250 * (a - b) + c)])
    ω0 (by positivity) (Real.sq_sqrt (by positivity)) β0 hβ e e' (by simp) (by simp)
    (M.field_le (by simp [M.lifted_self])) ((norm_sub_le_of_le (M.normA M.norm.le) (norm_smul_le' M.mean_le M.norm.le)).trans
    (by linarith only [M.D1, M.τ1]))
  --> this : |⟪-X, lifted κ ε L ψ (-X) - ω • -X'⟫ - ⟪-X', lifted κ ε L ψ (-X') + ω • -X⟫| ≤ 502 * 0 + 502 * 0 + 23.3872 * 1.004 * β * 1 ^ 2
  rw [e, e', sub_zero, zero_sub, inner_neg_neg, inner_zero_right, sub_zero, real_inner_comm] at this
  --> this : |⟪A ψ - ⟪ψ, A ψ⟫ • ψ, X⟫| ≤ 502 * 0 + 502 * 0 + 23.3872 * 1.004 * β * 1 ^ 2
  rw [abs_mul, abs_two]
  --> ⊢ 2 * |⟪A ψ - ⟪ψ, A ψ⟫ • ψ, X⟫| ≤ 47 * β
  linarith only [this, β0]

theorem overlap {x : V} {β : ℝ} (hx : ‖x‖ ≤ 100 * β ∧ |⟪x, φ⟫| ≤ β * (6e-7 + 90 * D)) : |⟪ψ, x⟫| ≤ β * (1.002 * (6e-7 + 190 * D)) := by
  have e : t * ⟪ψ, x⟫ = ⟪x, φ⟫ - ⟪x, δ⟫ := by rw [M.eq, inner_add_right, add_sub_cancel_right, inner_smul_right, real_inner_comm]
  have := (congrArg _ e).trans_le (abs_sub _ _)
  --> this : |t * ⟪ψ, x⟫| ≤ |⟪x, φ⟫| + |⟪x, δ⟫|
  grw [abs_mul, ← M.abs_t.1] at this
  --> this : 0.999 * |⟪ψ, x⟫| ≤ |⟪x, φ⟫| + |⟪x, δ⟫|
  linarith only [this, hx.2, abs_inner_le hx.1 M.δ_le, abs_nonneg ⟪ψ, x⟫]

theorem tiny {p S : ℝ} (p0 : 0 ≤ p) (S0 : 0 ≤ S) (h : S ≤ |⟪ψ, A ψ⟫| * D + 1.01 * (τ + 2 * D ^ 2) + 100 * |ε| + κ * p) :
    S ^ 2 ≤ κ * (1.32e-5 * p ^ 2 + 0.04 * (2.2 * D ^ 2 + 1.1 * τ + 101 * |⟪φ, L φ⟫|)) := by
  have τ0 := M.τ0
  --> τ0 : 0 ≤ τ
  have D0 := M.D0
  --> D0 : 0 ≤ D
  have κ0 := M.κ0
  --> κ0 : 0 < κ
  obtain ⟨u, hu, u0, u1⟩ : ∃ u, 2.2 * D ^ 2 + 1.1 * τ + 101 * |⟪φ, L φ⟫| = u ∧ 0 ≤ u ∧ 6 * u ≤ 0.04 * κ :=
    ⟨_, rfl, by positivity, by grw [M.D1, M.τ1, M.e1, ← M.κ2]; /-> ⊢ 6 * (2.2 * 1e-4 ^ 2 + 1.1 * 1e-10 + 101 * 1e-10) ≤ 4e-2 * 5e-6 -/ norm_num⟩
  grw [M.mean_le, M.ε_le] at h
  --> h : S ≤ (33e-3 * D + 1.1 * τ) * D + 1.01 * (τ + 2 * D ^ 2) + 100 * (1.001 * |⟪φ, L φ⟫| + 12e-6 * D ^ 2) + κ * p
  grw [hu, show S ≤ u + κ * p by linarith only [h, hu, τ0, abs_nonneg ⟪φ, L φ⟫, sq_nonneg D, mul_le_mul_of_nonneg_left M.D1 τ0]]
  --> ⊢ (u + κ * p) ^ 2 ≤ κ * (132e-7 * p ^ 2 + 4e-2 * u)
  linear_combination u * u1 + 1.2 * κ * p ^ 2 * M.κ1 + sq_nonneg (5 * u - κ * p) / 5

theorem galerkin {x x' : V} {β f p : ℝ} (R : Responds ε L ψ (A ψ - ⟪ψ, A ψ⟫ • ψ) ω G) (ω0 : 0 ≤ ω) (β0 : 0 < β) (hβ : β * (3 + ω) = 3)
    (hx : ‖x‖ ≤ 100 ∧ |⟪ψ, x⟫| ≤ p) (hx' : ‖x'‖ ≤ 100 ∧ |⟪ψ, x'⟫| ≤ p)
    (hf : ‖A φ - L x + ω • x'‖ ^ 2 + ‖L x' + ω • x‖ ^ 2 ≤ f * √(κ ^ 2 + ω ^ 2)) :
    |t ^ 2 * G / 2 - (2 * ⟪x, A φ⟫ - ⟪x, L x⟫ + ⟪x', L x'⟫ + 2 * ω * ⟪x, x'⟫) + 2 * (⟪δ, A x⟫ + t * ⟪ψ, A ψ⟫ * ⟪ψ, x⟫) +
      (ε * ‖x‖ ^ 2 + κ * ⟪ψ, x⟫ ^ 2) - (ε * ‖x'‖ ^ 2 + κ * ⟪ψ, x'⟫ ^ 2)| ≤
      1.25 * f + 25 * (2.01 * β * (1.32e-5 * p ^ 2 + 0.04 * (2.2 * D ^ 2 + 1.1 * τ + 101 * |⟪φ, L φ⟫|))) + 23.3872 * 6.25 * β * D ^ 2 := by
  obtain ⟨X, X', hX, hX', e, e', rfl⟩ := R
  --> X X' : V;  hX : ⟪ψ, X⟫ = 0;  hX' : ⟪ψ, X'⟫ = 0;  e : L X + ε • X = A ψ - ⟪ψ, A ψ⟫ • ψ + ω • X'
  --> e' : L X' + ε • X' = -ω • X
  --> ⊢ |t ^ 2 * (2 * ⟪A ψ - ⟪ψ, A ψ⟫ • ψ, X⟫) / 2 - … + … + (ε * ‖x‖ ^ 2 + κ * ⟪ψ, x⟫ ^ 2) - (ε * ‖x'‖ ^ 2 + κ * ⟪ψ, x'⟫ ^ 2)| ≤ …
  rw [← eq_sub_iff_add_eq] at e e'
  --> e : L X = A ψ - ⟪ψ, A ψ⟫ • ψ + ω • X' - ε • X;  e' : L X' = -ω • X - ε • X'
  have κ0 := M.κ0
  --> κ0 : 0 < κ
  have τ0 := M.τ0
  --> τ0 : 0 ≤ τ
  have D0 := M.D0
  --> D0 : 0 ≤ D
  have p0 := (abs_nonneg _).trans hx.2
  --> p0 : 0 ≤ p
  rw [← norm_neg (L x' + _)] at hf
  --> hf : ‖A φ - L x + ω • x'‖ ^ 2 + ‖-(L x' + ω • x)‖ ^ 2 ≤ f * √(κ ^ 2 + ω ^ 2)
  have H {x : V} (h : ‖x‖ ≤ 100 ∧ |⟪ψ, x⟫| ≤ p) := norm_add_le_of_le (norm_smul_le' (le_refl |ε|) h.1)
    (norm_smul_le' (abs_mul_le (abs_of_pos κ0).le h.2) M.norm.le)
  --> H : ∀ {x : V}, ‖x‖ ≤ 100 ∧ |⟪ψ, x⟫| ≤ p → ‖ε • x + (κ * ⟪ψ, x⟫) • ψ‖ ≤ |ε| * 100 + κ * p * 1
  have h1 := norm_smul_le' (le_refl |⟪ψ, A ψ⟫|) M.δ_le
  --> h1 : ‖⟪ψ, A ψ⟫ • δ‖ ≤ |⟪ψ, A ψ⟫| * D
  refine le_of_eq_of_le (congrArg _ ?_) (M.remainder (Y := t • X - x) (Y' := t • X' - x') _ _ _
    (fun a b c => by linarith only [sq_nonneg (a + 4 * (b + c)), sq_nonneg (4 * b - c)]) ω0 (by positivity) (Real.sq_sqrt (by positivity))
    β0 hβ ?_ ?_ hf ((add_le_add (M.tiny p0 (norm_nonneg _) ((norm_add_le_of_le (norm_add_le_of_le h1 (norm_smul_le' M.mean M.norm.le))
    (H hx)).trans (by linarith only))) (M.tiny p0 (norm_nonneg _) ((H hx').trans (by rw [← sub_nonneg]; ring_nf; positivity)))).trans ?_)
    (fun v => ?_) ((norm_sub_le_of_le (norm_sub_le_of_le (M.normA M.δ_le) h1) (norm_smul_le' (abs_mul_le abs_two.le M.cross_le) M.norm.le)).trans ?_))
  --> ⊢ … = ⟪t • X - x, lifted κ ε L ψ (t • X - x) - ω • (t • X' - x')⟫ - ⟪t • X' - x', lifted κ ε L ψ (t • X' - x') + ω • (t • X - x)⟫
  · simp only [lifted, M.eq, ← real_inner_self_eq_norm_sq, map_add, map_sub, map_smul, inner_add_left, inner_add_right, inner_sub_left,
      inner_sub_right, real_inner_smul_left, real_inner_smul_right, ← M.symm X, ← M.symm X', ← M.symmA δ, e, e',
      real_inner_comm ψ X, real_inner_comm ψ X', hX, hX']
    simp only [real_inner_comm]
    ring
  --> ⊢ lifted κ ε L ψ (t • X - x) - ω • (t • X' - x') = A φ - L x + ω • x' - (⟪ψ, A ψ⟫ • δ + (t * ⟪ψ, A ψ⟫ + 2 * ⟪δ, A ψ⟫) • ψ + (ε • x + (κ * ⟪ψ, x⟫) • ψ)) - (A δ - ⟪ψ, A ψ⟫ • δ - (2 * ⟪δ, A ψ⟫) • ψ)
  iterate 2 simp only [lifted, M.eq, map_add, map_sub, map_smul, inner_sub_right, real_inner_smul_right, e, e', hX, hX']; module
  --> ⊢ κ * … + κ * (132e-7 * p ^ 2 + 4e-2 * (2.2 * D ^ 2 + 1.1 * τ + 101 * |⟪φ, L φ⟫|)) ≤ 2.01 * β * (132e-7 * p ^ 2 + 4e-2 * (2.2 * D ^ 2 + 1.1 * τ + 101 * |⟪φ, L φ⟫|)) * √(κ ^ 2 + ω ^ 2)
  · have h2 := Real.le_sqrt_of_sq_le (le_add_of_nonneg_right (a := κ ^ 2) (sq_nonneg ω))
    --> h2 : κ ≤ √(κ ^ 2 + ω ^ 2)
    have h3 := Real.le_sqrt_of_sq_le (le_add_of_nonneg_left (a := ω ^ 2) (sq_nonneg κ))
    --> h3 : ω ≤ √(κ ^ 2 + ω ^ 2)
    rw [← add_mul, mul_right_comm (2.01 * β)]
    --> ⊢ (κ + κ) * … ≤ 2.01 * β * √(κ ^ 2 + ω ^ 2) * …
    gcongr ?_ * _
    --> ⊢ κ + κ ≤ 2.01 * β * √(κ ^ 2 + ω ^ 2)
    linear_combination 2 * β * (h2 + κ / 3 * h3 + √(κ ^ 2 + ω ^ 2) / 3 * M.κ1.trans (show _ ≤ 0.015 by norm_num)) - 2 / 3 * κ * hβ
  --> v : V  ⊢ ⟪v, A δ - ⟪ψ, A ψ⟫ • δ - (2 * ⟪δ, A ψ⟫) • ψ⟫ ^ 2 ≤ 22 * D ^ 2 * ⟪v, lifted κ ε L ψ v⟫
  · have := M.field_le M.lifted_le (v - (2 * ⟪ψ, v⟫) • ψ)
    --> this : ⟪v - (2 * ⟪ψ, v⟫) • ψ, A δ - ⟪ψ, A ψ⟫ • δ⟫ ^ 2 ≤ 22 * D ^ 2 * ⟪v - (2 * ⟪ψ, v⟫) • ψ, lifted κ ε L ψ (v - (2 * ⟪ψ, v⟫) • ψ)⟫
    simp only [lifted, map_sub, map_smul, inner_add_right, inner_sub_left, inner_sub_right, real_inner_smul_left, real_inner_smul_right,
      ← M.symm ψ, M.eigen, M.unit, M.perp, ← M.symmA ψ δ, real_inner_comm δ (A ψ), real_inner_comm ψ v] at this ⊢
    --> this : (⟪v, A δ⟫ - 2 * ⟪ψ, v⟫ * ⟪δ, A ψ⟫ - (⟪ψ, A ψ⟫ * ⟪v, δ⟫ - ⟪ψ, A ψ⟫ * (2 * ⟪ψ, v⟫ * 0))) ^ 2 ≤ 22 * D ^ 2 * (⟪v, L v⟫ - 2 * ⟪ψ, v⟫ * (-ε * ⟪ψ, v⟫) - (2 * ⟪ψ, v⟫ * (-ε * ⟪ψ, v⟫) - 2 * ⟪ψ, v⟫ * (-ε * (2 * ⟪ψ, v⟫ * 1))) + (ε * (⟪v, v⟫ - 2 * ⟪ψ, v⟫ * ⟪ψ, v⟫) - ε * (2 * ⟪ψ, v⟫ * ⟪ψ, v⟫ - 2 * ⟪ψ, v⟫ * (2 * ⟪ψ, v⟫ * 1))) + (κ * (⟪ψ, v⟫ - 2 * ⟪ψ, v⟫ * 1) * ⟪ψ, v⟫ - κ * (⟪ψ, v⟫ - 2 * ⟪ψ, v⟫ * 1) * (2 * ⟪ψ, v⟫ * 1)))
    --> ⊢ (⟪v, A δ⟫ - ⟪ψ, A ψ⟫ * ⟪v, δ⟫ - 2 * ⟪δ, A ψ⟫ * ⟪ψ, v⟫) ^ 2 ≤ 22 * D ^ 2 * (⟪v, L v⟫ + ε * ⟪v, v⟫ + κ * ⟪ψ, v⟫ * ⟪ψ, v⟫)
    linear_combination this
  --> ⊢ 2 * D + |⟪ψ, A ψ⟫| * D + 2 * (16e-3 * D) * 1 ≤ 2.04 * D
  · grw [M.mean_le.trans (show _ ≤ 0.008 by linarith only [M.D1, M.τ1])]
    --> ⊢ 2 * D + 8e-3 * D + 2 * (16e-3 * D) * 1 ≤ 2.04 * D
    linarith only

theorem response {x x' ζ : V} {β f l : ℝ} (R : Responds ε L ψ (A ψ - ⟪ψ, A ψ⟫ • ψ) ω G) (ω0 : 0 ≤ ω) (β0 : 0 < β) (hβ : β * (3 + ω) = 3)
    (hx : ‖x‖ ≤ 100 * β ∧ |⟪x, φ⟫| ≤ β * (6e-7 + 90 * D)) (hx' : ‖x'‖ ≤ 100 * β ∧ |⟪x', φ⟫| ≤ β * (6e-7 + 90 * D))
    (hζ : ‖ζ‖ ≤ 7000 * β) (hl : |l| ≤ 15 * β) (hf : ‖A φ - L x + ω • x'‖ ^ 2 + ‖L x' + ω • x‖ ^ 2 ≤ f * √(κ ^ 2 + ω ^ 2)) :
    |G - 2 * (2 * ⟪x, A φ⟫ - ⟪x, L x⟫ + ⟪x', L x'⟫ + 2 * ω * ⟪x, x'⟫ - 2 * ⟪ζ, L φ⟫)| ≤
      2.5 * f + 4 * (D * ‖A x - L ζ - l • φ‖) + β * (488 * D ^ 2 + 52 * τ + 69000 * |⟪φ, L φ⟫| + 3e-14) := by
  have κ0 := M.κ0
  --> κ0 : 0 < κ
  have τ0 := M.τ0
  --> τ0 : 0 ≤ τ
  have D0 := M.D0
  --> D0 : 0 ≤ D
  have β1 : β ≤ 1 := by linarith only [hβ, mul_nonneg β0.le ω0]
  have H {x} (h) : ‖x‖ ≤ 100 ∧ _ := ⟨(And.left h).trans (by linarith only [β1]), (M.overlap h).trans (mul_le_of_le_one_left (by positivity) β1)⟩
  --> H : ∀ {x : V}, ‖x‖ ≤ 100 * β ∧ |⟪x, φ⟫| ≤ β * (6e-7 + 90 * D) → ‖x‖ ≤ 100 ∧ |⟪ψ, x⟫| ≤ 1.002 * (6e-7 + 190 * D)
  have H' {x} (h) := abs_add_le' (abs_mul_le (le_refl |ε|) (abs_inner_le (H (x := x) h).1 h.1))
    (abs_mul_le ((abs_of_pos κ0).trans_le M.κ1) (abs_mul_le (H h).2 (M.overlap h)))
  --> H' : ∀ {x : V}, ‖x‖ ≤ 100 * β ∧ |⟪x, φ⟫| ≤ β * (6e-7 + 90 * D) → |ε * ⟪x, x⟫ + κ * (⟪ψ, x⟫ * ⟪ψ, x⟫)| ≤ |ε| * (100 * (100 * β)) + 11e-6 * (1.002 * (6e-7 + 190 * D) * (β * (1.002 * (6e-7 + 190 * D))))
  have h1 := abs_add_le' (abs_add_le' (abs_inner_le M.δ_le (le_refl ‖A x - L ζ - l • φ‖)) (M.inner_L hζ))
    (abs_add_le' (abs_mul_le hl (abs_inner_le M.δ_le M.δ_le)) (abs_mul_le (abs_mul_le M.abs_t.2 M.mean_le) (M.overlap hx)))
  --> h1 : |⟪δ, A x - L ζ - l • φ⟫ + (⟪δ, L ζ⟫ - ⟪ζ, L φ⟫) + (l * ⟪δ, δ⟫ + t * ⟪ψ, A ψ⟫ * ⟪ψ, x⟫)| ≤ D * ‖A x - L ζ - l • φ‖ + 1.001 * |ε| * (7000 * β * 1) + (15 * β * (D * D) + 1.001 * (33e-3 * D + 1.1 * τ) * (β * (1.002 * (6e-7 + 190 * D))))
  have e : ⟪δ, φ⟫ = ‖δ‖ ^ 2 := by simp [M.eq, inner_add_right, inner_smul_right, real_inner_comm ψ, M.perp]
  refine le_of_eq_of_le (congrArg _ ?_) ((abs_sub_le' (abs_mul_le abs_two.le (abs_sub_le' (abs_sub_le' (M.galerkin R ω0 β0 hβ (H hx) (H hx') hf)
    (abs_mul_le abs_two.le h1)) (abs_sub_le' (H' hx) (H' hx')))) (abs_mul_le M.t_le (M.resp_le R ω0 β0 hβ))).trans ?_)
  --> ⊢ … = 2 * (t ^ 2 * G / 2 - (2 * ⟪x, A φ⟫ - ⟪x, L x⟫ + ⟪x', L x'⟫ + 2 * ω * ⟪x, x'⟫) + 2 * (⟪δ, A x⟫ + t * ⟪ψ, A ψ⟫ * ⟪ψ, x⟫) + (ε * ‖x‖ ^ 2 + κ * ⟪ψ, x⟫ ^ 2) - (ε * ‖x'‖ ^ 2 + κ * ⟪ψ, x'⟫ ^ 2) - 2 * (⟪δ, A x - L ζ - l • φ⟫ + (⟪δ, L ζ⟫ - ⟪ζ, L φ⟫) + (l * ⟪δ, δ⟫ + t * ⟪ψ, A ψ⟫ * ⟪ψ, x⟫)) - (ε * ⟪x, x⟫ + κ * (⟪ψ, x⟫ * ⟪ψ, x⟫) - (ε * ⟪x', x'⟫ + κ * (⟪ψ, x'⟫ * ⟪ψ, x'⟫)))) - (t ^ 2 - 1) * G
  · simp only [inner_sub_right, inner_smul_right, e, real_inner_self_eq_norm_sq]
    --> ⊢ … = 2 * (… - 2 * (⟪δ, A x⟫ - ⟪δ, L ζ⟫ - l * ‖δ‖ ^ 2 + (⟪δ, L ζ⟫ - ⟪ζ, L φ⟫) + (l * ‖δ‖ ^ 2 + t * ⟪ψ, A ψ⟫ * ⟪ψ, x⟫)) - (ε * ‖x‖ ^ 2 + κ * (⟪ψ, x⟫ * ⟪ψ, x⟫) - (ε * ‖x'‖ ^ 2 + κ * (⟪ψ, x'⟫ * ⟪ψ, x'⟫)))) - (t ^ 2 - 1) * G
    ring
  have m {a b : ℝ} (h : a ≤ b) := mul_le_mul_of_nonneg_left h β0.le
  --> m : ∀ {a b : ℝ}, a ≤ b → β * a ≤ β * b  ⊢ (long)
  linarith only [m M.ε_le, m (sq_nonneg (D - 1e-7)), m (sq_nonneg D), m τ0, m (abs_nonneg ⟪φ, L φ⟫), β0, m D0, m (mul_le_mul_of_nonneg_left M.D1 τ0)]

end Temple

end QSK.Boson
end

section -- Boson.Trial
/-! Trial states for the spin-boson model. -/

namespace QSK.Boson

noncomputable section

open RealInnerProductSpace

variable {K : ℕ} {B : Modes K}

/-- An approximate ground state `ψ` of `B.ham y m`, with eigenvalue `e`. -/
structure Trial (B : Modes K) where
  (m y e : ℝ) (ψ : Fock K)

structure Modes.Mild (B : Modes K) : Prop where
  κ0 : 5e-6 ≤ B.κ
  κ1 : B.κ ≤ 1.1e-5
  c : B.c ≤ 0.86
  d : B.d ⬝ᵥ B.d ≤ 2.2
  v : B.v ⬝ᵥ B.v ≤ 0.66

/-- The decay of all bounds with the frequency. -/
def fall (ω : ℝ) : ℝ := 3 / (3 + ω)

namespace Trial

variable (T : Trial B)

/-- The field. -/
def h : ℝ := T.y - B.c * T.m

/-- `e - H`, which is nearly nonnegative. -/
def op : Fock K →ₗ[ℝ] Fock K := T.e • .id - B.ham T.y T.m

theorem op_apply (x : Fock K) : T.op x = T.e • x - B.ham T.y T.m x := rfl

theorem op_symm (x x' : Fock K) : ⟪T.op x, x'⟫ = ⟪x, T.op x'⟫ := …  -- left out, as it's much like another proof


/-- The approximate energy. -/
def E : ℝ := T.e - B.c * T.m ^ 2 / 2 - ⟪T.ψ, T.op T.ψ⟫

/-- The distance to the ground state. -/
def D : ℝ := ‖T.op T.ψ‖ / (0.998 * B.κ)

def τ : ℝ := |‖T.ψ‖ ^ 2 - 1| + |⟪T.ψ, dev T.m T.ψ⟫|

/-- Crude bounds, needed at every value of the field. -/
structure Ok : Prop extends B.Mild where
  m : |T.m| ≤ 1
  D : T.D < 1e-4
  τ : T.τ ≤ 2e-13
  e : |⟪T.ψ, T.op T.ψ⟫| ≤ 1e-16

/-- At a large field, `ψ` is so near the vacuum that it can't be orthogonal to the ground state. -/
def Anchor : Prop := 0 ≤ T.h ∧ ∃ α : Bool → ℝ, 0 ≤ α false ∧ 0.99 ≤ α true ∧
  (‖T.ψ - .toLp 2 fun σ => α σ • 1‖ + 1.1 * ‖T.op T.ψ‖ / B.κ) * Real.exp (2 * ∑ k, B.d k ^ 2) ≤ 0.69

-- Left out here: 10 repetitive declarations (freq, freq_nonneg, mul_freq, …, sum_cdist_le).
end Trial
end
noncomputable section
open Chain Filter Topology Real
variable {N k K : ℕ} [NeZero N] {a b : ℝ} {f : ZMod N → ℝ}

theorem dot_le_of_ft (ha : 0 < a) (hN : 50 ≤ a * N) (hf : ∀ τ, f (-τ) = f τ)
    (h : ∀ k, 2 * k ≤ N → |ft a f k| ≤ b * fall (freq a N k)) : dot a f f ≤ b ^ 2 := by
  have := NeZero.pos N
  --> this : 0 < N
  have h0 (k) := (fall_pos (freq_nonneg ha N k)).le
  --> h0 : ∀ (k : ℕ), 0 ≤ fall (freq a N k)
  have H (n) : ∑ k ∈ Finset.range (n + 1), fall (freq a N k) ^ 2 ≤ 1 + 3 * (a * N) / (2 * π) * (1 - fall (freq a N n)) := by
    induction n with
    --> ⊢ ∑ k ∈ Finset.range (0 + 1), fall (freq a N k) ^ 2 ≤ 1 + 3 * (a * ↑N) / (2 * π) * (1 - fall (freq a N 0))
    | zero => simp [fall, freq]
    | succ n ih =>
      --> ih : ∑ k ∈ Finset.range (n + 1), fall (freq a N k) ^ 2 ≤ 1 + 3 * (a * ↑N) / (2 * π) * (1 - fall (freq a N n))
      --> ⊢ ∑ k ∈ Finset.range (n + 1 + 1), fall (freq a N k) ^ 2 ≤ 1 + 3 * (a * ↑N) / (2 * π) * (1 - fall (freq a N (n + 1)))
      have : fall (freq a N (n + 1)) ≤ fall (freq a N n) := by unfold fall freq; gcongr; /-> ⊢ n ≤ n + 1 -/ omega
      grw [Finset.sum_range_succ, ih, sq, mul_le_mul_of_nonneg_left this (h0 _)]
      --> ⊢ 1 + 3 * (a * ↑N) / (2 * π) * (1 - fall (freq a N n)) + fall (freq a N (n + 1)) * fall (freq a N n) ≤ …
      exact le_of_eq (by unfold fall freq; push_cast; /-> ⊢ 1 + 3 * (a * ↑N) / (2 * π) * (1 - 3 / (3 + 2 * π / (a * ↑N) * ↑n)) + 3 / (3 + 2 * π / (a * ↑N) * (↑n + 1)) * (3 / (3 + 2 * π / (a * ↑N) * ↑n)) = 1 + 3 * (a * ↑N) / (2 * π) * (1 - 3 / (3 + 2 * π / (a * ↑N) * (↑n + 1))) -/ field)
  refine le_of_mul_le_mul_left ((parseval hf a f).ge.trans ((Finset.sum_le_sum fun τ _ => (le_abs_self _).trans
    (norm_mul_le_of_le (α := ℝ) (h _ (two_mul_cdist_le τ)) (h _ (two_mul_cdist_le τ)))).trans ?_)) (by linarith)
  --> ⊢ ∑ i, b * fall (freq a N (cdist i)) * (b * fall (freq a N (cdist i))) ≤ a * ↑N * b ^ 2
  simp only [← sq, mul_pow, ← Finset.mul_sum, mul_comm _ (b ^ 2)]
  --> ⊢ b ^ 2 * ∑ i, fall (freq a N (cdist i)) ^ 2 ≤ b ^ 2 * (a * ↑N)
  gcongr
  --> ⊢ ∑ i, fall (freq a N (cdist i)) ^ 2 ≤ a * ↑N
  grw [sum_cdist_le fun k => sq_nonneg (fall (freq a N k)), H, ← h0, sub_zero, ← pi_gt_d2]
  --> ⊢ 2 * (1 + 3 * (a * ↑N) / (2 * 3.14) * 1) ≤ a * ↑N
  norm_num1
  --> ⊢ 2 * (1 + 3 * (a * ↑N) / (157 / 25) * 1) ≤ a * ↑N
  linarith

theorem mass_le_of_dot {κ θ : ℝ} (ha : 0 < a) (κ0 : 0 < κ) (κ1 : a * κ ≤ 1e-3) (θ0 : 0 < θ) (θ1 : θ < 1 - a * κ) (b0 : 0 < b)
    (h : dot a f f ≤ b ^ 2) (h' : dot a (θ⁻¹ ^ cdist ·) (|f ·|) ≤ 23) : mass a (|f ·|) ≤ 7 * b / √κ + 1e-9 := by
  obtain ⟨n, h1, h2⟩ : ∃ n : ℕ, 24 / (a * κ) ≤ n ∧ n < 24 / (a * κ) + 1 := ⟨_, Nat.le_ceil _, Nat.ceil_lt_add_one (by positivity)⟩
  have h3 : a * ∑ τ : ZMod N, (if cdist τ < n then κ else 0) ≤ 49 := by
    grw [sum_cdist_le (F := fun k => if k < n then κ else 0) fun _ => by positivity, ← Finset.sum_filter, Finset.sum_const,
      nsmul_eq_mul, Finset.card_le_card (t := .range n) fun _ => by simp, Finset.card_range, h2]
    --> ⊢ a * (2 * ((24 / (a * κ) + 1) * κ)) ≤ 49
    field_simp
    --> ⊢ 2 * (24 + a * κ) ≤ 49
    linarith
  have h4 (τ) : |f τ| ≤ (49 * (f τ * f τ) + b ^ 2 * if cdist τ < n then κ else 0) / (14 * b * √κ) + θ⁻¹ ^ cdist τ * |f τ| / 23e9 := by
    split_ifs with h
    --> h : cdist τ < n
    --> ⊢ |f τ| ≤ (49 * (f τ * f τ) + b ^ 2 * κ) / (14 * b * √κ) + θ⁻¹ ^ cdist τ * |f τ| / 23e9
    · refine le_add_of_le_of_nonneg ((le_div_iff₀ (by positivity)).2 ?_) (by positivity)
      --> ⊢ |f τ| * (14 * b * √κ) ≤ 49 * (f τ * f τ) + b ^ 2 * κ
      linear_combination sq_nonneg (7 * |f τ| - b * √κ) + 49 * sq_abs (f τ) + b ^ 2 * sq_sqrt κ0.le
    --> h : ¬cdist τ < n
    --> ⊢ |f τ| ≤ (49 * (f τ * f τ) + b ^ 2 * 0) / (14 * b * √κ) + θ⁻¹ ^ cdist τ * |f τ| / 23e9
    · refine le_add_of_nonneg_of_le (by rw [← sq]; positivity) ?_
      --> ⊢ |f τ| ≤ θ⁻¹ ^ cdist τ * |f τ| / 23e9
      grw [θ1.le.trans (one_sub_le_exp_neg _), exp_neg, inv_inv, ← exp_nat_mul, ← not_lt.1 h, ← h1, div_mul_cancel₀ _ (by positivity),
        ← Nat.cast_ofNat, ← exp_one_pow, ← exp_one_gt_d9]
      --> ⊢ |f τ| ≤ 2.7182818283 ^ 24 * |f τ| / 23e9
      linarith [abs_nonneg (f τ)]
  refine (mass_mono ha.le h4).trans ?_
  --> ⊢ (mass a fun τ => (49 * (f τ * f τ) + b ^ 2 * if cdist τ < n then κ else 0) / (14 * b * √κ) + θ⁻¹ ^ cdist τ * |f τ| / 23e9) ≤ 7 * b / √κ + 1e-9
  simp only [mass, dot, Finset.sum_add_distrib, ← Finset.sum_div, ← Finset.mul_sum, mul_add, ← mul_div_assoc, mul_left_comm a] at h h' ⊢
  --> h : a * ∑ τ, f τ * f τ ≤ b ^ 2;  h' : a * ∑ x, θ⁻¹ ^ cdist x * |f x| ≤ 23
  --> ⊢ (49 * (a * ∑ i, f i * f i) + b ^ 2 * (a * ∑ i, if cdist i < n then κ else 0)) / (14 * b * √κ) + (a * ∑ i, θ⁻¹ ^ cdist i * |f i|) / 23e9 ≤ 7 * b / √κ + 1e-9
  grw [h, h', h3]
  --> ⊢ (49 * b ^ 2 + b ^ 2 * 49) / (14 * b * √κ) + 23 / 23e9 ≤ 7 * b / √κ + 1e-9
  exact le_of_eq (by field)

-- Left out here: 20 repetitive declarations (cm_ft_le, level, level_freq, …, pressure_near).
end
noncomputable section
open Problem Chain Filter Topology RealInnerProductSpace
open Real hiding sign
variable {K N : ℕ} [NeZero N] {B : Modes K} {a h s κ ω : ℝ} {E : Type*} [NormedAddCommGroup E] [InnerProductSpace ℝ E]
namespace Modes
namespace Small
variable (ha : B.Small a)
include ha

theorem susc_mild (hB : B.Mild) (h : ℝ) : |susc a (wrap N (B.ker a)) h| ≤ 7.2 := by
  have hD := ha.bath.ferro N
  --> hD : Ferro a (wrap N (B.ker a))
  have h0 := hD.susc_pos h
  --> h0 : 0 < susc a (wrap N (B.ker a)) h
  have := hD.susc_mul_le h
  --> this : susc a (wrap N (B.ker a)) h * (1 - mass a (wrap N (B.ker a)) + dot a (corr a 0 0) (wrap N (B.ker a))) ≤ 1
  grw [ha.mass_eq, hB.c, ← dot_nonneg ha.pos.le (hD.zero.corr_nonneg 0) hD.nonneg] at this
  --> this : susc a (wrap N (B.ker a)) h * (1 - 0.86 + 0) ≤ 1
  linarith only [this, abs_of_pos h0]

theorem taylor (hB : B.Mild) (N : ℕ) [NeZero N] (h s : ℝ) : let D := wrap N (B.ker a)
    pressure a D (h + s) - pressure a D h - s * mag a D h ≤ 5.4 * s ^ 2 := by
  intro D
  --> D : ZMod N → ℝ  ⊢ pressure a D (h + s) - pressure a D h - s * mag a D h ≤ 5.4 * s ^ 2
  have H (s) := le_of_abs_le <| abs_mul_le (le_refl |s|) <| convex_univ.norm_image_sub_le_of_norm_hasDerivWithin_le (x := h) (y := h + s)
    (fun x _ => (hasDerivAt_mag ha.pos D x).hasDerivWithinAt) (fun x _ => ha.susc_mild hB x) trivial trivial
  --> H : ∀ (s : ℝ), s * (mag a D (h + s) - mag a D h) ≤ |s| * (7.2 * ‖h + s - h‖)
  simp only [add_sub_cancel_left, norm_eq_abs, mul_left_comm |_|, abs_mul_abs_self] at H
  --> H : ∀ (s : ℝ), s * (mag a D (h + s) - mag a D h) ≤ 7.2 * (s * s)
  linarith [H s, H (s / 2), pressure_tangent ha.pos D (h + s) (h + s / 2), pressure_tangent ha.pos D (h + s / 2) h]

end Small

namespace Ground

variable {c : (Fin K → ℝ) → E} {S S' : Spinor E →L[ℝ] Spinor E} {ψ ψ' : Spinor E} (G : B.Ground c a h S ψ)
include G

theorem level (ha : B.Small a) (ω0 : 0 ≤ ω) (ω1 : a * ω ≤ 1) :
    Tendsto (fun N => level a (QSK.corr a (wrap (N + 1) (B.ker a)) h) ω) atTop
      (𝓝 (lineMass a fun n => cos (a * ω * n) * ⟪dev (meanZ ψ) ψ, (S ^ n) (dev (meanZ ψ) ψ)⟫)) := …  -- left out, as it's much like another proof

theorem field [CompleteSpace E] (hc : Coherent c) (ha : B.Small a) (a1 : a ≤ 0.005) (hB : B.Mild) (M1 : |meanZ ψ| ≤ 1) (hs : |s| ≤ 0.1)
    (x : Spinor E) : a * (s * ⟪x, dev (meanZ ψ) x⟫ - 5.5 * s ^ 2 * ⟪x, x⟫) ≤ ⟪x, x - S x⟫ := by
  obtain ⟨S', ψ', G'⟩ := exists_ground hc ha (h + s)
  --> S' : Spinor E →L[ℝ] Spinor E;  ψ' : Spinor E;  G' : B.Ground c a (h + s) S' ψ'
  obtain ⟨U, hU⟩ : ∃ U : Spinor E →L[ℝ] Spinor E, ∀ x σ, U x σ = exp (-(a / 2 * sign σ * s)) • x σ := ⟨_, diag_apply _⟩
  have e := Continuous.ext_on (hc.dense (LinearMap.eqLocus (exp (a * linePressure a (B.ker a) h) • S).1
      (U ∘L (exp (a * linePressure a (B.ker a) (h + s)) • S') ∘L U).1) fun t z => by
    --> t : Bool;  z : Fin K → ℝ
    --> ⊢ (put t) (c z) ∈ (↑(rexp (a * linePressure a (B.ker a) h) • S)).eqLocus ↑(U ∘SL (rexp (a * linePressure a (B.ker a) (h + s)) • S') ∘SL U)
    have e (x) : U (put t x) = exp (-(a / 2 * sign t * s)) • put t x := PiLp.ext fun σ => by by_cases h : σ = t <;> simp [hU, put_apply, h]
    have e' (σ z) : B.half a h σ z = exp (-(a / 2 * sign σ * s)) * B.half a (h + s) σ z := by simp only [half, ← exp_add]; /-> ⊢ rexp (a / 2 * sign σ * (h + z ⬝ᵥ B.g) + a ^ 2 / 8 * B.g ⬝ᵥ B.g) = rexp (-(a / 2 * sign σ * s) + (a / 2 * sign σ * (h + s + z ⬝ᵥ B.g) + a ^ 2 / 8 * B.g ⬝ᵥ B.g)) -/ ring_nf
    simp only [LinearMap.mem_eqLocus, ContinuousLinearMap.coe_coe, ContinuousLinearMap.comp_apply, e, map_smul, smul_apply, G.step, G'.step]
    --> ⊢ B.transfer c a h t z = rexp (-(a / 2 * sign t * s)) • U (B.transfer c a (h + s) t z)
    exact PiLp.ext fun σ => by simp only [PiLp.smul_apply, hU, transfer, dress, e']; /-> σ : Bool  ⊢ (rexp (-(a / 2 * sign t * s)) * B.half a (h + s) t z) • ((B.next a t z).1 σ * (rexp (-(a / 2 * sign σ * s)) * B.half a (h + s) σ (B.next a t z).2)) • c (B.shift a σ (B.next a t z).2) = rexp (-(a / 2 * sign t * s)) • rexp (-(a / 2 * sign σ * s)) • B.half a (h + s) t z • ((B.next a t z).1 σ * B.half a (h + s) σ (B.next a t z).2) • c (B.shift a σ (B.next a t z).2) -/ module)
    (ContinuousLinearMap.continuous _) (ContinuousLinearMap.continuous _) fun _ h => h
  --> e : ⇑(rexp (a * linePressure a (B.ker a) h) • S) = ⇑(U ∘SL (rexp (a * linePressure a (B.ker a) (h + s)) • S') ∘SL U)
  replace e : ⟪x, exp _ • S x⟫ = ⟪x, U (exp _ • S' (U x))⟫ := congr(⟪x, $e x⟫)
  --> e : ⟪x, … • S x⟫ = ⟪x, U (… • S' (U x))⟫
  have h1 := le_trans (mul_nonneg (sub_pos.2 G'.lt_one).le (sub_nonneg.2 ((sq_le_of_abs (abs_inner_le G'.norm.le le_rfl)).trans_eq
    (by rw [one_mul, real_inner_self_eq_norm_sq])))) (G'.inner_le (U x))
  --> h1 : 0 ≤ ⟪U x, U x - S' (U x)⟫
  have h2 := le_of_tendsto' ((G'.pressure.sub G.pressure).sub (G.mag.const_mul s)) fun N => ha.taylor hB (N + 1) h s
  --> h2 : linePressure a (B.ker a) (h + s) - linePressure a (B.ker a) h - s * meanZ ψ ≤ 5.4 * s ^ 2
  generalize linePressure a _ h = P, linePressure a _ (h + s) = P', meanZ ψ = M at *
  --> P P' M : ℝ;  M1 : |M| ≤ 1;  e : ⟪x, rexp (a * P) • S x⟫ = ⟪x, U (rexp (a * P') • S' (U x))⟫
  --> h2 : P' - P - s * M ≤ 5.4 * s ^ 2  ⊢ a * (s * ⟪x, (dev M) x⟫ - 5.5 * s ^ 2 * ⟪x, x⟫) ≤ ⟪x, x - S x⟫
  have a0 := ha.pos
  --> a0 : 0 < a
  have key (σ) : exp (a * P') * exp (-(a / 2 * sign σ * s)) ^ 2 ≤ exp (a * P) * (1 + a * (5.5 * s ^ 2 - s * (sign σ - M))) := by
    have h3 : |a * (s * (5.4 * s - (sign σ - M)))| ≤ a * (|s| * 4) := abs_mul_le (abs_of_pos a0).le (abs_mul_le le_rfl
      (by grw [abs_sub, abs_sub, abs_mul, hs, abs_sign, M1]; /-> ⊢ |5.4| * 0.1 + (1 + 1) ≤ 4 -/ norm_num))
    trans exp (a * P) * exp (a * (s * (5.4 * s - (sign σ - M))))
    --> ⊢ rexp (a * P') * rexp (-(a / 2 * sign σ * s)) ^ 2 ≤ rexp (a * P) * rexp (a * (s * (5.4 * s - (sign σ - M))))
    · simp only [sq, ← exp_add, exp_le_exp]; /-> ⊢ a * P' + (-(a / 2 * sign σ * s) + -(a / 2 * sign σ * s)) ≤ a * P + a * (s * (5.4 * s - (sign σ - M))) -/ linear_combination a * h2
    --> ⊢ rexp (a * P) * rexp (a * (s * (5.4 * s - (sign σ - M)))) ≤ …
    gcongr
    --> ⊢ rexp (a * (s * (5.4 * s - (sign σ - M)))) ≤ 1 + a * (5.5 * s ^ 2 - s * (sign σ - M))
    linear_combination le_of_abs_le (abs_exp_sub_one_sub_id_le (h3.trans (by grw [a1, hs]; norm_num))) + sq_le_of_abs h3 +
      16 * a ^ 2 * sq_abs s + 16 * a * s ^ 2 * a1.trans (show _ ≤ 1 / 160 by norm_num)
  refine le_of_mul_le_mul_left ?_ (exp_pos (a * P))
  --> ⊢ rexp (a * P) * (a * (s * ⟪x, (dev M) x⟫ - 5.5 * s ^ 2 * ⟪x, x⟫)) ≤ rexp (a * P) * ⟪x, x - S x⟫
  simp only [inner_sub_right, PiLp.inner_apply x, PiLp.inner_apply (U x), hU, dev_apply, PiLp.smul_apply, PiLp.sub_apply, real_inner_smul_left,
    real_inner_smul_right, Fintype.sum_bool, real_inner_self_eq_norm_sq (x _)] at e h1 ⊢
  --> e : rexp (a * P) * ⟪x.ofLp true, (S x).ofLp true⟫ + rexp (a * P) * ⟪x.ofLp false, (S x).ofLp false⟫ = rexp (-(a / 2 * sign true * s)) * (rexp (a * P') * ⟪x.ofLp true, (S' (U x)).ofLp true⟫) + rexp (-(a / 2 * sign false * s)) * (rexp (a * P') * ⟪x.ofLp false, (S' (U x)).ofLp false⟫)
  --> h1 : 0 ≤ rexp (-(a / 2 * sign true * s)) * (rexp (-(a / 2 * sign true * s)) * ‖x.ofLp true‖ ^ 2) - rexp (-(a / 2 * sign true * s)) * ⟪x.ofLp true, (S' (U x)).ofLp true⟫ + (rexp (-(a / 2 * sign false * s)) * (rexp (-(a / 2 * sign false * s)) * ‖x.ofLp false‖ ^ 2) - rexp (-(a / 2 * sign false * s)) * ⟪x.ofLp false, (S' (U x)).ofLp false⟫)
  --> ⊢ rexp (a * P) * (a * (s * ((sign true - M) * ‖x.ofLp true‖ ^ 2 + (sign false - M) * ‖x.ofLp false‖ ^ 2) - 5.5 * s ^ 2 * (‖x.ofLp true‖ ^ 2 + ‖x.ofLp false‖ ^ 2))) ≤ rexp (a * P) * (‖x.ofLp true‖ ^ 2 - ⟪x.ofLp true, (S x).ofLp true⟫ + (‖x.ofLp false‖ ^ 2 - ⟪x.ofLp false, (S x).ofLp false⟫))
  linear_combination e + exp (a * P') * h1 + ‖x true‖ ^ 2 * key true + ‖x false‖ ^ 2 * key false

theorem inner_dev (m : ℝ) : ⟪ψ, dev m ψ⟫ = meanZ ψ - m := …  -- left out, as it's much like another proof

theorem dev_mean (m : ℝ) (x : Spinor E) : dev (meanZ ψ) x = dev m x - ⟪ψ, dev m ψ⟫ • x := by
  rw [G.inner_dev, dev_eq, dev_eq]; module

theorem abs_mean (ha : B.Small a) : |meanZ ψ| ≤ 1 := le_of_tendsto' G.mag.abs fun _ => (abs_mag_lt_one ha.pos ..).le

theorem model [CompleteSpace E] (hc : Coherent c) (ha : B.Small a) (a1 : a ≤ 0.005) (hB : B.Mild) {m ε : ℝ} (hm : |m| ≤ 1)
    {L : Spinor E →ₗ[ℝ] Spinor E} (hL : ∀ x, L x + ε • x = a⁻¹ • (x - S x)) : Model B.κ ε L (dev m) ψ := by
  have e (x) := eq_sub_of_add_eq (hL x)
  --> e : ∀ (x : Spinor E), L x = a⁻¹ • (x - S x) - ε • x
  refine ⟨hB.κ0, hB.κ1, fun x y => ?_, dev_symm m, norm_dev hm, G.norm, by rw [e, G.fix]; module, fun v => ?_, fun s hs v => ?_⟩
  --> x y : Spinor E  ⊢ ⟪L x, y⟫ = ⟪x, L y⟫
  · simp only [e, inner_sub_left, inner_sub_right, real_inner_smul_left, real_inner_smul_right, G.symm]
  --> v : Spinor E  ⊢ B.κ * ‖v‖ ^ 2 ≤ ⟪v, lifted B.κ ε L ψ v⟫
  · rw [lifted, hL, inner_add_right, inner_smul_right, inner_smul_right, ← sub_le_iff_le_add, le_inv_mul_iff₀ ha.pos,
      ← real_inner_self_eq_norm_sq, real_inner_comm ψ]
    --> ⊢ a * (B.κ * ⟪v, v⟫ - B.κ * ⟪ψ, v⟫ * ⟪ψ, v⟫) ≤ ⟪v, v - S v⟫
    linear_combination G.inner_le v
  --> s : ℝ;  hs : |s| ≤ 0.1;  v : Spinor E
  --> ⊢ s * (⟪v, (dev m) v⟫ - ⟪ψ, (dev m) ψ⟫ * ⟪v, v⟫) ≤ ⟪v, lifted B.κ ε L ψ v⟫ + 5.5 * s ^ 2 * ‖v‖ ^ 2
  · have := (le_inv_mul_iff₀ ha.pos).2 (G.field hc ha a1 hB (G.abs_mean ha) hs v)
    --> this : s * ⟪v, (dev (meanZ ψ)) v⟫ - 5.5 * s ^ 2 * ⟪v, v⟫ ≤ a⁻¹ * ⟪v, v - S v⟫
    rw [G.dev_mean m, inner_sub_right, inner_smul_right] at this
    --> this : s * (⟪v, (dev m) v⟫ - ⟪ψ, (dev m) ψ⟫ * ⟪v, v⟫) - 5.5 * s ^ 2 * ⟪v, v⟫ ≤ a⁻¹ * ⟪v, v - S v⟫
    rw [lifted, hL, inner_add_right, inner_smul_right, inner_smul_right, real_inner_comm ψ v, ← real_inner_self_eq_norm_sq]
    --> ⊢ … ≤ a⁻¹ * ⟪v, v - S v⟫ + B.κ * ⟪ψ, v⟫ * ⟪ψ, v⟫ + 5.5 * s ^ 2 * ⟪v, v⟫
    linear_combination this + ⟪ψ, v⟫ ^ 2 * B.κ_pos.le

theorem norm_up (ha : B.Small a) (hh : 0 ≤ h) : 0.7 ≤ ‖ψ true‖ := by
  have h1 := ge_of_tendsto' G.mag fun N => (ha.bath.ferro _).mag_nonneg hh
  --> h1 : 0 ≤ meanZ ψ
  have h2 := PiLp.norm_sq_eq_of_L2 _ ψ
  --> h2 : ‖ψ‖ ^ 2 = ∑ i, ‖ψ.ofLp i‖ ^ 2
  simp [meanZ, PiLp.inner_apply, diag_apply, sign, G.norm] at h1 h2
  --> h1 : ‖ψ.ofLp false‖ ^ 2 ≤ ‖ψ.ofLp true‖ ^ 2;  h2 : 1 = ‖ψ.ofLp true‖ ^ 2 + ‖ψ.ofLp false‖ ^ 2
  exact le_of_sq_le_sq (by linarith) (norm_nonneg _)

end Ground

theorem Cone.vacuum [CompleteSpace E] {ι : Pol K →ₗᵢ[ℝ] E} {m : ℝ} {x : Spinor E} (hx : B.Cone (B.disp ι m) x) (hm : |m| ≤ 1) (σ : Bool) :
    ‖x σ‖ ≤ exp (2 * ∑ k, B.d k ^ 2) * ⟪x σ, ι 1⟫ := by
  have h := hx σ (m • B.δ)
  --> h : ‖x.ofLp σ‖ * ‖B.disp ι m (m • B.δ)‖ ≤ rexp (∑ k, (|B.δ k| + |(m • B.δ) k|) ^ 2 / 2) * ⟪x.ofLp σ, B.disp ι m (m • B.δ)⟫
  rw [disp, sub_self, Matrix.mulVec_zero, ← (hasSeries_coh ι).coeff_zero 0, expTerms_apply, Nat.factorial_zero, Nat.cast_one, inv_one,
    one_smul, Fin.prod_univ_zero, norm_smul_of_nonneg (exp_nonneg _), ι.norm_map, norm_eq_sqrt_real_inner (1 : Pol K), inner_one,
    map_one, sqrt_one, mul_one, inner_smul_right, mul_left_comm, mul_comm, mul_le_mul_iff_right₀ (exp_pos _)] at h
  --> h : ‖x.ofLp σ‖ ≤ rexp (∑ k, (|B.δ k| + |(m • B.δ) k|) ^ 2 / 2) * ⟪x.ofLp σ, ι 1⟫
  refine h.trans (mul_le_mul_of_nonneg_right (exp_le_exp.2 ?_) (nonneg_of_mul_nonneg_right ((norm_nonneg _).trans h) (exp_pos _)))
  --> ⊢ ∑ k, (|B.δ k| + |(m • B.δ) k|) ^ 2 / 2 ≤ 2 * ∑ k, B.d k ^ 2
  simp only [sq (B.d _)]
  --> ⊢ ∑ k, (|B.δ k| + |(m • B.δ) k|) ^ 2 / 2 ≤ 2 * ∑ x, B.d x * B.d x
  rw [← dotProduct, ← B.O_δ, O_dot, dotProduct, Finset.mul_sum]
  --> ⊢ ∑ k, (|B.δ k| + |(m • B.δ) k|) ^ 2 / 2 ≤ ∑ i, 2 * (B.δ i * B.δ i)
  gcongr with k
  --> k : Fin K;  a✝ : k ∈ Finset.univ  ⊢ (|B.δ k| + |(m • B.δ) k|) ^ 2 / 2 ≤ 2 * (B.δ k * B.δ k)
  grw [Pi.smul_apply, abs_smul, smul_eq_mul, hm]
  --> ⊢ (|B.δ k| + 1 * |B.δ k|) ^ 2 / 2 ≤ 2 * (B.δ k * B.δ k)
  linarith [sq_abs (B.δ k)]

theorem Small.tendsto_pressure (ha : B.Small a) (h : ℝ) :
    Tendsto (fun N => pressure a (wrap (N + 1) (B.ker a)) h) atTop (𝓝 (linePressure a (B.ker a) h)) := by
  obtain ⟨E, _, _, _, ι, hι⟩ := exists_completion (Pol K)
  --> E : Type;  w✝² : NormedAddCommGroup E;  w✝¹ : InnerProductSpace ℝ E;  w✝ : CompleteSpace E
  --> ι : Pol K →ₗᵢ[ℝ] E;  hι : DenseRange ⇑ι
  obtain ⟨S, ψ, G⟩ := exists_ground (B.coherent_disp ι 0 hι) ha h
  --> S : Spinor E →L[ℝ] Spinor E;  ψ : Spinor E;  G : B.Ground (B.disp ι 0) a h S ψ
  exact G.pressure

end Modes

namespace Trial

variable (T : Trial B)

/-- The distance from the trial eigenvalue to the top of the spectrum. -/
def defect (a : ℝ) : ℝ := linePressure a (B.ker a) T.h + B.c * T.m ^ 2 / 2 - T.e

structure Limit (J : Fock K →ₗᵢ[ℝ] E) (L : ℝ → E →ₗ[ℝ] E) (A : E →ₗ[ℝ] E) (ψ : ℝ → E) : Prop where
  model : ∀ᶠ a in 𝓝[>] 0, Model B.κ (T.defect a) (L a) A (ψ a)
  dev : ∀ x, A (J x) = J (dev T.m x)
  op : ∀ x, Tendsto (L · (J x)) (𝓝[>] 0) (𝓝 (J (T.op x)))
  pos : 0 ≤ T.h → ∀ α : Bool → ℝ, 0 ≤ α false → 0.99 ≤ α true →
    ∀ᶠ a in 𝓝[>] 0, 0.693 ≤ ⟪ψ a, J (.toLp 2 fun σ => α σ • 1)⟫ * exp (2 * ∑ k, B.d k ^ 2)
  mag : ∀ᶠ a in 𝓝[>] 0, Tendsto (fun N => mag a (wrap (N + 1) (B.ker a)) T.h - T.m) atTop (𝓝 ⟪ψ a, A (ψ a)⟫)
  resp : ∀ ω ≥ 0, ∃ C, Tendsto C (𝓝[>] 0) (𝓝 0) ∧ ∀ᶠ a in 𝓝[>] 0, ∃ G y, |y - G| ≤ C a ∧
    Responds (T.defect a) (L a) (ψ a) (A (ψ a) - ⟪ψ a, A (ψ a)⟫ • ψ a) ω G ∧
    Tendsto (fun N => level a (corr a (wrap (N + 1) (B.ker a)) T.h) ω) atTop (𝓝 y)

theorem exists_limit (hm : |T.m| ≤ 1) (hB : B.Mild) :
    ∃ (V : Type) (_ : NormedAddCommGroup V) (_ : InnerProductSpace ℝ V) (J L A : _) (ψ : ℝ → V), T.Limit J L A ψ := by
  obtain ⟨E, _, _, _, ι, hι⟩ := exists_completion (Pol K)
  --> E : Type;  w✝² : NormedAddCommGroup E;  w✝¹ : InnerProductSpace ℝ E;  w✝ : CompleteSpace E
  --> ι : Pol K →ₗᵢ[ℝ] E;  hι : DenseRange ⇑ι
  have hc := B.coherent_disp ι T.m hι
  --> hc : Coherent (B.disp ι T.m)
  choose! S ψ G using fun a (ha : B.Small a) => Modes.exists_ground hc ha T.h
  --> S : ℝ → Spinor E →L[ℝ] Spinor E;  ψ : ℝ → Spinor E
  --> G : ∀ (a : ℝ), B.Small a → B.Ground (B.disp ι T.m) a T.h (S a) (ψ a)
  obtain ⟨L, hL⟩ : ∃ L : ℝ → Spinor E →ₗ[ℝ] Spinor E, ∀ a x, L a x + T.defect a • x = a⁻¹ • (x - S a x) :=
    ⟨fun a => a⁻¹ • (.id - (S a).1) - T.defect a • .id, fun _ _ => sub_add_cancel ..⟩
  have hs := B.eventually_small
  --> hs : ∀ᶠ (a : ℝ) in 𝓝[>] 0, B.Small a
  have h0 : Tendsto (fun a : ℝ => a) (𝓝[>] 0) (𝓝 0) := tendsto_id.mono_left nhdsWithin_le_nhds
  refine ⟨Spinor E, _, _, spinLift ι, L, dev T.m, ψ, (hs.and (h0.eventually_le_const (u := 0.005) (by positivity))).mono fun a ha =>
    (G a ha.1).model hc ha.1 ha.2 hB hm (hL a), spinLift_dev ι _, fun x => ?_, fun hh α α0 α1 => hs.mono fun a ha => ?_,
    hs.mono fun a ha => (G a ha).inner_dev _ ▸ (G a ha).mag.sub_const _, fun ω ω0 => ?_⟩
  --> x : Fock K  ⊢ Tendsto (fun x_1 => (L x_1) ((spinLift ι) x)) (𝓝[>] 0) (𝓝 ((spinLift ι) (T.op x)))
  · have h1 : (fun a => a * linePressure a (B.ker a) T.h) =O[𝓝[>] 0] fun a => a := .of_bound (|(|T.h|)| + 3) <| hs.mono fun a ha => by
      --> a : ℝ;  ha : B.Small a  ⊢ ‖a * linePressure a (B.ker a) T.h‖ ≤ (|(|T.h|)| + 3) * ‖a‖
      rw [norm_mul, mul_comm]
      --> ⊢ ‖linePressure a (B.ker a) T.h‖ * ‖a‖ ≤ (|(|T.h|)| + 3) * ‖a‖
      gcongr
      --> ⊢ ‖linePressure a (B.ker a) T.h‖ ≤ |(|T.h|)| + 3
      exact le_of_tendsto (G a ha).pressure.norm ((eventually_long ha.pos).mono fun N hN => norm_le_of_mem_closedBall (ha.pressure_near hN _))
    have h2 := h1.neg_left.trans_tendsto h0
    --> h2 : Tendsto (fun x => -(x * linePressure x (B.ker x) T.h)) (𝓝[>] 0) (𝓝 0)
    have h3 := B.tendsto_transfer ι T.m T.h hι (T := fun a => exp (a * linePressure a (B.ker a) T.h) • S a) (hs.mono fun a ha =>
      ⟨fun x y => by simp only [smul_apply, real_inner_smul_left, real_inner_smul_right, (G a ha).symm], (G a ha).step⟩) x
    --> h3 : Tendsto (fun a => a⁻¹ • ((rexp (a * linePressure a (B.ker a) T.h) • S a) ((spinLift ι) x) - (spinLift ι) x)) (𝓝[>] 0) (𝓝 ((spinLift ι) ((B.ham (T.h + B.c * T.m) T.m) x - (B.c * T.m ^ 2 / 2) • x)))
    have h4 := (((hasDerivAt_exp 0).isLittleO.comp_tendsto h2).trans_isBigO (h1.neg_left.congr_left fun _ => (sub_zero _).symm)).tendsto_div_nhds_zero
    --> h4 : Tendsto (fun x => ((fun x' => rexp x' - rexp 0 - (x' - 0) • rexp 0) ∘ fun x => -(x * linePressure x (B.ker x) T.h)) x / x) (𝓝[>] 0) (𝓝 0)
    refine ((((h4.const_sub (T.e - B.c * T.m ^ 2 / 2)).smul_const (spinLift ι x)).sub (h2.rexp.smul h3)).congr'
      (hs.mono fun a ha => ?_)).mono_right (le_of_eq (congrArg _ ?_))
    --> a : ℝ;  ha : B.Small a
    --> ⊢ (T.e - B.c * T.m ^ 2 / 2 - ((fun x' => rexp x' - rexp 0 - (x' - 0) • rexp 0) ∘ fun x => -(x * linePressure x (B.ker x) T.h)) a / a) • (spinLift ι) x - rexp (-(a * linePressure a (B.ker a) T.h)) • a⁻¹ • ((rexp (a * linePressure a (B.ker a) T.h) • S a) ((spinLift ι) x) - (spinLift ι) x) = (L a) ((spinLift ι) x)
    · have := ha.pos
      --> this : 0 < a
      simp only [eq_sub_of_add_eq (hL _ _), defect, Function.comp_apply, smul_apply, smul_eq_mul, exp_zero, exp_neg]
      --> ⊢ (T.e - B.c * T.m ^ 2 / 2 - ((rexp (a * linePressure a (B.ker a) T.h))⁻¹ - 1 - (-(a * linePressure a (B.ker a) T.h) - 0) * 1) / a) • (spinLift ι) x - (rexp (a * linePressure a (B.ker a) T.h))⁻¹ • a⁻¹ • (… • (S a) ((spinLift ι) x) - (spinLift ι) x) = a⁻¹ • ((spinLift ι) x - (S a) ((spinLift ι) x)) - (linePressure a (B.ker a) T.h + B.c * T.m ^ 2 / 2 - T.e) • (spinLift ι) x
      match_scalars <;> field
    --> ⊢ (T.e - B.c * T.m ^ 2 / 2 - 0) • (spinLift ι) x - rexp 0 • (spinLift ι) ((B.ham (T.h + B.c * T.m) T.m) x - (B.c * T.m ^ 2 / 2) • x) = (spinLift ι) (T.op x)
    · simp only [op_apply, Trial.h, sub_add_cancel, map_sub, map_smul, exp_zero]
      --> ⊢ … - 1 • ((spinLift ι) ((B.ham T.y T.m) x) - (B.c * T.m ^ 2 / 2) • (spinLift ι) x) = T.e • (spinLift ι) x - (spinLift ι) ((B.ham T.y T.m) x)
      module
  --> hh : 0 ≤ T.h;  α : Bool → ℝ;  α0 : 0 ≤ α false;  α1 : 0.99 ≤ α true;  a : ℝ;  ha : B.Small a
  --> ⊢ 0.693 ≤ ⟪ψ a, (spinLift ι) (WithLp.toLp 2 fun σ => α σ • 1)⟫ * rexp (2 * ∑ k, B.d k ^ 2)
  · have H := (G a ha).cone.vacuum hm
    --> H : ∀ (σ : Bool), ‖(ψ a).ofLp σ‖ ≤ rexp (2 * ∑ k, B.d k ^ 2) * ⟪(ψ a).ofLp σ, ι 1⟫
    have := α1.trans' (show 0 ≤ _ by positivity)
    --> this : 0 ≤ α true
    simp only [PiLp.inner_apply, spinLift_apply, map_smul, inner_smul_right, Fintype.sum_bool]
    --> ⊢ 0.693 ≤ (α true * ⟪(ψ a).ofLp true, ι 1⟫ + α false * ⟪(ψ a).ofLp false, ι 1⟫) * rexp (2 * ∑ k, B.d k ^ 2)
    linear_combination α false * (norm_nonneg _).trans (H false) + α true * ((G a ha).norm_up ha hh).trans (H true) + 0.7 * α1
  --> ω : ℝ;  ω0 : ω ≥ 0
  --> ⊢ ∃ C, Tendsto C (𝓝[>] 0) (𝓝 0) ∧ ∀ᶠ (a : ℝ) in 𝓝[>] 0, ∃ G y, |y - G| ≤ C a ∧ Responds (T.defect a) (L a) (ψ a) ((dev T.m) (ψ a) - ⟪ψ a, (dev T.m) (ψ a)⟫ • ψ a) ω G ∧ Tendsto (fun N => level a (corr a (wrap (N + 1) (B.ker a)) T.h) ω) atTop (𝓝 y)
  · refine ⟨fun a => a * (8 * (ω / B.κ + (ω / B.κ) ^ 2 * (1 - a * B.κ)) + 4),
      (Continuous.tendsto' (by fun_prop) _ _ (by exact zero_mul _)).mono_left nhdsWithin_le_nhds, ?_⟩
    --> ⊢ ∀ᶠ (a : ℝ) in 𝓝[>] 0, ∃ G y, |y - G| ≤ (fun a => a * (8 * (ω / B.κ + (ω / B.κ) ^ 2 * (1 - a * B.κ)) + 4)) a ∧ …
    filter_upwards [hs, (h0.mul_const ω).eventually_le_const (u := 1) (by simp)] with a ha ω1
    --> a : ℝ;  ha : B.Small a;  ω1 : a * ω ≤ 1  ⊢ ∃ G y, |y - G| ≤ … ∧ …
    replace G := G a ha
    --> G : B.Ground (B.disp ι T.m) a T.h (S a) (ψ a)
    obtain ⟨g, h1, h2⟩ := G.responds (hL a) ha.pos B.κ_pos ω0 ω1 ((G.inner_dev _).trans (sub_self _))
      ((norm_dev (G.abs_mean ha) G.norm.le).trans_eq (mul_one _))
    --> g : ℝ;  h1 : Responds (T.defect a) (L a) (ψ a) ((dev (Modes.meanZ (ψ a))) (ψ a)) ω g
    --> h2 : |(lineMass a fun n => cos (a * ω * ↑n) * ⟪(dev (Modes.meanZ (ψ a))) (ψ a), (S a ^ n) ((dev (Modes.meanZ (ψ a))) (ψ a))⟫) - g| ≤ a * (8 * (ω / B.κ + (ω / B.κ) ^ 2 * (1 - a * B.κ)) + 4)
    exact ⟨g, _, h2, G.dev_mean T.m _ ▸ h1, G.level ha ω0 ω1⟩

end Trial

end

end QSK.Boson
end

section -- Boson.Sound
/-! A continuous family of trial states follows the ground state, and so estimates the observables on the circle. -/

namespace QSK.Boson

noncomputable section

open Chain Filter Topology RealInnerProductSpace Real

variable {K : ℕ} {B : Modes K} {ω G G' x x' : ℝ} {V : Type*} [NormedAddCommGroup V] [InnerProductSpace ℝ V]

/-- The reference kernel on the circle with `p.2 + 1` steps of length `p.1`. -/
abbrev Modes.circ (B : Modes K) (p : ℝ × ℕ) : ZMod (p.2 + 1) → ℝ := wrap (p.2 + 1) (B.ker p.1)

theorem Below.of_approx {f : ℝ × ℕ → ℝ} {F G : ℝ → ℝ} {x g : ℝ} (hF : Tendsto F (𝓝[>] 0) (𝓝 x)) (hG : Tendsto G (𝓝[>] 0) (𝓝 g))
    (h : ∀ᶠ a in 𝓝[>] 0, ∃ y, Tendsto (fun N => f (a, N)) atTop (𝓝 y) ∧ |y - G a| ≤ F a) : Below fine (|f · - g|) x :=
  (of_limit (f := (|f · - g|)) (hF.add (hG.sub_const g).abs) (h.mono fun _ ⟨_, h, h'⟩ =>
    ⟨_, (h.sub_const g).abs, (abs_sub_le ..).trans (add_le_add h' le_rfl)⟩)).mono (.of_forall fun _ => le_rfl) (by simp)

/-- `x + i x' ≈ (L + iω)⁻¹ A φ` and `ζ ≈ L⁻¹ (A x - l φ)`. -/
structure Resp (V : Type*) where
  (x x' ζ : V) (l : ℝ)

namespace Resp

variable (R : Resp V) (L A : V →ₗ[ℝ] V) (φ : V) (ω : ℝ)

def res : V := A φ - L R.x + ω • R.x'

def res' : V := L R.x' + ω • R.x

def dual : V := A R.x - L R.ζ - R.l • φ

def value : ℝ := 2 * (2 * ⟪R.x, A φ⟫ - ⟪R.x, L R.x⟫ + ⟪R.x', L R.x'⟫ + 2 * ω * ⟪R.x, R.x'⟫ - 2 * ⟪R.ζ, L φ⟫)

def err (κ τ : ℝ) : ℝ := 2.5 * ((‖R.res L A φ ω‖ ^ 2 + ‖R.res' L ω‖ ^ 2) / √(κ ^ 2 + ω ^ 2)) + 4 * (‖L φ‖ / (0.998 * κ) * ‖R.dual L A φ‖) +
  fall ω * (488 * (‖L φ‖ / (0.998 * κ)) ^ 2 + 52 * τ + 69000 * |⟪φ, L φ⟫| + 3e-14)

structure Bounded (X o Z l t : ℝ) : Prop where
  x : ‖R.x‖ ≤ X * fall ω ∧ |⟪R.x, φ⟫| ≤ fall ω * o
  x' : ‖R.x'‖ ≤ X * fall ω ∧ |⟪R.x', φ⟫| ≤ fall ω * o
  ζ : ‖R.ζ‖ ≤ Z * fall ω
  l : |R.l| ≤ l * fall ω
  t : ω = 0 → |⟪R.x, L φ⟫| ≤ t

end Resp

theorem fall_zero : fall 0 = 1 := by simp [fall]

theorem fall_mul (ω0 : 0 ≤ ω) : fall ω * (3 + ω) = 3 := div_mul_cancel₀ _ (by positivity)

namespace Trial

variable (T : Trial B)

def Low : Prop := ∀ᶠ a in 𝓝[>] 0, T.defect a ≤ 0.91 * B.κ

/-- The response at frequency `ω` is within `x` of `G`. -/
structure Near (ω G x : ℝ) : Prop where
  level : Below fine (fun p => |level p.1 (corr p.1 (B.circ p) T.h) ω - G|) x
  le : |G| ≤ 47 * fall ω + x
  mag : ω = 0 → Below fine (fun p => |mag p.1 (B.circ p) T.h - T.m|) (1.3e-12 + x / 55)

structure Sound : Prop extends T.Ok where
  low : T.Low

variable {T} {R : Resp (Fock K)}

theorem Near.mono (H : T.Near ω G x) (h : x + |G - G'| ≤ x') : T.Near ω G' x' :=
  ⟨(H.level.trans (.of_tendsto tendsto_const_nhds)).mono (.of_forall fun _ => le_rfl) h, by linarith [H.le, abs_sub_abs_le_abs_sub G' G, abs_sub_comm G G'],
    fun e => (H.mag e).mono (.of_forall fun _ => le_rfl) (by linarith [abs_nonneg (G - G')])⟩

namespace Limit

variable {E : Type*} [NormedAddCommGroup E] [InnerProductSpace ℝ E] {J L A} {ψ : ℝ → E} (M : T.Limit J L A ψ)

theorem inner {y : ℝ → E} {y₀} {J : Fock K →ₗᵢ[ℝ] E} (x) (h : Tendsto y (𝓝[>] 0) (𝓝 (J y₀))) :
    Tendsto (⟪J x, y ·⟫) (𝓝[>] 0) (𝓝 ⟪x, y₀⟫) := J.inner_map_map .. ▸ tendsto_const_nhds.inner h

theorem norm {y : ℝ → E} {y₀} {J : Fock K →ₗᵢ[ℝ] E} (h : Tendsto y (𝓝[>] 0) (𝓝 (J y₀))) :
    Tendsto (‖y ·‖) (𝓝[>] 0) (𝓝 ‖y₀‖) := J.norm_map _ ▸ h.norm

include M

theorem temple (hT : T.Sound) : ∀ᶠ a in 𝓝[>] 0, ∃ t δ, Temple B.κ (T.defect a) (‖L a (J T.ψ)‖ / (0.998 * B.κ)) T.τ t (L a) A (ψ a) (J T.ψ) δ := by
  have κ0 := B.κ_pos
  --> κ0 : 0 < B.κ
  filter_upwards [M.model, ((norm (M.op T.ψ)).div_const _).eventually_le_const hT.D,
    (inner _ (M.op _)).abs.eventually_le_const (u := 1e-10) (hT.e.trans_lt (by norm_num)), hT.low] with a h h1 h2
  --> a : ℝ;  h : Model B.κ (T.defect a) (L a) A (ψ a);  h1 : ‖(L a) (J T.ψ)‖ / (0.998 * B.κ) ≤ 1e-4
  --> h2 : |⟪J T.ψ, (L a) (J T.ψ)⟫| ≤ 1e-10  ⊢ T.defect a ≤ 0.91 * B.κ → …
  exact h.temple ⟨h1, hT.τ.trans (by norm_num), h2, (div_mul_cancel₀ _ (by positivity)).ge, by rw [M.dev, J.norm_map, J.inner_map_map, τ]⟩

theorem err (ω : ℝ) (R : Resp (Fock K)) :
    Tendsto (fun a => Resp.err ⟨J R.x, J R.x', J R.ζ, R.l⟩ (L a) A (J T.ψ) ω B.κ T.τ) (𝓝[>] 0) (𝓝 (R.err T.op (Boson.dev T.m) T.ψ ω B.κ T.τ)) := by
  have hD := (norm (M.op T.ψ)).div_const (0.998 * B.κ)
  --> hD : Tendsto (fun a => ‖(L a) (J T.ψ)‖ / (0.998 * B.κ)) (𝓝[>] 0) (𝓝 (‖T.op T.ψ‖ / (0.998 * B.κ)))
  refine ((((((norm (J := J) ?_).pow 2).add ((norm (J := J) ?_).pow 2)).div_const _).const_mul _).add ((hD.mul (norm (J := J) ?_)).const_mul _)).add
    ((((((hD.pow 2).const_mul _).add_const _).add ((inner _ (M.op _)).abs.const_mul _)).add_const _).const_mul _) <;>
    simp only [Resp.res, Resp.res', Resp.dual, J.map_add, J.map_sub, J.map_smul, M.dev]
  --> ⊢ Tendsto (fun a => J ((Boson.dev T.m) T.ψ) - (L a) (J R.x) + ω • J R.x') (𝓝[>] 0) (𝓝 (J ((Boson.dev T.m) T.ψ) - J (T.op R.x) + ω • J R.x'))
  exacts [((M.op _).const_sub _).add_const _, (M.op _).add_const _, ((M.op _).const_sub _).sub_const _]

theorem value (ω : ℝ) (R : Resp (Fock K)) :
    Tendsto (fun a => Resp.value ⟨J R.x, J R.x', J R.ζ, R.l⟩ (L a) A (J T.ψ) ω) (𝓝[>] 0) (𝓝 (R.value T.op (Boson.dev T.m) T.ψ ω)) := by
  have h {x y} := inner x (M.op y)
  --> h : ∀ {x y : Fock K}, Tendsto (fun x_1 => ⟪J x, (L x_1) (J y)⟫) (𝓝[>] 0) (𝓝 ⟪x, T.op y⟫)
  simp only [Resp.value, M.dev, J.inner_map_map]
  --> ⊢ Tendsto (fun a => 2 * (2 * ⟪R.x, (Boson.dev T.m) T.ψ⟫ - ⟪J R.x, (L a) (J R.x)⟫ + ⟪J R.x', (L a) (J R.x')⟫ + 2 * ω * ⟪R.x, R.x'⟫ - 2 * ⟪J R.ζ, (L a) (J T.ψ)⟫)) (𝓝[>] 0) (𝓝 (2 * (2 * ⟪R.x, (Boson.dev T.m) T.ψ⟫ - ⟪R.x, T.op R.x⟫ + ⟪R.x', T.op R.x'⟫ + 2 * ω * ⟪R.x, R.x'⟫ - 2 * ⟪R.ζ, T.op T.ψ⟫)))
  exact ((((h.const_sub _).add h).add_const _).sub (h.const_mul _)).const_mul _

theorem low (hT : T.Anchor) : T.Low := by
  obtain ⟨hh, α, α0, α1, h⟩ := hT
  --> hh : 0 ≤ T.h;  α : Bool → ℝ;  α0 : 0 ≤ α false;  α1 : 0.99 ≤ α true
  --> h : (‖T.ψ - WithLp.toLp 2 fun σ => α σ • 1‖ + 1.1 * ‖T.op T.ψ‖ / B.κ) * rexp (2 * ∑ k, B.d k ^ 2) ≤ 0.69
  filter_upwards [M.model, M.pos hh α α0 α1, (((((norm (M.op T.ψ)).const_mul _).div_const _).const_add _).mul_const _).eventually_lt_const
    (h.trans_lt (show _ < 0.693 by norm_num))] with a M h1 h2
  --> a : ℝ;  M : Model B.κ (T.defect a) (L a) A (ψ a)
  --> h1 : 0.693 ≤ ⟪ψ a, J (WithLp.toLp 2 fun σ => α σ • 1)⟫ * rexp (2 * ∑ k, B.d k ^ 2)
  --> h2 : (‖T.ψ - WithLp.toLp 2 fun σ => α σ • 1‖ + 1.1 * ‖(L a) (J T.ψ)‖ / B.κ) * rexp (2 * ∑ k, B.d k ^ 2) < 0.693
  --> ⊢ T.defect a ≤ 0.91 * B.κ
  have κ0 := B.κ_pos
  --> κ0 : 0 < B.κ
  have h3 : 1.1 * ‖L a (J T.ψ)‖ / B.κ < ⟪ψ a, J T.ψ⟫ := by
    have := neg_le_of_abs_le (abs_inner_le M.norm.le (J.norm_map (T.ψ - .toLp 2 fun σ => α σ • 1)).le)
    --> this : -(1 * ‖T.ψ - WithLp.toLp 2 fun σ => α σ • 1‖) ≤ ⟪ψ a, J (T.ψ - WithLp.toLp 2 fun σ => α σ • 1)⟫
    rw [J.map_sub, inner_sub_right] at this
    --> this : -(1 * ‖T.ψ - WithLp.toLp 2 fun σ => α σ • 1‖) ≤ ⟪ψ a, J T.ψ⟫ - ⟪ψ a, J (WithLp.toLp 2 fun σ => α σ • 1)⟫
    linarith only [this, lt_of_mul_lt_mul_right (h2.trans_le h1) (exp_nonneg _)]
  have h4 := neg_le_of_abs_le (abs_inner_le M.norm.le (le_refl ‖L a (J T.ψ)‖))
  --> h4 : -(1 * ‖(L a) (J T.ψ)‖) ≤ ⟪ψ a, (L a) (J T.ψ)⟫
  rw [← M.symm, M.eigen, real_inner_smul_left] at h4
  --> h4 : -(1 * ‖(L a) (J T.ψ)‖) ≤ -T.defect a * ⟪ψ a, J T.ψ⟫
  exact le_of_mul_le_mul_right (by linarith only [h4, (div_lt_iff₀ κ0).1 h3, norm_nonneg (L a (J T.ψ))]) (h3.trans_le' (by positivity))

end Limit

theorem Ok.anchor (hT : T.Ok) {α : Bool → ℝ} (e : ∀ σ, (T.ψ σ).constantCoeff = α σ) (hh : 0 ≤ T.h) (α0 : 0 ≤ α false) (α1 : 0.99 ≤ α true)
    (h : (√(1.000000000001 - α true ^ 2 - α false ^ 2) + 0.00011) * exp (2 * ∑ k, B.d k ^ 2) ≤ 0.69) : T.Anchor := by
  refine ⟨hh, α, α0, α1, le_trans ?_ h⟩
  --> ⊢ (‖T.ψ - WithLp.toLp 2 fun σ => α σ • 1‖ + 1.1 * ‖T.op T.ψ‖ / B.κ) * rexp (2 * ∑ k, B.d k ^ 2) ≤ (√(1.000000000001 - α true ^ 2 - α false ^ 2) + 11e-5) * rexp (2 * ∑ k, B.d k ^ 2)
  have κ0 := B.κ_pos
  --> κ0 : 0 < B.κ
  gcongr (?_ + ?_) * _
  --> ⊢ ‖T.ψ - WithLp.toLp 2 fun σ => α σ • 1‖ ≤ √(1.000000000001 - α true ^ 2 - α false ^ 2)
  · apply le_sqrt_of_sq_le
    --> ⊢ ‖T.ψ - WithLp.toLp 2 fun σ => α σ • 1‖ ^ 2 ≤ 1.000000000001 - α true ^ 2 - α false ^ 2
    rw [norm_sub_sq_real, ← real_inner_self_eq_norm_sq (WithLp.toLp 2 fun σ => α σ • _), ← real_inner_comm T.ψ]
    --> ⊢ ‖T.ψ‖ ^ 2 - 2 * ⟪WithLp.toLp 2 fun σ => α σ • 1, T.ψ⟫ + ⟪WithLp.toLp 2 fun σ => α σ • 1, WithLp.toLp 2 fun σ => α σ • 1⟫ ≤ …
    simp only [PiLp.inner_apply, real_inner_smul_left, real_inner_smul_right, inner_one, e, map_one, Fintype.sum_bool]
    --> ⊢ ‖T.ψ‖ ^ 2 - 2 * (α true * α true + α false * α false) + (α true * (α true * 1) + α false * (α false * 1)) ≤ …
    linarith only [le_of_abs_le (le_of_add_le_of_nonneg_left hT.τ (abs_nonneg _))]
  --> ⊢ 1.1 * ‖T.op T.ψ‖ / B.κ ≤ 11e-5
  · exact (div_le_iff₀ κ0).2 (by linarith only [(div_lt_iff₀ (by positivity)).1 hT.D, κ0])

namespace Sound

variable (hT : T.Sound)
include hT

theorem defect_le : ∀ᶠ a in 𝓝[>] 0, T.defect a ≤ 2e-3 * B.κ := by
  obtain ⟨V, _, _, J, L, A, ψ, M⟩ := T.exists_limit hT.m hT.toMild
  --> V : Type;  w✝¹ : NormedAddCommGroup V;  w✝ : InnerProductSpace ℝ V;  J : Fock K →ₗᵢ[ℝ] V
  --> L : ℝ → V →ₗ[ℝ] V;  A : V →ₗ[ℝ] V;  ψ : ℝ → V;  M : T.Limit J L A ψ
  exact (M.temple hT).mono fun a ⟨_, _, h⟩ => le_of_abs_le h.ε1

theorem energy : Below fine (fun p => |pressure p.1 (B.circ p) T.h - T.E|) (1.002 * (B.κ * T.D ^ 2 + 1e-10 * |⟪T.ψ, T.op T.ψ⟫|)) := by
  obtain ⟨V, _, _, J, L, A, ψ, M⟩ := T.exists_limit hT.m hT.toMild
  --> V : Type;  w✝¹ : NormedAddCommGroup V;  w✝ : InnerProductSpace ℝ V;  J : Fock K →ₗᵢ[ℝ] V
  --> L : ℝ → V →ₗ[ℝ] V;  A : V →ₗ[ℝ] V;  ψ : ℝ → V;  M : T.Limit J L A ψ
  have h := Limit.inner T.ψ (M.op T.ψ)
  --> h : Tendsto (fun x => ⟪J T.ψ, (L x) (J T.ψ)⟫) (𝓝[>] 0) (𝓝 ⟪T.ψ, T.op T.ψ⟫)
  refine .of_approx ((((((Limit.norm (M.op _)).div_const _).pow 2).const_mul _).add (h.abs.const_mul _)).const_mul _) (h.const_sub _) ?_
  --> ⊢ ∀ᶠ (a : ℝ) in 𝓝[>] 0, ∃ y, Tendsto (fun N => pressure (a, N).1 (B.circ (a, N)) T.h) atTop (𝓝 y) ∧ |y - (T.e - B.c * T.m ^ 2 / 2 - ⟪J T.ψ, (L a) (J T.ψ)⟫)| ≤ 1.002 * (B.κ * (‖(L a) (J T.ψ)‖ / (0.998 * B.κ)) ^ 2 + 1e-10 * |⟪J T.ψ, (L a) (J T.ψ)⟫|)
  filter_upwards [M.temple hT, B.eventually_small] with a ⟨_, _, h⟩ ha
  --> a w✝¹ : ℝ;  w✝ : V
  --> h : Temple B.κ (T.defect a) (‖(L a) (J T.ψ)‖ / (0.998 * B.κ)) T.τ w✝¹ (L a) A (ψ a) (J T.ψ) w✝
  --> ha : B.Small a  ⊢ ∃ y, Tendsto (fun N => pressure a (B.circ (a, N)) T.h) atTop (𝓝 y) ∧ …
  exact ⟨_, ha.tendsto_pressure _, le_of_eq_of_le (congrArg _ (by unfold defect; ring)) h.energy⟩

theorem resp (ω0 : 0 ≤ ω) (hR : R.Bounded T.op T.ψ ω 100 (5.9e-7 + 90 * T.D) 7000 15 5e-13) :
    T.Near ω (R.value T.op (dev T.m) T.ψ ω) (R.err T.op (dev T.m) T.ψ ω B.κ T.τ) := by
  obtain ⟨V, _, _, J, L, A, ψ, M⟩ := T.exists_limit hT.m hT.toMild
  --> V : Type;  w✝¹ : NormedAddCommGroup V;  w✝ : InnerProductSpace ℝ V;  J : Fock K →ₗᵢ[ℝ] V
  --> L : ℝ → V →ₗ[ℝ] V;  A : V →ₗ[ℝ] V;  ψ : ℝ → V;  M : T.Limit J L A ψ
  obtain ⟨C, hC, H'⟩ := M.resp ω ω0
  --> C : ℝ → ℝ;  hC : Tendsto C (𝓝[>] 0) (𝓝 0)
  --> H' : ∀ᶠ (a : ℝ) in 𝓝[>] 0, ∃ G y, |y - G| ≤ C a ∧ Responds (T.defect a) (L a) (ψ a) (A (ψ a) - ⟪ψ a, A (ψ a)⟫ • ψ a) ω G ∧ Tendsto (fun N => level a (corr a (wrap (N + 1) (B.ker a)) T.h) ω) atTop (𝓝 y)
  have β0 := fall_pos ω0
  --> β0 : 0 < fall ω
  have κ0 := B.κ_pos
  --> κ0 : 0 < B.κ
  let S : Resp V := ⟨J R.x, J R.x', J R.ζ, R.l⟩
  have H : ∀ᶠ a in 𝓝[>] 0, ∀ G, Responds (T.defect a) (L a) (ψ a) (A (ψ a) - ⟪ψ a, A (ψ a)⟫ • ψ a) ω G →
      |G| ≤ 47 * fall ω ∧ |G - S.value (L a) A (J T.ψ) ω| ≤ S.err (L a) A (J T.ψ) ω B.κ T.τ := by
    filter_upwards [M.temple hT, ((((Limit.norm (M.op T.ψ)).div_const _).const_mul 90).const_add 6e-7).eventually_const_le
      (u := 5.9e-7 + 90 * T.D) (add_lt_add_left (by norm_num) _)] with a ⟨_, _, h⟩ h1 G hG
    --> a : ℝ;  w✝ : V
    --> h : Temple B.κ (T.defect a) (‖(L a) (J T.ψ)‖ / (0.998 * B.κ)) T.τ w✝¹ (L a) A (ψ a) (J T.ψ) w✝
    --> h1 : 59e-8 + 90 * T.D ≤ 6e-7 + 90 * (‖(L a) (J T.ψ)‖ / (0.998 * B.κ));  G : ℝ
    --> hG : Responds (T.defect a) (L a) (ψ a) (A (ψ a) - ⟪ψ a, A (ψ a)⟫ • ψ a) ω G
    refine ⟨h.resp_le hG ω0 β0 (fall_mul ω0), h.response hG ω0 β0 (fall_mul ω0) ?_ ?_ ?_ hR.l (div_mul_cancel₀ _ (by positivity)).ge⟩ <;>
      simp only [S, J.norm_map, J.inner_map_map]
    --> ⊢ ‖R.x‖ ≤ 100 * fall ω ∧ |⟪R.x, T.ψ⟫| ≤ fall ω * (6e-7 + 90 * (‖(L a) (J T.ψ)‖ / (0.998 * B.κ)))
    exacts [hR.x.imp_right (le_trans' (by gcongr _ * ?_)), hR.x'.imp_right (le_trans' (by gcongr _ * ?_)), hR.ζ]
  refine ⟨.of_approx (zero_add (R.err ..) ▸ hC.add (M.err ω R)) (M.value ω R) ((H.and H').mono fun a ⟨h, G, y, h1, h2, h3⟩ =>
    ⟨y, h3, (abs_sub_le ..).trans (add_le_add h1 (h G h2).2)⟩), le_of_tendsto_of_tendsto (M.value ω R).abs ((M.err ω R).const_add _)
    ((H.and H').mono fun a ⟨h, G, _, _, h2, _⟩ => (congrArg _ (sub_sub_cancel ..)).ge.trans (abs_sub_le' (h G h2).1 (h G h2).2)), ?_⟩
  --> ⊢ ω = 0 → Below fine (fun p => |mag p.1 (B.circ p) T.h - T.m|) (13e-13 + R.err T.op (dev T.m) T.ψ ω B.κ T.τ / 55)
  rintro rfl
  --> ω0 : 0 ≤ 0;  hR : R.Bounded T.op T.ψ 0 100 (59e-8 + 90 * T.D) 7000 15 5e-13
  --> H' : ∀ᶠ (a : ℝ) in 𝓝[>] 0, ∃ G y, |y - G| ≤ C a ∧ Responds (T.defect a) (L a) (ψ a) (A (ψ a) - ⟪ψ a, A (ψ a)⟫ • ψ a) 0 G ∧ Tendsto (fun N => level a … 0) atTop (𝓝 y)
  --> β0 : 0 < fall 0
  --> H : ∀ᶠ (a : ℝ) in 𝓝[>] 0, ∀ (G : ℝ), Responds (T.defect a) (L a) (ψ a) (A (ψ a) - ⟪ψ a, A (ψ a)⟫ • ψ a) 0 G → |G| ≤ 47 * fall 0 ∧ |G - S.value (L a) A (J T.ψ) 0| ≤ S.err (L a) A (J T.ψ) 0 B.κ T.τ
  --> ⊢ Below fine (fun p => |mag p.1 (B.circ p) T.h - T.m|) (13e-13 + R.err T.op (dev T.m) T.ψ 0 B.κ T.τ / 55)
  refine (Below.of_limit (((((Limit.inner R.x (M.op T.ψ)).abs.const_mul 2.1).const_add 2.2e-13)).add ((M.err 0 R).div_const 55)) ?_).mono
    (.of_forall fun _ => le_rfl) (by linarith only [hR.t rfl])
  --> ⊢ ∀ᶠ (a : ℝ) in 𝓝[>] 0, ∃ y, Tendsto (fun N => |mag (a, N).1 (B.circ (a, N)) T.h - T.m|) atTop (𝓝 y) ∧ y ≤ 22e-14 + 2.1 * |⟪J R.x, (L a) (J T.ψ)⟫| + { x := J R.x, x' := J R.x', ζ := J R.ζ, l := R.l }.err (L a) A (J T.ψ) 0 B.κ T.τ / 55
  filter_upwards [M.temple hT, M.mag] with a ⟨_, _, h⟩ hm
  --> a : ℝ;  w✝ : V
  --> h : Temple B.κ (T.defect a) (‖(L a) (J T.ψ)‖ / (0.998 * B.κ)) T.τ w✝¹ (L a) A (ψ a) (J T.ψ) w✝
  --> hm : Tendsto (fun N => mag a (wrap (N + 1) (B.ker a)) T.h - T.m) atTop (𝓝 ⟪ψ a, A (ψ a)⟫)
  --> ⊢ ∃ y, Tendsto (fun N => |mag a (B.circ (a, N)) T.h - T.m|) atTop (𝓝 y) ∧ …
  refine ⟨_, hm.abs, (h.mean_fine (x := J R.x) (by simpa [fall_zero] using hR.x.1)).trans ?_⟩
  --> ⊢ 1.1 * T.τ + 2.1 * |⟪J R.x, (L a) (J T.ψ)⟫| + 210 * |⟪J T.ψ, (L a) (J T.ψ)⟫| + 8 * (‖(L a) (J T.ψ)‖ / (0.998 * B.κ)) ^ 2 + ‖A (J T.ψ) - (L a) (J R.x)‖ ^ 2 ≤ …
  grw [Resp.err, fall_zero, zero_pow two_ne_zero, add_zero, sqrt_sq κ0.le, ← div_le_div_of_nonneg_left (by positivity) κ0 B.κ_le,
    ← norm_nonneg (Resp.res' ..), ← norm_nonneg (Resp.dual ..), Resp.res, zero_smul, add_zero, show (1e-3 : ℝ) = 1 / 1000 by norm_num]
  --> ⊢ … ≤ … + (2.5 * ((‖A (J T.ψ) - (L a) ….x‖ ^ 2 + 0 ^ 2) / (1 / 1000)) + 4 * (‖(L a) (J T.ψ)‖ / (0.998 * B.κ) * 0) + 1 * (488 * (‖(L a) (J T.ψ)‖ / (0.998 * B.κ)) ^ 2 + 52 * T.τ + 69000 * |⟪J T.ψ, (L a) (J T.ψ)⟫| + 3e-14)) / 55
  dsimp only
  --> ⊢ … ≤ … + (2.5 * ((‖A (J T.ψ) - (L a) (J R.x)‖ ^ 2 + 0 ^ 2) / (1 / 1000)) + … + …) / 55
  linarith only [hT.τ, h.τ0, sq_nonneg ‖A (J T.ψ) - L a (J R.x)‖, abs_nonneg ⟪J T.ψ, L a (J T.ψ)⟫, pow_nonneg h.D0 2]

end Sound

end Trial

theorem sound_family {X : Type*} [TopologicalSpace X] [PreconnectedSpace X] {T : X → Trial B} (hm : Continuous fun x => (T x).m)
    (hy : Continuous fun x => (T x).y) (he : Continuous fun x => (T x).e) (ok : ∀ x, (T x).Ok) {x : X} (hx : (T x).Anchor) (y : X) : (T y).Sound := by
  let u (h) := B.c * (T h).m ^ 2 / 2 - (T h).e
  have key (x y) (h : |(T y).h - (T x).h| + |u y - u x| < B.κ / 2) (hx : (T x).Low) : (T y).Low := by
    filter_upwards [Trial.Sound.defect_le ⟨ok x, hx⟩, B.eventually_small] with a h1 ha
    --> a : ℝ;  h1 : (T x).defect a ≤ 2e-3 * B.κ;  ha : B.Small a  ⊢ (T y).defect a ≤ 0.91 * B.κ
    have := le_of_tendsto' ((ha.tendsto_pressure (T y).h).sub (ha.tendsto_pressure (T x).h)) fun _ => le_of_abs_le (abs_pressure_sub ha.pos ..)
    --> this : linePressure a (B.ker a) (T y).h - linePressure a (B.ker a) (T x).h ≤ |(T y).h - (T x).h|
    simp only [Trial.defect, add_sub_assoc] at h1 ⊢
    --> h1 : linePressure a (B.ker a) (T x).h + (B.c * (T x).m ^ 2 / 2 - (T x).e) ≤ 2e-3 * B.κ
    --> ⊢ linePressure a (B.ker a) (T y).h + (B.c * (T y).m ^ 2 / 2 - (T y).e) ≤ 0.91 * B.κ
    linarith only [this, h, h1, le_abs_self (u y - u x), B.κ_pos, show u x = _ - _ from rfl, show u y = _ - _ from rfl]
  have c : IsLocallyConstant fun h => (T h).Low := (IsLocallyConstant.iff_eventually_eq _).2 fun x =>
    (ContinuousAt.eventually_lt (by unfold Trial.h; fun_prop) continuousAt_const (by simpa using B.κ_pos)).mono fun y h =>
      propext (.symm ⟨key x y h, key y x (by rwa [abs_sub_comm, abs_sub_comm (u x)])⟩)
  obtain ⟨V, _, _, J, L, A, ψ, M⟩ := (T x).exists_limit (ok x).m (ok x).toMild
  --> V : Type;  w✝¹ : NormedAddCommGroup V;  w✝ : InnerProductSpace ℝ V;  J : Fock K →ₗᵢ[ℝ] V
  --> L : ℝ → V →ₗ[ℝ] V;  A : V →ₗ[ℝ] V;  ψ : ℝ → V;  M : (T x).Limit J L A ψ
  exact ⟨ok y, (c.apply_eq_of_preconnectedSpace x y).mp (M.low hx)⟩

-- Left out here: 13 repetitive declarations (ladder, ladder_apply, field_eq, …, sum_pderiv_le).
end
noncomputable section
open MvPolynomial RealInnerProductSpace Matrix
variable {K n : ℕ} {B : Modes K} {s t c a b m : ℝ} {u w : Fin K → ℝ} {p q : Pol K} {x y : Fock K}

theorem norm_ladder (hs : s ^ 2 = 1) (h : p ∈ restrictTotalDegree _ ℝ 42) : ‖ladder s u p‖ ^ 2 ≤ 170 * u ⬝ᵥ u * ‖p‖ ^ 2 := by
  obtain ⟨a, b, e, hb⟩ : ∃ a b, (∀ s, ladder s u p = a + s • b) ∧ ‖b‖ ^ 2 ≤ u ⬝ᵥ u * (42 * ‖p‖ ^ 2) := by
    refine ⟨ladder 0 u p, ∑ k, u k • pderiv k p, fun s => by simp [ladder_apply, Finset.sum_add_distrib, Finset.smul_sum, smul_comm s], ?_⟩
    --> ⊢ ‖∑ k, u k • (pderiv k) p‖ ^ 2 ≤ u ⬝ᵥ u * (42 * ‖p‖ ^ 2)
    grw [norm_sum_le_of_le _ fun k _ => norm_smul_le .., Finset.sum_mul_sq_le_sq_mul_sq, sum_pderiv_le h]
    --> ⊢ (∑ i, ‖u i‖ ^ 2) * (↑42 * ‖p‖ ^ 2) ≤ u ⬝ᵥ u * (42 * ‖p‖ ^ 2)
    simp [dotProduct, sq]
  have h1 := inner_ladders u u p
  --> h1 : ⟪((ladder (-1)) u) p, ((ladder 1) u) p⟫ = u ⬝ᵥ u * ‖p‖ ^ 2
  have h2 := parallelogram_law_with_norm ℝ a (s • b)
  --> h2 : ‖a + s • b‖ ^ 2 + ‖a - s • b‖ ^ 2 = 2 * (‖a‖ ^ 2 + ‖s • b‖ ^ 2)
  simp only [e, inner_add_left, inner_add_right, real_inner_smul_left, one_smul, real_inner_self_eq_norm_sq, norm_smul, mul_pow, Real.norm_eq_abs, sq_abs,
    hs] at h1 h2 ⊢
  --> h1 : ‖a‖ ^ 2 + -1 * ⟪b, a⟫ + (⟪a, b⟫ + -1 * ‖b‖ ^ 2) = u ⬝ᵥ u * ‖p‖ ^ 2
  --> h2 : ‖a + s • b‖ ^ 2 + ‖a - s • b‖ ^ 2 = 2 * (‖a‖ ^ 2 + 1 * ‖b‖ ^ 2)
  --> ⊢ ‖a + s • b‖ ^ 2 ≤ 170 * u ⬝ᵥ u * ‖p‖ ^ 2
  linarith only [h1, h2, hb, real_inner_comm a b, sq_nonneg ‖a - s • b‖]

-- Left out here: 14 repetitive declarations (lad, lad_apply, inner_lad, …, quanta_op).

theorem norm_lad (hs : s ^ 2 = 1) (c0 : 0 ≤ c) (hu : 170 * u ⬝ᵥ u ≤ c ^ 2) ⦃x a⦄ (h : x ∈ quanta 42) (ha : ‖x‖ ≤ a) : ‖lad s u x‖ ≤ c * a := by
  grw [← ha]
  --> ⊢ ‖(lad s u) x‖ ≤ c * ‖x‖
  refine le_of_sq_le_sq ?_ (by positivity)
  --> ⊢ ‖(lad s u) x‖ ^ 2 ≤ (c * ‖x‖) ^ 2
  grw [mul_pow, ← hu, PiLp.norm_sq_eq_of_L2, PiLp.norm_sq_eq_of_L2, Finset.mul_sum]
  --> ⊢ ∑ i, ‖((lad s u) x).ofLp i‖ ^ 2 ≤ ∑ i, 170 * u ⬝ᵥ u * ‖x.ofLp i‖ ^ 2
  exact Finset.sum_le_sum fun σ _ => norm_ladder hs (h σ)

end

end QSK.Boson
end

section -- Boson.Dyson
/-! The slow part of the response is a displacement of the modes, which is known exactly. Only the rest needs trial vectors. -/

namespace QSK.Boson

noncomputable section

open RealInnerProductSpace Matrix Real

variable {K : ℕ} {B : Modes K} {γ ω a b t : ℝ} {R : Resp (Fock K)}

namespace Modes.Mild

variable (hB : B.Mild) (ω0 : 0 ≤ ω)
include hB ω0

theorem hat_le : 0 ≤ B.hat ω ∧ B.hat ω ≤ 0.86 ∧ B.hat ω ≤ 1.08 * fall ω := by
  obtain ⟨h0, h1, h2⟩ : ∑ _ : Fin K, 0 ≤ B.hat ω ∧ B.hat ω ≤ B.c ∧ ω * B.hat ω ≤ B.g ⬝ᵥ B.g := by
    simp only [hat, c_eq_sum, dotProduct, Finset.mul_sum]
    --> ⊢ ∑ x, 0 ≤ ∑ i, 2 * (B.g i ^ 2 * (B.ω i / (B.ω i ^ 2 + ω ^ 2))) ∧ ∑ i, 2 * (B.g i ^ 2 * (B.ω i / (B.ω i ^ 2 + ω ^ 2))) ≤ ∑ i, 2 * (B.g i ^ 2 / B.ω i) ∧ ∑ i, ω * (2 * (B.g i ^ 2 * (B.ω i / (B.ω i ^ 2 + ω ^ 2)))) ≤ ∑ i, B.g i * B.g i
    and_intros <;> refine Finset.sum_le_sum fun k _ => ?_ <;> have := B.ω_pos k <;> field_simp
    --> k : Fin K;  x✝ : k ∈ Finset.univ;  this : 0 < B.ω k
    --> ⊢ 0 * (B.ω k ^ 2 + ω ^ 2) ≤ 2 * B.g k ^ 2 * B.ω k
    exacts [by rw [zero_mul]; positivity, by linarith [sq_nonneg (B.g k * ω)], by linarith [sq_nonneg (B.g k * (ω - B.ω k))]]
  --> h0 : ∑ x, 0 ≤ B.hat ω;  h1 : B.hat ω ≤ B.c;  h2 : ω * B.hat ω ≤ B.g ⬝ᵥ B.g
  grw [← B.O_dot, B.O_g, hB.v] at h2
  --> h2 : ω * B.hat ω ≤ 0.66
  have := fall_pos ω0
  --> this : 0 < fall ω
  exact ⟨by simpa using h0, h1.trans hB.c, by linear_combination fall ω * (h1 + hB.c + h2 / 3) - B.hat ω / 3 * fall_mul ω0⟩

theorem displace (hγ : |γ| ≤ 0.7) : ∃ φ φ' u : Fin K → ℝ,
    (of B.Ω *ᵥ φ = γ • B.v + ω • φ' ∧ of B.Ω *ᵥ φ' = (0 : ℝ) • B.v + -ω • φ ∧ of B.Ω *ᵥ u = (0 : ℝ) • B.v + B.κ • φ' ∧
      B.v ⬝ᵥ φ = γ / 2 * B.hat ω ∧ B.v ⬝ᵥ u = B.κ * B.d ⬝ᵥ φ') ∧ [φ, φ', u].Forall fun w => 170 * w ⬝ᵥ w ≤ (16.5 * fall ω) ^ 2 := by
  let w (f : Fin K → ℝ) := B.O *ᵥ fun k => γ * B.g k * f k / (B.ω k ^ 2 + ω ^ 2)
  have H {f} (h : ∀ k, f k ^ 2 ≤ B.ω k ^ 2 + ω ^ 2) : 170 * w f ⬝ᵥ w f ≤ (16.5 * fall ω) ^ 2 := by
    trans fall ω ^ 2 * (100 * B.d ⬝ᵥ B.d + 56 * B.v ⬝ᵥ B.v)
    swap
    --> ⊢ fall ω ^ 2 * (100 * B.d ⬝ᵥ B.d + 56 * B.v ⬝ᵥ B.v) ≤ (16.5 * fall ω) ^ 2
    · grw [hB.d, hB.v]; /-> ⊢ fall ω ^ 2 * (100 * 2.2 + 56 * 0.66) ≤ (16.5 * fall ω) ^ 2 -/ linarith [sq_nonneg (fall ω)]
    --> ⊢ 170 * w f ⬝ᵥ w f ≤ fall ω ^ 2 * (100 * B.d ⬝ᵥ B.d + 56 * B.v ⬝ᵥ B.v)
    simp only [w, ← B.O_δ, ← B.O_g, O_dot]
    --> ⊢ (170 * (fun k => γ * B.g k * f k / (B.ω k ^ 2 + ω ^ 2)) ⬝ᵥ fun k => γ * B.g k * f k / (B.ω k ^ 2 + ω ^ 2)) ≤ fall ω ^ 2 * (100 * B.δ ⬝ᵥ B.δ + 56 * B.g ⬝ᵥ B.g)
    simp only [dotProduct, Finset.mul_sum, ← Finset.sum_add_distrib, ← sq]
    --> ⊢ ∑ i, 170 * (γ * B.g i * f i / (B.ω i ^ 2 + ω ^ 2)) ^ 2 ≤ ∑ i, fall ω ^ 2 * (100 * B.δ i ^ 2 + 56 * B.g i ^ 2)
    refine Finset.sum_le_sum fun k _ => ?_
    --> k : Fin K;  x✝ : k ∈ Finset.univ
    --> ⊢ 170 * (γ * B.g k * f k / (B.ω k ^ 2 + ω ^ 2)) ^ 2 ≤ fall ω ^ 2 * (100 * B.δ k ^ 2 + 56 * B.g k ^ 2)
    have := B.ω_pos k
    --> this : 0 < B.ω k
    grw [div_pow, mul_pow, mul_pow, h, sq_le_of_abs hγ, ← B.ω_δ, Pi.mul_apply, fall]
    --> ⊢ 170 * (0.7 ^ 2 * (B.ω k * B.δ k) ^ 2 * (B.ω k ^ 2 + ω ^ 2) / (B.ω k ^ 2 + ω ^ 2) ^ 2) ≤ (3 / (3 + ω)) ^ 2 * (100 * B.δ k ^ 2 + 56 * (B.ω k * B.δ k) ^ 2)
    field_simp
    --> ⊢ 170 * 0.7 ^ 2 * B.ω k ^ 2 * B.δ k ^ 2 * (3 + ω) ^ 2 ≤ B.δ k ^ 2 * (B.ω k ^ 2 + ω ^ 2) * 3 ^ 2 * (100 + B.ω k ^ 2 * 56)
    linarith [show 0 ≤ B.δ k ^ 2 * (B.ω k ^ 2 * ((3 - 5 * ω) ^ 2 * 16.66 + 0.36 + 4.2 * ω ^ 2 + 504 * B.ω k ^ 2) + 900 * ω ^ 2) by positivity]
  refine ⟨w B.ω, w fun _ => -ω, w fun k => -ω * (B.κ / B.ω k), ?_, H fun k => by simp [sq_nonneg], H fun k => by simp [sq_nonneg], H fun k => ?_⟩
  --> ⊢ (of B.Ω *ᵥ w B.ω = γ • B.v + ω • w fun x => -ω) ∧ (of B.Ω *ᵥ w fun x => -ω) = 0 • B.v + -ω • w B.ω ∧ ((of B.Ω *ᵥ w fun k => -ω * (B.κ / B.ω k)) = 0 • B.v + B.κ • w fun x => -ω) ∧ B.v ⬝ᵥ w B.ω = γ / 2 * B.hat ω ∧ (B.v ⬝ᵥ w fun k => -ω * (B.κ / B.ω k)) = B.κ * B.d ⬝ᵥ w fun x => -ω
  · simp only [w, ← B.O_δ, ← B.O_g, Ω_O, O_dot, ← mulVec_smul, ← mulVec_add]
    simp only [dotProduct, hat, Finset.mul_sum]
    and_intros <;> congr 1 <;> funext k <;> have := B.ω_pos k <;> simp -failIfUnchanged only [δ, Pi.mul_apply, Pi.div_apply, Pi.add_apply,
      Pi.smul_apply, smul_eq_mul] <;> field
  --> k : Fin K  ⊢ (-ω * (B.κ / B.ω k)) ^ 2 ≤ B.ω k ^ 2 + ω ^ 2
  · have := B.κ_pos
    --> this : 0 < B.κ
    have := B.ω_pos k
    --> this : 0 < B.ω k
    grw [mul_pow, div_le_one_of_le₀ (by linarith [B.le_ω k]) this.le]
    --> ⊢ (-ω) ^ 2 * 1 ^ 2 ≤ B.ω k ^ 2 + ω ^ 2
    simp [sq_nonneg]

end Modes.Mild

theorem err_le {V : Type*} [NormedAddCommGroup V] [NormedSpace ℝ V] {x x' z ρ ρ' d : V} {β κ ν D τ e : ℝ} (β0 : 0 < β) (β1 : β ≤ 1) (κ0 : 0 < κ)
    (κ1 : κ ≤ 1.1e-5) (ν0 : κ ≤ ν) (D0 : 0 ≤ D) (τ0 : 0 ≤ τ) (ht : |t| ≤ 2.52) (hx : ‖x‖ ≤ ‖ρ‖ + 16.5 * β * (D * (0.998 * κ)))
    (hx' : ‖x'‖ ≤ ‖ρ'‖ + 16.5 * β * (D * (0.998 * κ))) (hz : letI r := 16.5 * β * (16.5 * β * (D * (0.998 * κ)))
      ‖z‖ ≤ ‖d‖ + 16.5 * β * ‖ρ‖ + 16.5 * β * ‖ρ'‖ + 2⁻¹ * (r + r)) :
    1.002 * (2.5 * ((‖t • x‖ ^ 2 + ‖t • x'‖ ^ 2) / ν) + 4 * (D * ‖t • t • z‖) + β * (488 * D ^ 2 + 52 * τ + 69000 * |e| + 3e-14)) ≤
      t ^ 2 * (2.6 / ν * (‖ρ‖ ^ 2 + ‖ρ'‖ ^ 2) + 4.01 * (D * (‖d‖ + 16.5 * β * (‖ρ‖ + ‖ρ'‖)))) + β * (500 * D ^ 2 + 53 * τ + 70000 * |e| + 1.4e-13 - 1e-13) := by
  have := κ0.trans_le ν0
  --> this : 0 < ν
  have key (ρ : ℝ) : (ρ + 16.5 * β * (D * (0.998 * κ))) ^ 2 / ν ≤ 1.03 * (ρ ^ 2 / ν) + 9600 * κ * (β * D) ^ 2 := by
    field_simp
    --> ⊢ (ρ + 16.5 * β * D * 0.998 * κ) ^ 2 ≤ ρ ^ 2 * 1.03 + β ^ 2 * D ^ 2 * κ * ν * 9600
    grw [← ν0]
    --> ⊢ (ρ + 16.5 * β * D * 0.998 * κ) ^ 2 ≤ ρ ^ 2 * 1.03 + β ^ 2 * D ^ 2 * κ * κ * 9600
    linarith only [sq_nonneg (ρ - 548.9 * β * D * κ), sq_nonneg (β * D * κ)]
  simp only [norm_smul t, mul_pow _ ‖_‖, add_div, mul_div_assoc, ← mul_assoc ‖t‖, ← sq]
  --> ⊢ 1.002 * (2.5 * (‖t‖ ^ 2 * (‖x‖ ^ 2 / ν) + ‖t‖ ^ 2 * (‖x'‖ ^ 2 / ν)) + 4 * (D * (‖t‖ ^ 2 * ‖z‖)) + …) ≤ …
  grw [hx, hx', hz, key, key, norm_eq_abs, sq_abs]
  --> ⊢ 1.002 * (2.5 * (t ^ 2 * (1.03 * (‖ρ‖ ^ 2 / ν) + 9600 * κ * (β * D) ^ 2) + t ^ 2 * (1.03 * (‖ρ'‖ ^ 2 / ν) + 9600 * κ * (β * D) ^ 2)) + 4 * (D * (t ^ 2 * (‖d‖ + 16.5 * β * ‖ρ‖ + 16.5 * β * ‖ρ'‖ + 2⁻¹ * (16.5 * β * (16.5 * β * (D * (0.998 * κ))) + 16.5 * β * (16.5 * β * (D * (0.998 * κ))))))) + …) ≤ …
  have h1 : t ^ 2 * β * κ ≤ 7e-5 := by grw [sq_le_of_abs ht, β1, κ1]; /-> ⊢ 2.52 ^ 2 * 1 * 11e-6 ≤ 7e-5 -/ norm_num
  linear_combination (norm := (rw [← neg_nonneg]; ring_nf; positivity)) 50000 * β * D ^ 2 * h1

namespace Trial

variable (T : Trial B)

/-- The source `A'`. -/
def src (γ : ℝ) : Fock K →ₗ[ℝ] Fock K := dev T.m - γ • lad 1 B.v

theorem src_apply (x) : T.src γ x = dev T.m x - γ • lad 1 B.v x := rfl

theorem quanta_src {x n} (h : x ∈ quanta n) : T.src γ x ∈ quanta (n + 1) :=
  sub_mem (quanta_dev (quanta_succ h)) (Submodule.smul_mem _ _ (quanta_lad h))

theorem virial {u w} (h : of B.Ω *ᵥ u = a • B.v + b • w) :
    ⟪lad (-1) u T.ψ, T.op T.ψ⟫ = a / 2 * ⟪T.ψ, lad 1 B.v T.ψ⟫ + b / 2 * ⟪T.ψ, lad 1 w T.ψ⟫ - B.v ⬝ᵥ u * ⟪T.ψ, dev T.m T.ψ⟫ := by
  have := T.op_symm T.ψ (lad (-1) u T.ψ)
  --> this : ⟪T.op T.ψ, (lad (-1) u) T.ψ⟫ = ⟪T.ψ, T.op ((lad (-1) u) T.ψ)⟫
  simp only [T.op_lad h, inner_add_right, inner_sub_right, inner_smul_right, neg_neg, real_inner_comm _ (T.op _)] at this
  --> this : ⟪(lad (-1) u) T.ψ, T.op T.ψ⟫ = ⟪T.ψ, (lad (-1) u) (T.op T.ψ)⟫ + a * ⟪T.ψ, (lad 1 B.v) T.ψ⟫ + b * ⟪T.ψ, (lad 1 w) T.ψ⟫ - (1 - -1) * B.v ⬝ᵥ u * ⟪T.ψ, (dev T.m) T.ψ⟫
  linear_combination (this + inner_lad neg_one_sq u (T.op T.ψ) T.ψ) / 2

def dress (R : Resp (Fock K)) (P Q : Fock K →ₗ[ℝ] Fock K) (t k : ℝ) : Resp (Fock K) :=
  ⟨t • (R.x + P T.ψ), t • (R.x' + Q T.ψ), t • t • (R.ζ + P R.x + Q R.x' + (2⁻¹ : ℝ) • (P (P T.ψ) + Q (Q T.ψ))), t * (t * (R.l - 2⁻¹ * k))⟩

theorem dress_eq {φ φ' P Q S} (e : of B.Ω *ᵥ φ = γ • B.v + ω • φ') (e' : of B.Ω *ᵥ φ' = (0 : ℝ) • B.v + -ω • φ) (hv : B.v ⬝ᵥ φ = γ / 2 * a)
    (ht : t * (1 - γ * a) = 1) (hP : lad (-1) φ = P) (hQ : lad 1 φ' = Q) (hS : T.dress R P Q t (γ * γ * a) = S) :
    S.res T.op (dev T.m) T.ψ ω = t • (R.res T.op (T.src γ) T.ψ ω - P (T.op T.ψ)) ∧ S.res' T.op ω = t • (R.res' T.op ω + Q (T.op T.ψ)) ∧
    S.dual T.op (dev T.m) T.ψ = t • t • (R.dual T.op (T.src γ) T.ψ + P (R.res T.op (T.src γ) T.ψ ω) - Q (R.res' T.op ω) -
      (2⁻¹ : ℝ) • (P (P (T.op T.ψ)) + Q (Q (T.op T.ψ)))) ∧
    S.value T.op (dev T.m) T.ψ ω = t ^ 2 * (R.value T.op (T.src γ) T.ψ ω - γ ^ 2 * a * ‖T.ψ‖ ^ 2) := by
  subst hP hQ hS
  rw [← one_smul ℝ (dev T.m), ← congrArg (· • dev (E := Pol K) T.m) ht]
  simp only [Resp.res, Resp.res', Resp.dual, Resp.value, dress, src_apply, map_add, map_sub, map_smul, T.op_lad e, T.op_lad e', neg_neg,
    lad_comm 1 (-1), lad_dev, hv, LinearMap.smul_apply]
  and_intros
  --> ⊢ (t * (1 - γ * a)) • (dev T.m) T.ψ - t • (T.op R.x + ((lad (-1) φ) (T.op T.ψ) + γ • (lad 1 B.v) T.ψ + ω • (lad 1 φ') T.ψ - ((1 - -1) * (γ / 2 * a)) • (dev T.m) T.ψ)) + ω • t • (R.x' + (lad 1 φ') T.ψ) = t • ((dev T.m) T.ψ - γ • (lad 1 B.v) T.ψ - T.op R.x + ω • R.x' - (lad (-1) φ) (T.op T.ψ))
  iterate 3 module
  simp only [inner_add_left, inner_add_right, inner_sub_left, inner_sub_right, real_inner_smul_left, real_inner_smul_right]
  simp only [← T.op_symm _ R.x, ← T.op_symm _ R.x', T.op_lad e, T.op_lad e', neg_neg, inner_lad neg_one_sq _ (T.op _), inner_lad (one_pow 2) _ (T.op _),
    inner_lad_dev, inner_lads (u := B.v), hv, inner_add_left, inner_sub_left, real_inner_smul_left]
  simp only [real_inner_comm]
  ring

structure Primed (R : Resp (Fock K)) (γ ω : ℝ) : Prop extends T.Ok, R.Bounded T.op T.ψ ω 20 1.5e-7 20 2 1e-13 where
  γ0 : 0 ≤ γ
  γ1 : γ ≤ 0.7
  ω0 : 0 ≤ ω
  bias : |⟪T.ψ, lad 1 B.v T.ψ⟫| ≤ 1e-13
  mem : T.ψ ∈ quanta 40 ∧ R.x ∈ quanta 40 ∧ R.x' ∈ quanta 40

def main (R : Resp (Fock K)) (γ ω : ℝ) : ℝ :=
  2.6 / √(B.κ ^ 2 + ω ^ 2) * (‖R.res T.op (T.src γ) T.ψ ω‖ ^ 2 + ‖R.res' T.op ω‖ ^ 2) +
    4.01 * (T.D * (‖R.dual T.op (T.src γ) T.ψ‖ + 16.5 * fall ω * (‖R.res T.op (T.src γ) T.ψ ω‖ + ‖R.res' T.op ω‖)))

def base : ℝ := 500 * T.D ^ 2 + 53 * T.τ + 70000 * |⟪T.ψ, T.op T.ψ⟫| + 1.4e-13

variable {T}

theorem Ok.norm_le (hT : T.Ok) : ‖T.ψ‖ ≤ 1.001 :=
  le_of_sq_le_sq (by linarith only [le_of_abs_le (le_of_add_le_of_nonneg_left hT.τ (abs_nonneg _))]) (by positivity)

theorem Ok.norm_src (hT : T.Ok) (hγ : |γ| ≤ 0.7) {x} (h : x ∈ quanta 40) : ‖T.src γ x‖ ≤ 10 * ‖x‖ :=
  (norm_sub_le_of_le (norm_dev hT.m le_rfl) (norm_smul_le' hγ (norm_lad (c := 11) (one_pow 2) (by positivity) (by linarith [hT.v])
    (quanta_succ (quanta_succ h)) le_rfl))).trans (by linarith [norm_nonneg x])

theorem Primed.dress (H : T.Primed R γ ω) : ∃ (t : ℝ) (S : Resp (Fock K)), t * (1 - γ * B.hat ω) = 1 ∧ |t| ≤ 2.52 ∧
    S.value T.op (dev T.m) T.ψ ω = t ^ 2 * (R.value T.op (T.src γ) T.ψ ω - γ ^ 2 * B.hat ω * ‖T.ψ‖ ^ 2) ∧
    S.Bounded T.op T.ψ ω 100 (5.9e-7 + 90 * T.D) 7000 15 5e-13 ∧
    1.002 * S.err T.op (dev T.m) T.ψ ω B.κ T.τ ≤ t ^ 2 * T.main R γ ω + fall ω * (T.base - 1e-13) := by
  have hγ := (abs_of_nonneg H.γ0).trans_le H.γ1
  --> hγ : |γ| ≤ 0.7
  have β0 := fall_pos H.ω0
  --> β0 : 0 < fall ω
  have β1 := fall_le_one H.ω0
  --> β1 : fall ω ≤ 1
  have κ0 := B.κ_pos
  --> κ0 : 0 < B.κ
  obtain ⟨φ, φ', u, ⟨e, e', eu, hv, hu⟩, p, q, pu⟩ := H.displace H.ω0 hγ
  --> φ φ' u : Fin K → ℝ;  e : of B.Ω *ᵥ φ = γ • B.v + ω • φ';  e' : of B.Ω *ᵥ φ' = 0 • B.v + -ω • φ
  --> eu : of B.Ω *ᵥ u = 0 • B.v + B.κ • φ';  hv : B.v ⬝ᵥ φ = γ / 2 * B.hat ω
  --> hu : B.v ⬝ᵥ u = B.κ * B.d ⬝ᵥ φ';  p : 170 * φ ⬝ᵥ φ ≤ (16.5 * fall ω) ^ 2
  --> q : 170 * φ' ⬝ᵥ φ' ≤ (16.5 * fall ω) ^ 2
  --> pu : List.Forall (fun w => 170 * w ⬝ᵥ w ≤ (16.5 * fall ω) ^ 2) [u]
  obtain ⟨d0, d1, d2⟩ := H.hat_le H.ω0
  --> d0 : 0 ≤ B.hat ω;  d1 : B.hat ω ≤ 0.86;  d2 : B.hat ω ≤ 1.08 * fall ω
  have θ0 : 0.398 ≤ 1 - γ * B.hat ω := by grw [H.γ1, d1]; /-> ⊢ 0.398 ≤ 1 - 0.7 * 0.86 -/ norm_num
  have θ1 := θ0.trans_lt' (show 0 < _ by positivity)
  --> θ1 : 0 < 1 - γ * B.hat ω
  have ht : |(1 - γ * B.hat ω)⁻¹| ≤ 2.52 := by grw [abs_inv, abs_of_pos θ1, ← θ0]; /-> ⊢ 0.398⁻¹ ≤ 2.52 -/ norm_num
  obtain ⟨e1, e2, e3, e4⟩ := T.dress_eq (R := R) e e' hv (inv_mul_cancel₀ θ1.ne') rfl rfl rfl
  --> e1 : (T.dress R (lad (-1) φ) (lad 1 φ') (1 - γ * B.hat ω)⁻¹ (γ * γ * B.hat ω)).res T.op (dev T.m) T.ψ ω = (1 - γ * B.hat ω)⁻¹ • (R.res T.op (T.src γ) T.ψ ω - (lad (-1) φ) (T.op T.ψ))
  --> e2 : (T.dress R (lad (-1) φ) (lad 1 φ') (1 - γ * B.hat ω)⁻¹ (γ * γ * B.hat ω)).res' T.op ω = (1 - γ * B.hat ω)⁻¹ • (R.res' T.op ω + (lad 1 φ') (T.op T.ψ))
  --> e3 : (T.dress R (lad (-1) φ) (lad 1 φ') (1 - γ * B.hat ω)⁻¹ (γ * γ * B.hat ω)).dual T.op (dev T.m) T.ψ = (1 - γ * B.hat ω)⁻¹ • (1 - γ * B.hat ω)⁻¹ • (R.dual T.op (T.src γ) T.ψ + (lad (-1) φ) (R.res T.op (T.src γ) T.ψ ω) - (lad 1 φ') (R.res' T.op ω) - 2⁻¹ • ((lad (-1) φ) ((lad (-1) φ) (T.op T.ψ)) + (lad 1 φ') ((lad 1 φ') (T.op T.ψ))))
  --> e4 : (T.dress R (lad (-1) φ) (lad 1 φ') (1 - γ * B.hat ω)⁻¹ (γ * γ * B.hat ω)).value T.op (dev T.m) T.ψ ω = (1 - γ * B.hat ω)⁻¹ ^ 2 * (R.value T.op (T.src γ) T.ψ ω - γ ^ 2 * B.hat ω * ‖T.ψ‖ ^ 2)
  refine ⟨_, _, inv_mul_cancel₀ θ1.ne', ht, e4, ?_⟩
  --> ⊢ (T.dress R (lad (-1) φ) (lad 1 φ') (1 - γ * B.hat ω)⁻¹ (γ * γ * B.hat ω)).Bounded T.op T.ψ ω 100 (59e-8 + 90 * T.D) 7000 15 5e-13 ∧ 1.002 * (T.dress R (lad (-1) φ) (lad 1 φ') (1 - γ * B.hat ω)⁻¹ (γ * γ * B.hat ω)).err T.op (dev T.m) T.ψ ω B.κ T.τ ≤ (1 - γ * B.hat ω)⁻¹ ^ 2 * T.main R γ ω + fall ω * (T.base - 1e-13)
  rw [Resp.err, e1, e2, e3, ← Trial.D]
  clear e1 e2 e3 e4
  generalize (1 - γ * B.hat ω)⁻¹ = t at *
  --> t : ℝ;  ht : |t| ≤ 2.52  ⊢ (long)
  have P := norm_lad neg_one_sq (by positivity) p
  --> P : ∀ ⦃x : Fock K⦄ ⦃a : ℝ⦄, x ∈ quanta 42 → ‖x‖ ≤ a → ‖(lad (-1) φ) x‖ ≤ 16.5 * fall ω * a  ⊢ (long)
  have Q := norm_lad (one_pow 2) (by positivity) q
  --> Q : ∀ ⦃x : Fock K⦄ ⦃a : ℝ⦄, x ∈ quanta 42 → ‖x‖ ≤ a → ‖(lad 1 φ') x‖ ≤ 16.5 * fall ω * a  ⊢ (long)
  have m0 := H.mem.1
  --> m0 : T.ψ ∈ quanta 40  ⊢ (long)
  have up {x : Fock K} (h : x ∈ quanta 40) := quanta_succ (quanta_succ h)
  --> up : ∀ {x : Fock K}, x ∈ quanta 40 → x ∈ quanta (40 + 1 + 1)  ⊢ (long)
  have P1 := P (up m0) H.norm_le
  --> P1 : ‖(lad (-1) φ) T.ψ‖ ≤ 16.5 * fall ω * 1.001  ⊢ (long)
  have Q1 := Q (up m0) H.norm_le
  --> Q1 : ‖(lad 1 φ') T.ψ‖ ≤ 16.5 * fall ω * 1.001  ⊢ (long)
  have half := (abs_of_pos (inv_pos.2 (two_pos (α := ℝ)))).le
  --> half : |2⁻¹| ≤ 2⁻¹  ⊢ (long)
  have hA := le_of_add_le_of_nonneg_right H.τ (abs_nonneg _)
  --> hA : |⟪T.ψ, (dev T.m) T.ψ⟫| ≤ 2e-13  ⊢ (long)
  have hr : ‖T.op T.ψ‖ = T.D * _ := (div_mul_cancel₀ _ (by positivity)).symm
  --> hr : ‖T.op T.ψ‖ = T.D * (0.998 * B.κ)  ⊢ (long)
  have D0 : 0 ≤ T.D := by unfold Trial.D; /-> ⊢ 0 ≤ ‖T.op T.ψ‖ / (0.998 * B.κ) -/ positivity
  replace d2 := (abs_of_nonneg d0).trans_le d2
  --> d2 : |B.hat ω| ≤ 1.08 * fall ω  ⊢ (long)
  refine ⟨⟨⟨(norm_smul_le' ht (norm_add_le_of_le H.x.1 P1)).trans (by linarith only [β0]), ?_⟩,
    ⟨(norm_smul_le' ht (norm_add_le_of_le H.x'.1 Q1)).trans (by linarith only [β0]), ?_⟩,
    (norm_smul_le' ht (norm_smul_le' ht (norm_add_le_of_le (norm_add_le_of_le (norm_add_le_of_le H.ζ (P (up H.mem.2.1) H.x.1)) (Q (up H.mem.2.2) H.x'.1))
      (norm_smul_le' half (norm_add_le_of_le (P (quanta_succ (quanta_lad m0)) P1) (Q (quanta_succ (quanta_lad m0)) Q1)))))).trans
      (by linarith only [β0, mul_le_of_le_one_left β0.le β1]),
    (abs_mul_le ht (abs_mul_le ht (abs_sub_le' H.l (abs_mul_le half (abs_mul_le (abs_mul_le hγ hγ) d2))))).trans (by linarith only [β0]), fun h => ?_⟩, ?_⟩
  --> ⊢ |⟪(T.dress R (lad (-1) φ) (lad 1 φ') t (γ * γ * B.hat ω)).x, T.ψ⟫| ≤ fall ω * (59e-8 + 90 * T.D)
  any_goals rw [Trial.dress, real_inner_smul_left, inner_add_left]
  --> ⊢ |t * (⟪R.x, T.ψ⟫ + ⟪(lad (-1) φ) T.ψ, T.ψ⟫)| ≤ fall ω * (59e-8 + 90 * T.D)
  · exact (abs_mul_le ht (abs_add_le' H.x.2 (abs_nonpos_iff.2 inner_lad_self))).trans (by linarith only [β0, mul_nonneg β0.le D0])
  --> ⊢ |t * (⟪R.x', T.ψ⟫ + ⟪(lad 1 φ') T.ψ, T.ψ⟫)| ≤ fall ω * (59e-8 + 90 * T.D)
  · have h1 : |B.d ⬝ᵥ φ'| ≤ 2 * fall ω := abs_le_of_sq_le_sq ((Finset.sum_mul_sq_le_sq_mul_sq ..).trans
      ((mul_le_mul_of_nonneg_right (by simp only [sq]; exact H.d) (by positivity)).trans
      (by simp only [dotProduct, ← sq] at q; linarith only [q, sq_nonneg (fall ω)]))) (by positivity)
    have h2 := abs_add_le' (abs_inner_le (norm_lad neg_one_sq (by positivity) pu (up m0) H.norm_le) hr.le) (abs_mul_le (abs_mul_le (abs_of_pos κ0).le h1) hA)
    --> h2 : |⟪(lad (-1) u) T.ψ, T.op T.ψ⟫ + B.κ * B.d ⬝ᵥ φ' * ⟪T.ψ, (dev T.m) T.ψ⟫| ≤ 16.5 * fall ω * 1.001 * (T.D * (0.998 * B.κ)) + B.κ * (2 * fall ω) * 2e-13
    rw [T.virial eu, hu, sub_add_cancel, zero_div, zero_mul, zero_add, abs_mul, abs_of_pos (half_pos κ0), real_inner_comm] at h2
    --> h2 : B.κ / 2 * |⟪(lad 1 φ') T.ψ, T.ψ⟫| ≤ 16.5 * fall ω * 1.001 * (T.D * (0.998 * B.κ)) + B.κ * (2 * fall ω) * 2e-13
    refine (abs_mul_le ht (abs_add_le' H.x'.2 le_rfl)).trans (le_of_mul_le_mul_left ?_ κ0)
    --> ⊢ B.κ * (2.52 * (fall ω * 15e-8 + |⟪(lad 1 φ') T.ψ, T.ψ⟫|)) ≤ B.κ * (fall ω * (59e-8 + 90 * T.D))
    linarith only [h2, mul_pos κ0 β0, mul_nonneg (mul_pos κ0 β0).le D0]
  --> h : ω = 0  ⊢ |t * (⟪R.x, T.op T.ψ⟫ + ⟪(lad (-1) φ) T.ψ, T.op T.ψ⟫)| ≤ 5e-13
  · rw [T.virial e, hv]
    --> ⊢ |t * (⟪R.x, T.op T.ψ⟫ + (γ / 2 * ⟪T.ψ, (lad 1 B.v) T.ψ⟫ + ω / 2 * ⟪T.ψ, (lad 1 φ') T.ψ⟫ - γ / 2 * B.hat ω * ⟪T.ψ, (dev T.m) T.ψ⟫))| ≤ 5e-13
    refine le_of_eq_of_le (congrArg _ (by rw [h]; ring)) ((abs_mul_le ht (abs_add_le' (H.t h) (abs_mul_le (abs_mul_le half hγ)
      (abs_sub_le' H.bias (abs_mul_le ((abs_of_nonneg d0).trans_le d1) hA))))).trans (by norm_num))
  have m1 := T.quanta_op m0
  --> m1 : T.op T.ψ ∈ quanta (40 + 1)  ⊢ (long)
  have m2 := quanta_succ m1
  --> m2 : T.op T.ψ ∈ quanta (40 + 1 + 1)  ⊢ (long)
  have m3 : R.res T.op (T.src γ) T.ψ ω ∈ quanta 41 := add_mem (sub_mem (T.quanta_src m0) (T.quanta_op H.mem.2.1)) (Submodule.smul_mem _ _ (quanta_succ H.mem.2.2))
  have m4 : R.res' T.op ω ∈ quanta 41 := add_mem (T.quanta_op H.mem.2.2) (Submodule.smul_mem _ _ (quanta_succ H.mem.2.1))
  exact err_le β0 β1 κ0 H.κ1 (le_sqrt_of_sq_le (le_add_of_nonneg_right (sq_nonneg ω))) D0 (add_nonneg (abs_nonneg _) (abs_nonneg _)) ht
    (norm_sub_le_of_le le_rfl (P m2 hr.le)) (norm_add_le_of_le le_rfl (Q m2 hr.le)) (norm_sub_le_of_le (norm_sub_le_of_le
    (norm_add_le_of_le le_rfl (P (quanta_succ m3) le_rfl)) (Q (quanta_succ m4) le_rfl))
    (norm_smul_le' half (norm_add_le_of_le (P (quanta_lad m1) (P m2 hr.le)) (Q (quanta_lad m1) (Q m2 hr.le)))))

theorem err_nonneg (ω0 : 0 ≤ ω) : 0 ≤ T.main R γ ω ∧ 0 ≤ R.err T.op (dev T.m) T.ψ ω B.κ T.τ := by
  have := B.κ_pos
  --> this : 0 < B.κ
  unfold main Resp.err D τ fall
  constructor <;> positivity

theorem Primed.near (H : T.Primed R γ ω) (hT : T.Low) {u d : ℝ} (hu : |u * (1 - γ * d) ^ 2 - 1| ≤ 1e-15) (hd : |B.hat ω - d| ≤ 1e-16 * fall ω) :
    T.Near ω (u * (R.value T.op (T.src γ) T.ψ ω - γ ^ 2 * d * ‖T.ψ‖ ^ 2)) (u * T.main R γ ω + fall ω * T.base) := by
  obtain ⟨t, S, e, ht, e1, hS, h⟩ := H.dress
  --> t : ℝ;  S : Resp (Fock K);  e : t * (1 - γ * B.hat ω) = 1;  ht : |t| ≤ 2.52
  --> e1 : S.value T.op (dev T.m) T.ψ ω = t ^ 2 * (R.value T.op (T.src γ) T.ψ ω - γ ^ 2 * B.hat ω * ‖T.ψ‖ ^ 2)
  --> hS : S.Bounded T.op T.ψ ω 100 (59e-8 + 90 * T.D) 7000 15 5e-13
  --> h : 1.002 * S.err T.op (dev T.m) T.ψ ω B.κ T.τ ≤ t ^ 2 * T.main R γ ω + fall ω * (T.base - 1e-13)
  have N := e1 ▸ Sound.resp ⟨H.toOk, hT⟩ H.ω0 hS
  --> N : T.Near ω (t ^ 2 * (R.value T.op (T.src γ) T.ψ ω - γ ^ 2 * B.hat ω * ‖T.ψ‖ ^ 2)) (S.err T.op (dev T.m) T.ψ ω B.κ T.τ)
  obtain ⟨m0, -⟩ := @err_nonneg _ _ γ _ R T H.ω0
  --> m0 : 0 ≤ T.main R γ ω
  obtain ⟨-, e0⟩ := @err_nonneg _ _ γ _ S T H.ω0
  --> e0 : 0 ≤ S.err T.op (dev T.m) T.ψ ω B.κ T.τ
  obtain ⟨s, rfl⟩ : ∃ s, s * t ^ 2 = u := ⟨_, div_mul_cancel₀ _ (pow_ne_zero _ (left_ne_zero_of_mul_eq_one e))⟩
  --> ⊢ T.Near ω (s * t ^ 2 * …) (s * t ^ 2 * T.main R γ ω + fall ω * T.base)
  have hγ := abs_mul_le ht ((abs_of_nonneg H.γ0).trans_le H.γ1)
  --> hγ : |t * γ| ≤ 2.52 * 0.7
  have h1 := abs_mul_le hγ hd
  --> h1 : |t * γ * (B.hat ω - d)| ≤ 2.52 * 0.7 * (1e-16 * fall ω)
  have hs : |1 - s| ≤ 2e-15 := by
    grw [fall_le_one H.ω0] at h1
    --> h1 : |t * γ * (B.hat ω - d)| ≤ 2.52 * 0.7 * (1e-16 * 1)
    have := abs_sub_le' (abs_mul_le (abs_mul_le (abs_sub_le' abs_one.le (le_refl |1 - s|)) h1) (abs_add_le' abs_two.le h1)) hu
    --> this : |(1 - (1 - s)) * (t * γ * (B.hat ω - d)) * (2 + t * γ * (B.hat ω - d)) - (s * t ^ 2 * (1 - γ * d) ^ 2 - 1)| ≤ (1 + |1 - s|) * (2.52 * 0.7 * (1e-16 * 1)) * (2 + 2.52 * 0.7 * (1e-16 * 1)) + 1e-15
    rw [show _ - _ = 1 - s by linear_combination -s * (t * (1 - γ * d) + 1 + t * γ * (B.hat ω - d)) * e] at this
    --> this : |1 - s| ≤ (1 + |1 - s|) * (2.52 * 0.7 * (1e-16 * 1)) * (2 + 2.52 * 0.7 * (1e-16 * 1)) + 1e-15
    linarith only [this]
  have h2 := abs_sub_le' (abs_mul_le hs N.le) (abs_mul_le (abs_mul_le (abs_sub_le' abs_one.le hs) (abs_mul_le hγ h1)) (abs_inner_le H.norm_le H.norm_le))
  --> h2 : |(1 - s) * (t ^ 2 * (R.value T.op (T.src γ) T.ψ ω - γ ^ 2 * B.hat ω * ‖T.ψ‖ ^ 2)) - (1 - (1 - s)) * (t * γ * (t * γ * (B.hat ω - d))) * ⟪T.ψ, T.ψ⟫| ≤ 2e-15 * (47 * fall ω + S.err T.op (dev T.m) T.ψ ω B.κ T.τ) + (1 + 2e-15) * (2.52 * 0.7 * (2.52 * 0.7 * (1e-16 * fall ω))) * (1.001 * 1.001)
  refine N.mono ((add_le_add le_rfl (le_of_eq_of_le (congrArg _ (by rw [real_inner_self_eq_norm_sq]; ring)) h2)).trans ?_)
  --> ⊢ S.err T.op (dev T.m) T.ψ ω B.κ T.τ + (2e-15 * (47 * fall ω + S.err T.op (dev T.m) T.ψ ω B.κ T.τ) + (1 + 2e-15) * (2.52 * 0.7 * (2.52 * 0.7 * (1e-16 * fall ω))) * (1.001 * 1.001)) ≤ s * t ^ 2 * T.main R γ ω + fall ω * T.base
  have h3 := mul_nonneg (sq_nonneg t) m0
  --> h3 : 0 ≤ t ^ 2 * T.main R γ ω
  have β0 := fall_pos H.ω0
  --> β0 : 0 < fall ω
  have h4 : 1.4e-13 ≤ T.base := le_add_of_nonneg_left (by unfold Trial.τ; /-> ⊢ 0 ≤ 500 * T.D ^ 2 + 53 * (|‖T.ψ‖ ^ 2 - 1| + |⟪T.ψ, (dev T.m) T.ψ⟫|) + 70000 * |⟪T.ψ, T.op T.ψ⟫| -/ positivity)
  linarith only [h, h3, mul_le_mul_of_nonneg_left (le_of_abs_le hs) h3, β0, mul_le_mul_of_nonneg_left h4 β0.le]

end Trial

end

end QSK.Boson
end

section -- Boson.Good
/-! What is proved about the reference bath (R1 and R3). See `Cert.good` in `Boson/Main.lean`. -/

namespace QSK.Boson

open MeasureTheory Chain

variable {N : ℕ} [NeZero N]

/-- The self-consistency residual `R = E G - D`. -/
noncomputable def resid (μ : Measure ℝ) (a : ℝ) (D : ZMod N → ℝ) (τ : ZMod N) : ℝ := ∫ h, corr a D h τ ∂μ - D τ

/-- `D` is self-consistent up to `b` for the law `μ` of the field, and has energy `E` and gap `κ`. -/
structure Good (μ : Measure ℝ) (E E' : ℝ → ℝ) (q c κ b η a : ℝ) (D : ZMod N → ℝ) : Prop where
  ferro : Ferro a D
  cm : CM D
  mass_eq : mass a D = c
  energy : ∫ h, |pressure a D h - E h| ∂μ ≤ η
  mag_near : ∫ h, (mag a D h - E' h) ^ 2 ∂μ ≤ 2e-20
  mag_sq : |∫ h, mag a D h ^ 2 ∂μ - q| ≤ b
  susc_sq : |∫ h, susc a D h ^ 2 ∂μ - 1| ≤ 1e-9 + 32 * b
  susc_le : ∀ h, susc a D h ≤ 1.68
  ft_le : ∀ k, 2 * k ≤ N → |ft a (resid μ a D) k| ≤ b
  dot_le : dot a (resid μ a D) (resid μ a D) ≤ b ^ 2
  mass_le : (mass a fun τ => |resid μ a D τ|) ≤ 7 * b / √κ + 1e-9

end QSK.Boson
end

section -- Boson.Mean
/-! Averaging the pointwise errors over the field. -/

namespace QSK.Boson

open Chain Filter Topology MeasureTheory Real

variable {K : ℕ} {B : Modes K} {μ : Measure ℝ} {f g : ℝ → ℝ} {x y ω : ℝ}

theorem Modes.fine_small (B : Modes K) : ∀ᶠ p in fine, B.Small p.1 := tendsto_fine_fst.eventually B.eventually_small

theorem fine_long : ∀ᶠ p : ℝ × ℕ in fine, 50 ≤ p.1 * (p.2 + 1 : ℕ) :=
  eventually_curry_iff.2 <| eventually_nhdsWithin_of_forall fun _ => eventually_long

theorem Below.sq {P : Type*} {l : Filter P} {f : P → ℝ} (h : Below l (|f ·|) x) : Below l (f · ^ 2) (x ^ 2) := fun _ hε =>
  let ⟨_, h1, h2⟩ := (((continuous_pow 2).tendsto x).eventually_le_const (lt_add_of_pos_right _ hε)).exists_gt
  (h.le h1).mono fun _ h => (sq_le_of_abs h).trans h2

def MeanLe (μ : Measure ℝ) (f : ℝ → ℝ) (x : ℝ) : Prop := ∃ g, Integrable g μ ∧ f ≤ g ∧ ∫ h, g h ∂μ ≤ x

def MeanNear (μ : Measure ℝ) (f : ℝ → ℝ) (x Δ : ℝ) : Prop := Integrable f μ ∧ |∫ h, f h ∂μ - x| ≤ Δ

theorem MeanNear.mono {Δ Δ' : ℝ} (hf : MeanNear μ f x Δ) (h : Δ + |x - y| ≤ Δ') : MeanNear μ f y Δ' := ⟨hf.1, by grw [abs_sub_le _ x, hf.2, h]⟩

namespace MeanLe

theorem add (hf : MeanLe μ f x) (hg : MeanLe μ g y) : MeanLe μ (fun h => f h + g h) (x + y) :=
  let ⟨_, i, h, b⟩ := hf
  let ⟨_, i', h', b'⟩ := hg
  ⟨_, i.add i', add_le_add (a := f) h h', (integral_add i i').trans_le (add_le_add b b')⟩

theorem mul (hf : MeanLe μ f x) (c : ℝ) (hc : 0 ≤ c := by positivity) : MeanLe μ (c * f ·) (c * x) :=
  let ⟨_, i, h, b⟩ := hf
  ⟨_, i.const_mul c, fun x => mul_le_mul_of_nonneg_left (h x) hc, by grw [integral_const_mul, b]⟩

theorem mono (hg : MeanLe μ g x) (hf : ∀ h, f h ≤ g h) (hy : x ≤ y) : MeanLe μ f y :=
  let ⟨_, i, h, b⟩ := hg
  ⟨_, i, fun x => (hf x).trans (h x), b.trans hy⟩

theorem const [IsProbabilityMeasure μ] (x : ℝ) : MeanLe μ (fun _ => x) x := ⟨_, integrable_const x, by simp, by simp⟩

theorem below {Φ : ℝ × ℕ → ℝ → ℝ} (hg : MeanLe μ g x) (hf : Integrable f μ) (H : ∀ h, Below fine (Φ · h) (g h))
    (hm : ∀ a > 0, ∀ N, AEMeasurable (Φ (a, N)) μ) (hb : ∀ᶠ p in fine, ∀ h, |Φ p h| ≤ f h) : Below fine (∫ h, Φ · h ∂μ) x :=
  let ⟨_, i, h, b⟩ := hg
  (Below.integral (fun x => (H x).mono (by simp) (h x)) i hf hm hb).mono (by simp) b

end MeanLe

theorem dot_integral {N : ℕ} [NeZero N] {F : ℝ → ZMod N → ℝ} (h : ∀ τ, Integrable (F · τ) μ) (a : ℝ) (w : ZMod N → ℝ) :
    dot a w (∫ h, F h · ∂μ) = ∫ h, dot a w (F h) ∂μ := by
  simp only [dot, integral_const_mul, integral_finsetSum _ fun τ _ => (h τ).const_mul (w τ)]

variable [IsProbabilityMeasure μ]

theorem integrable_of_le (hb : ∀ h, |f h| ≤ x) (hf : Measurable f) : Integrable f μ := .of_bound hf.aestronglyMeasurable _ (.of_forall hb)

namespace Modes.Small

variable {a : ℝ} {N k : ℕ} [NeZero N] (ha : B.Small a)
include ha

theorem abs_corr (h : ℝ) (τ : ZMod N) : |corr a (wrap N (B.ker a)) h τ| ≤ 1 := …  -- left out, as it's much like another proof

theorem integrable_corr (hf : Measurable f) (τ : ZMod N) : Integrable (fun h => corr a (wrap N (B.ker a)) (f h) τ) μ := …  -- left out, as it's much like another proof

theorem corr_slope (h : ℝ) : |corr a (wrap N (B.ker a)) h 0 - corr a (wrap N (B.ker a)) h 1| ≤ 2 * a := …  -- left out, as it's much like another proof

theorem ft_corr_le (hk : 2 * k ≤ N) (h : ℝ) : |ft a (corr a (wrap N (B.ker a)) h) k| ≤ 40 * fall (freq a N k) := by
  have hc := (ha.bath.ferro N).cm_corr (ha.cm N) h
  --> hc : CM (corr a (wrap N (B.ker a)) h)
  have h0 := cm_ft_nonneg hc ha.pos.le k
  --> h0 : 0 ≤ ft a (corr a (wrap N (B.ker a)) h) k
  have h1 := ((cm_ft_anti hc ha.pos.le k.zero_le hk).trans_eq (ft_zero ..)).trans (ha.susc_le N h)
  --> h1 : ft a (corr a (wrap N (B.ker a)) h) k ≤ 22
  have h2 := (eq_or_ne k 0).symm.elim (cm_ft_le hc ha.pos (le_of_abs_le (ha.corr_slope h)) · hk) fun h => by simp [h, freq, sq_nonneg]
  --> h2 : freq a N k ^ 2 * ft a (corr a (wrap N (B.ker a)) h) k ≤ π ^ 2 * 2
  have := freq_nonneg ha.pos N k
  --> this : 0 ≤ freq a N k
  grw [pi_le_four] at h2
  --> h2 : freq a N k ^ 2 * ft a (corr a (wrap N (B.ker a)) h) k ≤ 4 ^ 2 * 2
  rw [abs_of_nonneg h0, fall, ← mul_div_assoc, le_div_iff₀ (by positivity)]
  --> ⊢ ft a (corr a (wrap N (B.ker a)) h) k * (3 + freq a N k) ≤ 40 * 3
  linarith [mul_nonneg h0 (sq_nonneg (freq a N k - 0.5))]

end Modes.Small

end QSK.Boson
end

section -- Boson.Main
/-! A certificate gives a good reference kernel: `Cert.good`, and `Cert.envelope`. -/

namespace QSK.Boson

open Chain Filter Topology MeasureTheory Real

variable {K : ℕ} {B : Modes K}

/-- `T h` is a trial state in the field `h`, unless that field is very rare. -/
structure Cert (μ : Measure ℝ) (T : ℝ → Trial B) (E E' : ℝ → ℝ) (q b η : ℝ) : Prop where
  sound : ∀ h, (T h).Sound
  meas : Measurable fun h => (T h).h
  zero : (T 0).h = 0
  tail : MeanLe μ (fun h => if (T h).h = h then 0 else 1) 2e-22
  b0 : 4e-12 ≤ b
  b1 : b ≤ 3e-11
  crude : ∀ h, |(E h - |h|)| ≤ 3 ∧ |E' h| ≤ 3
  energy : MeanLe μ (fun h => 1.002 * B.κ * (T h).D ^ 2 + |(T h).E - E (T h).h|) (η - 1.3e-21)
  mag : ∀ h, |(T h).m - E' (T h).h| ≤ 7e-11
  mag_sq : MeanNear μ (fun h => (T h).m ^ 2) q 1e-12
  resp : ∀ ω ≥ 0, ∃ G g Δ, (∀ h, (T h).Near ω (G h) (g h)) ∧ MeanNear μ G (B.hat ω) Δ ∧ MeanLe μ g (fall ω * (b - 1e-16) - Δ) ∧
    (ω = 0 → MeanNear μ (G · ^ 2) 1 1e-9 ∧ ∀ h, |G h| ≤ 1.6799 ∧ g h ≤ 1e-6)

namespace Cert

variable {μ : Measure ℝ} [IsProbabilityMeasure μ] {T : ℝ → Trial B} {E E' f g : ℝ → ℝ} {q b η x y M Δ : ℝ} (C : Cert μ T E E' q b η)
include C

theorem integral_clamp (hb : ∀ h, |f h| ≤ M) (hf : Continuous f) : |∫ h, f h ∂μ - ∫ h, f (T h).h ∂μ| ≤ 2 * M * 2e-22 := by
  have := (abs_nonneg _).trans (hb 0)
  --> this : 0 ≤ M
  obtain ⟨g, i, h1, h2⟩ := C.tail.mul (2 * M)
  --> g : ℝ → ℝ;  i : Integrable g μ;  h1 : (fun x => 2 * M * if (T x).h = x then 0 else 1) ≤ g
  --> h2 : ∫ (h : ℝ), g h ∂μ ≤ 2 * M * 2e-22
  rw [← integral_sub (integrable_of_le hb hf.measurable) (integrable_of_le (fun _ => hb _) (hf.measurable.comp C.meas))]
  --> ⊢ |∫ (a : ℝ), f a - f (T a).h ∂μ| ≤ 2 * M * 2e-22
  refine (norm_integral_le_of_norm_le (G := ℝ) i (.of_forall fun h => (h1 h).trans' ?_)).trans h2
  --> h : ℝ  ⊢ ‖f h - f (T h).h‖ ≤ (fun x => 2 * M * if (T x).h = x then 0 else 1) h
  by_cases e : (T h).h = h <;> simp [e, two_mul, abs_sub_le', hb]

theorem near {u : ℝ × ℕ → ℝ → ℝ} (hf : MeanNear μ f x Δ) (hg : MeanLe μ g y) (H : ∀ h, Below fine (|u · (T h).h - f h|) (g h))
    (hm : ∀ p, 0 < p.1 → Continuous (u p)) (hb : ∀ p, B.Small p.1 → ∀ h, |u p h| ≤ M) :
    Below fine (|∫ h, u · (T h).h ∂μ - x|) (y + Δ) := by
  refine .trans ((hg.below ((integrable_const M).fun_add hf.1.abs) H (fun a ha N => ?_) (B.fine_small.mono fun p ha h => ?_)).mono
    (B.fine_small.mono fun p ha => ?_) le_rfl) ((Below.of_tendsto tendsto_const_nhds).mono (.of_forall fun _ => hf.2) le_rfl)
  --> a : ℝ;  ha : a > 0;  N : ℕ  ⊢ AEMeasurable (fun h => |u (a, N) (T h).h - f h|) μ
  · exact (((hm _ ha).measurable.comp C.meas).aemeasurable.sub hf.1.aemeasurable).abs
  --> p : ℝ × ℕ;  ha : B.Small p.1;  h : ℝ  ⊢ |(|u p (T h).h - f h|)| ≤ M + |f h|
  · grw [abs_abs, abs_sub, hb p ha]
  --> p : ℝ × ℕ;  ha : B.Small p.1
  --> ⊢ |∫ (h : ℝ), u p (T h).h ∂μ - ∫ (h : ℝ), f h ∂μ| ≤ ∫ (h : ℝ), |u p (T h).h - f h| ∂μ
  · rw [← integral_sub (integrable_of_le (fun _ => hb p ha _) ((hm _ ha.pos).measurable.comp C.meas)) hf.1]
    --> ⊢ |∫ (a : ℝ), u p (T a).h - f a ∂μ| ≤ ∫ (h : ℝ), |u p (T h).h - f h| ∂μ
    exact abs_integral_le_integral_abs

theorem near' {u : ℝ × ℕ → ℝ → ℝ} (hf : MeanNear μ f x Δ) (hg : MeanLe μ g y) (H : ∀ h, Below fine (|u · (T h).h - f h|) (g h))
    (hm : ∀ p, 0 < p.1 → Continuous (u p)) (hb : ∀ p, B.Small p.1 → ∀ h, |u p h| ≤ M) :
    Below fine (|∫ h, u · h ∂μ - x|) (2 * M * 2e-22 + (y + Δ)) :=
  .trans ((Below.of_tendsto tendsto_const_nhds).mono (B.fine_small.mono fun p ha => C.integral_clamp (hb p ha) (hm p ha.pos)) le_rfl)
    (C.near hf hg H hm hb)

theorem b_pos : 0 < b - 1e-16 := by linarith [C.b0]

theorem envelope : ∀ᶠ p in fine, ∀ k, 2 * k ≤ p.2 + 1 → |ft p.1 (resid μ p.1 (B.circ p)) k| ≤ b * fall (freq p.1 (p.2 + 1) k) := by
  have := C.b_pos
  --> this : 0 < b - 1e-16
  have H := B.envelope (G := fun p τ => ∫ h, corr p.1 (B.circ p) (T h).h τ ∂μ) (ε := 1e-17)
    (e := fun ω => fall ω * (b - 1e-16)) (by positivity)
    (fun ω (_ : 0 ≤ ω) => by unfold fall; fun_prop (disch := positivity)) (fun ω _ => by unfold fall; positivity) ?_ ?_
  --> H : ∀ᶠ (p : ℝ × ℕ) in fine, ∀ (k : ℕ), 2 * k ≤ p.2 + 1 → |ft p.1 (fun τ => ∫ (h : ℝ), corr p.1 (B.circ p) (T h).h τ ∂μ) k - ft p.1 (wrap (p.2 + 1) (B.ker p.1)) k| ≤ fall (freq p.1 (p.2 + 1) k) * (b - 1e-16) + 1e-17 * fall (freq p.1 (p.2 + 1) k)
  · filter_upwards [H, B.fine_small] with p H ha k hk
    --> p : ℝ × ℕ
    --> H : ∀ (k : ℕ), 2 * k ≤ p.2 + 1 → |ft p.1 (fun τ => ∫ (h : ℝ), corr p.1 (B.circ p) (T h).h τ ∂μ) k - ft p.1 (wrap (p.2 + 1) (B.ker p.1)) k| ≤ fall (freq p.1 (p.2 + 1) k) * (b - 1e-16) + 1e-17 * fall (freq p.1 (p.2 + 1) k)
    --> ha : B.Small p.1;  k : ℕ;  hk : 2 * k ≤ p.2 + 1
    have a0 := ha.pos
    --> a0 : 0 < p.1
    have h1 := C.integral_clamp (ha.ft_corr_le hk) (by unfold ft dot; /-> ⊢ Continuous fun h => p.1 * ∑ τ, wave k τ * corr p.1 (wrap (p.2 + 1) (B.ker p.1)) h τ -/ fun_prop (disch := assumption))
    --> h1 : |∫ (h : ℝ), ft p.1 (corr p.1 (wrap (p.2 + 1) (B.ker p.1)) h) k ∂μ - ∫ (h : ℝ), ft p.1 (corr p.1 (wrap (p.2 + 1) (B.ker p.1)) (T h).h) k ∂μ| ≤ 2 * (40 * fall (freq p.1 (p.2 + 1) k)) * 2e-22
    simp only [ft, ← dot_integral (ha.integrable_corr C.meas), ← dot_integral (ha.integrable_corr measurable_id')] at h1
    --> h1 : |(dot p.1 (wave k) fun x => ∫ (h : ℝ), corr p.1 (wrap (p.2 + 1) (B.ker p.1)) h x ∂μ) - dot p.1 (wave k) fun x => ∫ (h : ℝ), corr p.1 (wrap (p.2 + 1) (B.ker p.1)) (T h).h x ∂μ| ≤ …
    refine le_of_eq_of_le (congrArg _ ?_) ((norm_add_le_of_le (E := ℝ) h1 (H k hk)).trans ?_)
    --> ⊢ ft p.1 (resid μ p.1 (B.circ p)) k = ((dot p.1 (wave k) fun x => ∫ (h : ℝ), corr p.1 (wrap (p.2 + 1) (B.ker p.1)) h x ∂μ) - dot p.1 (wave k) fun x => ∫ (h : ℝ), corr p.1 (wrap (p.2 + 1) (B.ker p.1)) (T h).h x ∂μ) + (ft p.1 (fun τ => ∫ (h : ℝ), corr p.1 (B.circ p) (T h).h τ ∂μ) k - ft p.1 (wrap (p.2 + 1) (B.ker p.1)) k)
    · simp only [ft, sub_add_sub_cancel, resid, dot, mul_sub, Finset.sum_sub_distrib]
    --> ⊢ 2 * (40 * fall (freq p.1 (p.2 + 1) k)) * 2e-22 + (fall (freq p.1 (p.2 + 1) k) * (b - 1e-16) + 1e-17 * fall (freq p.1 (p.2 + 1) k)) ≤ b * fall (freq p.1 (p.2 + 1) k)
    · linarith only [fall_pos (freq_nonneg a0 (p.2 + 1) k)]
  --> ⊢ ∀ (p : ℝ × ℕ), B.Small p.1 → (CM fun τ => ∫ (h : ℝ), corr p.1 (B.circ p) (T h).h τ ∂μ) ∧ ∫ (h : ℝ), corr p.1 (B.circ p) (T h).h 0 ∂μ - ∫ (h : ℝ), corr p.1 (B.circ p) (T h).h 1 ∂μ ≤ 2 * p.1
  · intro p ha
    --> p : ℝ × ℕ;  ha : B.Small p.1
    have i := ha.integrable_corr (μ := μ) (N := p.2 + 1) C.meas
    --> i : ∀ (τ : ZMod (p.2 + 1)), Integrable (fun h => corr p.1 (wrap (p.2 + 1) (B.ker p.1)) (T h).h τ) μ
    refine ⟨.integral (.of_forall fun _ => (ha.bath.ferro _).cm_corr (ha.cm _) _) i, le_of_abs_le ?_⟩
    --> ⊢ |∫ (h : ℝ), corr p.1 (B.circ p) (T h).h 0 ∂μ - ∫ (h : ℝ), corr p.1 (B.circ p) (T h).h 1 ∂μ| ≤ 2 * p.1
    rw [← integral_sub (i _) (i _)]
    --> ⊢ |∫ (a : ℝ), corr p.1 (wrap (p.2 + 1) (B.ker p.1)) (T a).h 0 - corr p.1 (wrap (p.2 + 1) (B.ker p.1)) (T a).h 1 ∂μ| ≤ 2 * p.1
    exact (norm_integral_le_of_norm_le_const (G := ℝ) (.of_forall fun _ => ha.corr_slope _)).trans (by simp)
  --> ⊢ ∀ ω ≥ 0, Below fine (fun p => |level p.1 (fun τ => ∫ (h : ℝ), corr p.1 (B.circ p) (T h).h τ ∂μ) ω - B.hat ω|) (fall ω * (b - 1e-16))
  · intro ω ω0
    --> ω : ℝ;  ω0 : ω ≥ 0
    obtain ⟨G, g, Δ, h1, h2, h3, -⟩ := C.resp ω ω0
    --> G g : ℝ → ℝ;  Δ : ℝ;  h1 : ∀ (h : ℝ), (T h).Near ω (G h) (g h);  h2 : MeanNear μ G (B.hat ω) Δ
    --> h3 : MeanLe μ g (fall ω * (b - 1e-16) - Δ)
    refine (C.near (u := fun p h => level p.1 (corr p.1 (B.circ p) h) ω) (M := 40 * 1) h2 h3
      (fun h => (h1 h).level) (fun p a0 => by unfold level ft dot; /-> p : ℝ × ℕ;  a0 : 0 < p.1  ⊢ Continuous fun h => p.1 * ∑ τ, wave (min ⌊p.1 * ω / (2 * π) * ↑(p.2 + 1)⌋₊ ((p.2 + 1) / 2)) τ * corr p.1 (B.circ p) h τ -/ fun_prop (disch := assumption))
      fun p ha h => (ha.ft_corr_le (by omega) h).trans (by grw [fall_le_one (freq_nonneg ha.pos ..)])).mono
      (B.fine_small.mono fun p ha => ?_) (sub_add_cancel ..).le
    --> p : ℝ × ℕ;  ha : B.Small p.1
    --> ⊢ … ≤ |∫ (h : ℝ), level p.1 (corr p.1 (B.circ p) (T h).h) ω ∂μ - B.hat ω|
    rw [level, ft, dot_integral (ha.integrable_corr C.meas)]
    --> ⊢ |∫ (h : ℝ), dot p.1 (wave (min ⌊p.1 * ω / (2 * π) * ↑(p.2 + 1)⌋₊ ((p.2 + 1) / 2))) (corr p.1 (wrap (p.2 + 1) (B.ker p.1)) (T h).h) ∂μ - B.hat ω| ≤ …
    rfl

theorem static : ∃ G g : ℝ → ℝ, (∀ h, Below fine (fun p => |susc p.1 (B.circ p) (T h).h - G h|) (g h)) ∧
    (∀ h, Below fine (fun p => |QSK.mag p.1 (B.circ p) (T h).h - (T h).m|) (1.3e-12 + g h / 55)) ∧
    MeanLe μ g b ∧ MeanNear μ (G · ^ 2) 1 1e-9 ∧ ∀ h, |G h| ≤ 1.6799 ∧ g h ≤ 1e-6 :=
  let ⟨G, g, Δ, h1, h2, h3, h4⟩ := C.resp 0 le_rfl
  ⟨G, g, fun h => by simpa only [level_zero, mass, susc] using (h1 h).level, fun h => (h1 h).mag rfl,
    h3.mono (by simp) (by rw [fall_zero]; linarith only [(abs_nonneg _).trans h2.2]), h4 rfl⟩

theorem susc_le' : ∀ᶠ p in fine, ∀ h, |susc p.1 (B.circ p) h| ≤ 1.68 := by
  obtain ⟨G, g, h1, -, -, -, h2⟩ := C.static
  --> G g : ℝ → ℝ;  h1 : ∀ (h : ℝ), Below fine (fun p => |susc p.1 (B.circ p) (T h).h - G h|) (g h)
  --> h2 : ∀ (h : ℝ), |G h| ≤ 1.6799 ∧ g h ≤ 1e-6
  filter_upwards [B.fine_small, (h1 0).le (y := 1e-4) (by linarith only [(h2 0).2])] with p ha H h
  --> p : ℝ × ℕ;  ha : B.Small p.1;  H : |susc p.1 (B.circ p) (T 0).h - G 0| ≤ 1e-4;  h : ℝ
  rw [C.zero] at H
  --> H : |susc p.1 (B.circ p) 0 - G 0| ≤ 1e-4
  linarith [le_of_abs_le H, le_of_abs_le (h2 0).1, (ha.bath.ferro (p.2 + 1)).susc_le h, abs_of_pos ((ha.bath.ferro (p.2 + 1)).susc_pos h)]

theorem susc_sq' : ∀ᶠ p in fine, |∫ h, susc p.1 (B.circ p) h ^ 2 ∂μ - 1| ≤ 1e-9 + 32 * b := by
  obtain ⟨G, g, h1, -, h2, h3, h4⟩ := C.static
  --> G g : ℝ → ℝ;  h1 : ∀ (h : ℝ), Below fine (fun p => |susc p.1 (B.circ p) (T h).h - G h|) (g h)
  --> h2 : MeanLe μ g b;  h3 : MeanNear μ (fun x => G x ^ 2) 1 1e-9
  --> h4 : ∀ (h : ℝ), |G h| ≤ 1.6799 ∧ g h ≤ 1e-6
  refine (C.near' h3 (h2.mul 4) (fun h => ((h1 h).const_mul 4).mono (C.susc_le'.mono fun p H => ?_) le_rfl)
    (fun p a0 => by fun_prop (disch := assumption))
    fun p ha h => (abs_sq _).trans_le (sq_le_of_abs (ha.susc_mild (C.sound 0).toMild h))).le (by linarith only [C.b0])
  --> h : ℝ;  p : ℝ × ℕ;  H : ∀ (h : ℝ), |susc p.1 (B.circ p) h| ≤ 1.68
  --> ⊢ |susc p.1 (wrap (p.2 + 1) (B.ker p.1)) (T h).h ^ 2 - G h ^ 2| ≤ 4 * |susc p.1 (B.circ p) (T h).h - G h|
  rw [sq_sub_sq]
  --> ⊢ |(… + G h) * (susc p.1 (wrap (p.2 + 1) (B.ker p.1)) (T h).h - G h)| ≤ …
  exact abs_mul_le ((abs_add_le' (H _) (h4 h).1).trans (by norm_num)) le_rfl

theorem mag_sq' : ∀ᶠ p in fine, |∫ h, QSK.mag p.1 (B.circ p) h ^ 2 ∂μ - q| ≤ b := by
  obtain ⟨G, g, -, h1, h2, -⟩ := C.static
  --> G g : ℝ → ℝ
  --> h1 : ∀ (h : ℝ), Below fine (fun p => |QSK.mag p.1 (B.circ p) (T h).h - (T h).m|) (13e-13 + g h / 55)
  --> h2 : MeanLe μ g b
  refine (C.near' (u := fun p h => QSK.mag p.1 (B.circ p) h ^ 2) C.mag_sq ((MeanLe.const 2.6e-12).add (h2.mul (2 / 55)))
    (fun h => ((h1 h).const_mul 2).mono (B.fine_small.mono fun p ha => ?_) (by linarith only)) (fun p a0 => by fun_prop (disch := assumption))
    fun p ha h => (abs_sq _).trans_le (sq_le_of_abs (abs_mag_lt_one ha.pos ..).le)).le (by linarith only [C.b0])
  --> h : ℝ;  p : ℝ × ℕ;  ha : B.Small p.1
  --> ⊢ |QSK.mag p.1 (B.circ p) (T h).h ^ 2 - (T h).m ^ 2| ≤ 2 * |QSK.mag p.1 (B.circ p) (T h).h - (T h).m|
  grw [sq_sub_sq, abs_mul, abs_add_le, (C.sound h).m, abs_mag_lt_one ha.pos, one_add_one_eq_two]

theorem clamp {u : ℝ × ℕ → ℝ → ℝ} (hg : MeanLe μ g x) (M0 : 0 ≤ M) (H : ∀ h, Below fine (u · (T h).h) (g h))
    (hm : ∀ a > 0, ∀ N, Measurable (u (a, N))) (hb : ∀ᶠ p in fine, ∀ h, 0 ≤ u p h ∧ u p h ≤ M) : Below fine (∫ h, u · h ∂μ) (x + M * 2e-22) := by
  refine (hg.add (C.tail.mul M M0)).below (integrable_const M) (fun h => ((H h).add (.of_tendsto tendsto_const_nhds)).mono (hb.mono fun p hb => ?_) le_rfl)
    (fun a ha N => (hm a ha N).aemeasurable) (hb.mono fun p hb h => (abs_of_nonneg (hb h).1).trans_le (hb h).2)
  --> h : ℝ;  p : ℝ × ℕ;  hb : ∀ (h : ℝ), 0 ≤ u p h ∧ u p h ≤ M
  --> ⊢ u p h ≤ u p (T h).h + M * if (T h).h = h then 0 else 1
  split_ifs with e
  --> e : (T h).h = h  ⊢ u p h ≤ u p (T h).h + M * 0
  · simp [e]
  --> e : ¬(T h).h = h  ⊢ u p h ≤ u p (T h).h + M * 1
  · linarith only [(hb h).2, (hb (T h).h).1]

theorem energy' (hE : Measurable E) : ∀ᶠ p in fine, ∫ h, |pressure p.1 (B.circ p) h - E h| ∂μ ≤ η := by
  refine (C.clamp (M := 3 + 3) (C.energy.add (.const 2e-26)) (by positivity) (fun h => ((C.sound h).energy.trans (.of_tendsto tendsto_const_nhds)).mono
    (.of_forall fun _ => le_rfl) (by linarith only [(C.sound h).e]))
    (fun a ha N => ((continuous_pressure ha continuous_const continuous_id).measurable.sub hE).abs) ?_).le (by linarith only)
  --> ⊢ ∀ᶠ (p : ℝ × ℕ) in fine, ∀ (h : ℝ), 0 ≤ |pressure p.1 (B.circ p) h - E h| ∧ |pressure p.1 (B.circ p) h - E h| ≤ 3 + 3
  filter_upwards [B.fine_small, fine_long] with p ha hN h
  --> p : ℝ × ℕ;  ha : B.Small p.1;  hN : 50 ≤ p.1 * ↑(p.2 + 1);  h : ℝ
  exact ⟨abs_nonneg _, by simpa using abs_sub_le' (ha.pressure_near hN h) (C.crude h).1⟩

theorem mag' (hm : Measurable E') : ∀ᶠ p in fine, ∫ h, (QSK.mag p.1 (B.circ p) h - E' h) ^ 2 ∂μ ≤ 2e-20 := by
  obtain ⟨G, g, h0, h1, h2, -, h3⟩ := C.static
  --> G g : ℝ → ℝ;  h0 : ∀ (h : ℝ), Below fine (fun p => |susc p.1 (B.circ p) (T h).h - G h|) (g h)
  --> h1 : ∀ (h : ℝ), Below fine (fun p => |QSK.mag p.1 (B.circ p) (T h).h - (T h).m|) (13e-13 + g h / 55)
  --> h2 : MeanLe μ g b;  h3 : ∀ (h : ℝ), |G h| ≤ 1.6799 ∧ g h ≤ 1e-6
  refine (C.clamp ((h2.mul 3.4e-10).add (.const 6e-21)) (sq_nonneg _) (fun h => ((h1 h).trans
    ((Below.of_tendsto tendsto_const_nhds).mono (.of_forall fun _ => C.mag h) le_rfl)).sq.mono (.of_forall fun _ => le_rfl) ?_)
    (fun a ha N => ((continuous_mag ha continuous_const continuous_id).measurable.sub hm).pow_const 2)
    (B.fine_small.mono fun p ha h => ⟨sq_nonneg _, sq_le_of_abs (abs_sub_le' (abs_mag_lt_one ha.pos ..).le (C.crude h).2)⟩)).le (by linarith only [C.b1])
  --> h : ℝ  ⊢ (13e-13 + g h / 55 + 7e-11) ^ 2 ≤ 34e-11 * g h + 6e-21
  have := (abs_nonneg _).trans (eventually_curry_iff.1 (h0 h 1e-18 (by positivity))).exists.choose_spec.exists.choose_spec
  --> this : 0 ≤ g h + 1e-18
  linarith only [this, mul_le_mul_of_nonneg_left (h3 h).2 this]

theorem good (hE : Measurable E) (hm : Measurable E') : ∀ᶠ p in fine, Good μ E E' q B.c B.κ b η p.1 (B.circ p) := by
  have b0 : 0 < b := by linarith only [C.b0]
  filter_upwards [B.fine_small, fine_long, C.energy' hE, C.mag' hm, C.mag_sq', C.susc_sq', C.susc_le', C.envelope]
    with p ha hN h1 h2 h3 h4 h5 h6
  --> p : ℝ × ℕ;  ha : B.Small p.1;  hN : 50 ≤ p.1 * ↑(p.2 + 1)
  --> h1 : ∫ (h : ℝ), |pressure p.1 (B.circ p) h - E h| ∂μ ≤ η
  --> h2 : ∫ (h : ℝ), (QSK.mag p.1 (B.circ p) h - E' h) ^ 2 ∂μ ≤ 2e-20
  --> h3 : |∫ (h : ℝ), QSK.mag p.1 (B.circ p) h ^ 2 ∂μ - q| ≤ b
  --> h4 : |∫ (h : ℝ), susc p.1 (B.circ p) h ^ 2 ∂μ - 1| ≤ 1e-9 + 32 * b
  --> h5 : ∀ (h : ℝ), |susc p.1 (B.circ p) h| ≤ 1.68
  --> h6 : ∀ (k : ℕ), 2 * k ≤ p.2 + 1 → |ft p.1 (resid μ p.1 (B.circ p)) k| ≤ b * fall (freq p.1 (p.2 + 1) k)
  have h7 := dot_le_of_ft ha.pos hN (fun τ => by simp only [resid, corr_even, cm_even (D := B.circ p) (ha.cm _)]) h6
  --> h7 : dot p.1 (resid μ p.1 (B.circ p)) (resid μ p.1 (B.circ p)) ≤ b ^ 2
  have θ0 := ha.θ_pos
  --> θ0 : 0 < B.θ p.1
  have hD := ha.bath.ferro (p.2 + 1)
  --> hD : Ferro p.1 (wrap (p.2 + 1) (B.ker p.1))
  refine ⟨hD, ha.cm _, ha.mass_eq _, h1, h2, h3, h4, fun h => le_of_abs_le (h5 h),
    fun k hk => (h6 k hk).trans (mul_le_of_le_one_right b0.le (fall_le_one (freq_nonneg ha.pos ..))), h7,
    mass_le_of_dot ha.pos B.κ_pos ha.mul_κ.2 θ0 ha.θ_lt b0 h7 ?_⟩
  --> ⊢ (dot p.1 (fun x => (B.θ p.1)⁻¹ ^ cdist x) fun x => |resid μ p.1 (B.circ p) x|) ≤ 23
  refine (dot_mono ha.pos.le (fun _ => by positivity) fun τ => norm_sub_le_of_le
    (norm_of_nonneg (integral_nonneg (hD.corr_nonneg · τ))).le (norm_of_nonneg (hD.nonneg τ)).le).trans ?_
  --> ⊢ (dot p.1 (fun x => (B.θ p.1)⁻¹ ^ cdist x) fun τ => ∫ (x : ℝ), corr p.1 (wrap (p.2 + 1) (B.ker p.1)) x τ ∂μ + wrap (p.2 + 1) (B.ker p.1) τ) ≤ 23
  have h8 := (dot_wrap_le (N := p.2 + 1) ha.pos.le ha.bath.nonneg ha.bath.summable (pow_right_mono₀ ha.one_le) ha.weighted_le.1).trans
    ha.weighted_le.2
  --> h8 : dot p.1 (fun τ => (B.θ p.1)⁻¹ ^ cdist τ) (wrap (p.2 + 1) (B.ker p.1)) ≤ 0.953
  have h9 := (dot_integral (μ := μ) (ha.integrable_corr measurable_id') ..).trans_le (integral_mono_of_nonneg
    (.of_forall fun h => (hD.dot_corr_pos h fun _ => by positivity).le) (integrable_const _) (.of_forall (ha.dot_le _)))
  --> h9 : (dot p.1 (fun x => (B.θ p.1)⁻¹ ^ cdist x) fun x => ∫ (h : ℝ), corr p.1 (wrap (p.2 + 1) (B.ker p.1)) h x ∂μ) ≤ ∫ (a : ℝ), 22 ∂μ
  simp only [dot, mul_add, Finset.sum_add_distrib, integral_const, probReal_univ, one_smul] at h8 h9 ⊢
  --> h8 : p.1 * ∑ x, (B.θ p.1)⁻¹ ^ cdist x * wrap (p.2 + 1) (B.ker p.1) x ≤ 0.953
  --> h9 : p.1 * ∑ x, (B.θ p.1)⁻¹ ^ cdist x * ∫ (h : ℝ), corr p.1 (wrap (p.2 + 1) (B.ker p.1)) h x ∂μ ≤ 22
  --> ⊢ p.1 * ∑ x, (B.θ p.1)⁻¹ ^ cdist x * ∫ (x_1 : ℝ), corr p.1 (wrap (p.2 + 1) (B.ker p.1)) x_1 x ∂μ + p.1 * ∑ x, (B.θ p.1)⁻¹ ^ cdist x * wrap (p.2 + 1) (B.ker p.1) x ≤ 23
  linarith only [h8, h9]

-- Left out here: 249 repetitive declarations (IsPoly, mono, congr, …, step).
end Cert
end QSK.Boson
namespace QSK.Parisi
noncomputable section
open MeasureTheory Real Many Set

/-- The functions, with bounds on their residuals. -/
structure Ref extends F : Funs where
  q0 : 0 < q
  q1 : q ≤ 0.35
  alg_gh : Alg fun t _ => gh t
  alg_c : Alg fun t _ => c t
  alg_mom : Alg fun t _ => mom t
  c0 : c 0 = 1
  mom0 : mom 0 = 0
  dc : ∀ t, HasDerivAt c (-F.γ t) t
  dmom : ∀ t, HasDerivAt mom (t * F.γ t) t
  γ_mono : StrictMonoOn F.γ (Icc 0 q)
  γ_le : F.γ q ≤ 1.1
  gro_Φ : Gro Φ
  alg_Φt : Alg Φt
  gro_w : Gro w
  dΦt : DT Φ Φt
  dm : DX Φ m
  dmt : DT m mt
  du : DX m u
  dv : DX u v
  dwt : DT w wt
  dwx : DX w wx
  dwxx : DX wx wxx
  Φ_even : ∀ t x, Φ t (-x) = Φ t x
  w_even : ∀ t x, w t (-x) = w t x
  w_le : ∀ x, q * w q x ≤ (1 + |x|) / 2
  wx_le : ∀ x, 0 ≤ x → q ^ 2 * wx q x ≤ x
  u_le : ∀ t ∈ Icc 0 q, ∀ x, |u t x| ≤ 2000
  back : ∀ t ∈ Icc 0 q, ∀ x, |Φt t x + (u t x + F.γ t * m t x ^ 2) / 2| ≤ 1e-25
  back' : ∀ t ∈ Icc 0 q, ∀ x, |mt t x + F.γ t * m t x * u t x + v t x / 2| ≤ 1e-14
  fwd : ∀ t ∈ Icc 0 q, F.av t (|F.res t ·|) ≤ 1e-24
  mean_u : ∀ t ∈ Icc 0 q, |F.av t (u t · - c t)| ≤ 1e-13
  mean_sq : ∀ t ∈ Icc 0 q, |F.av t (u t · ^ 2 - 1)| ≤ 1e-13

-- Left out here: 31 repetitive declarations (alg_m, alg_u, alg_wx, …, stein).
end
noncomputable section
open Cheb Finset
namespace Data
variable (D : Data) (a : ℝ) (f d e : ℕ) (t y : ℝ)

def res : ℝ :=
  if e = 0 then D.F2 1 0 t y / 2000 else
  if e = 1 then D.back t y * 10000000000000000000000000 else
  if e = 2 then D.fwd t y * (2500000000000000000000000000 * y ^ 10) else
  if e = 3 then
    (D.F2 1 0 t y - (1 - D.q * t ^ 2 * D.ah t) - D.stein t y (D.S 2 0 0 t y) (D.S 2 0 1 t y)) * 150000000000000
  else (D.F2 1 0 t y ^ 2 - 1 - D.stein t y (D.S 3 0 0 t y) (D.S 3 0 1 t y)) * 150000000000000

-- Left out here: 78 repetitive declarations (neg, OK, funs, …, short_small).
end Data
end
noncomputable section
open MeasureTheory ProbabilityTheory Real Many Set Filter Topology
namespace Ref
variable (R : Ref) {F Ft Fx Fxx : ℝ → ℝ → ℝ}

theorem short_weak : R.Short fun s t => ∀ x,
    R.Φ t x + s ^ 2 * R.γ (t + s ^ 2) / 2 * R.m t x ^ 2 - s ^ 2 * 2e-25 ≤
      ∫ z, R.Φ (t + s ^ 2) (R.step s t x z) ∂gauss := by
  have m := R.alg_m.ord near_self Pt.x
  --> m : Ord 0 fun p => R.m p.t p.x
  filter_upwards [R.short_ito R.gro_Φ R.alg_Φt R.dΦt R.dm R.du, R.short_small (ε := 1e-26)
    (f := fun s t x => s ^ 2 * (R.γ (t + s ^ 2) - R.γ t) * (R.m t x * R.m t x))
    ((Ord.s2.mul R.ord_γ).mul (m.mul m)) (by norm_num)] with s h1 h2 t ht ht' x
  --> s : ℝ
  --> h1 : ∀ t ∈ Icc 0 R.q, t + s ^ 2 ≤ R.q → ∀ (x : ℝ), |∫ (z : ℝ), R.Φ (t + s ^ 2) (R.step s t x z) ∂gauss - R.Φ t x - s ^ 2 * (R.Φt t x + R.γ t * R.m t x * R.m t x + R.u t x / 2)| ≤ s ^ 2 * 1e-26
  --> h2 : ∀ t ∈ Icc 0 R.q, t + s ^ 2 ≤ R.q → ∀ (x : ℝ), |s ^ 2 * (R.γ (t + s ^ 2) - R.γ t) * (R.m t x * R.m t x)| ≤ s ^ 2 * 1e-26
  --> t : ℝ;  ht : t ∈ Icc 0 R.q;  ht' : t + s ^ 2 ≤ R.q;  x : ℝ
  linarith [(abs_le.1 (h1 t ht ht' x)).1, (abs_le.1 (h2 t ht ht' x)).2, sq_nonneg s,
    mul_le_mul_of_nonneg_left (abs_le.1 (R.back t ht x)).1 (sq_nonneg s)]

-- Left out here: 19 repetitive declarations (short_strong, short_hopf, short_c, …, integral_mul_noise).
end Ref
variable {K j k : ℕ} {s : ℝ} {g g' : Fin K → ℝ} {A : (Fin K → ℝ) → ℝ}
namespace Ref
variable (R : Ref)

/-- `K` steps of duration `s ^ 2`, short enough for all the estimates of `Parisi/Step.lean`. -/
structure Grid (s : ℝ) (K : ℕ) : Prop where
  s0 : 0 < s
  small : s ^ 2 ≤ 1e-40
  last : tm s K = R.q
  weak : ∀ k < K, ∀ x, R.Φ (tm s k) x + s ^ 2 * R.γ (tm s (k + 1)) / 2 * R.m (tm s k) x ^ 2 - s ^ 2 * 2e-25 ≤
    ∫ z, R.Φ (tm s (k + 1)) (R.step s (tm s k) x z) ∂gauss
  strong : ∀ k < K, ∀ x M,
    ∫ z, (R.m (tm s (k + 1)) (R.step s (tm s k) x z) - (M + s * (R.u (tm s k) x * z))) ^ 2 ∂gauss ≤
      (1 + s ^ 2) * (R.m (tm s k) x - M) ^ 2 + s ^ 2 * 1e-27
  hopf : ∀ k < K, ∀ x, coleHopf (R.γ (tm s (k + 1))) (s ^ 2) (R.Φ (tm s (k + 1))) x ≤ R.Φ (tm s k) x + s ^ 2 * 2e-25
  c : ∀ k < K, ℝ → |R.c (tm s (k + 1)) - R.c (tm s k) + R.γ (tm s (k + 1)) * s ^ 2| ≤ s ^ 2 * 1e-26
  mom : ∀ k < K, ℝ →
    |R.mom (tm s (k + 1)) - R.mom (tm s k) - R.γ (tm s (k + 1)) * s ^ 2 * (tm s k + s ^ 2 / 2)| ≤ s ^ 2 * 1e-26
  fwd : ∀ k < K, ∀ g : ℝ → ℝ, Measurable g → (∀ x, |g x| ≤ 1) →
    |R.av (tm s k) (fun x => ∫ z, g (R.step s (tm s k) x z) ∂gauss) - R.av (tm s (k + 1)) g| ≤ s ^ 2 * 1.4e-24

-- Left out here: 420 repetitive declarations (eventually_grid, X, U, …, step_le).
end Ref
end
end QSK.Parisi
namespace QSK.Calm
noncomputable section
open MeasureTheory Real Set Many Chain Cheb Numerics Parisi QSK.Path
variable {a c h l m u x A : ℝ} {N e j : ℕ} [NeZero N] {f g g' : ℝ → ℝ}
variable (hP : Parisi.Facts) (hC : Calm.Facts)
include hC

theorem pressure_mem {D : ZMod N → ℝ} (F : Ferro a D) (x : ℝ) :
    pressure a D x - (sol hP).E x ∈ Icc (-2) (0.643 + 4e6 * ∫ h, |pressure a D h - (sol hP).E h| ∂ (sol hP).law) := by
  have up h x : pressure a D x ≤ pressure a D h + |x - h| := by
    have : (x - h) * mag a D x ≤ |x - h| := by grw [le_abs_self (_ * _), abs_mul, abs_mag_lt_one F.1, mul_one]
    linarith [pressure_tangent F.1 D x h]
  have lo x : |x| ≤ pressure a D x := by linarith [le_pressure F.1 D |x|, even_abs (pressure_neg a D) x, mass_nonneg F.1.le F.3]
  have t : Tame (pressure a D) := .mono (by tame) (continuous_of_deriv (hasDerivAt_pressure F.1 D)).measurable
    fun x => (abs_of_nonneg ((abs_nonneg x).trans (lo x))).trans_le (up 0 x)
  have E x := abs_le.1 (E_near hP hC x)
  --> E : ∀ (x : ℝ), -0.16 ≤ (sol hP).E x - rho x - 0.335 ∧ (sol hP).E x - rho x - 0.335 ≤ 0.16
  have r := abs_le_rho x
  --> r : |x| ≤ rho x
  have := step_le hP hC (x := min |x| 1.39) (c := rho x + 0.818 - pressure a D x) (hasDerivAt_const · 0)
    (t.sub ((sol hP).lin_Φ (sol hP).q).tame).abs (fun _ => abs_nonneg _) ⟨by positivity, min_le_right ..⟩ fun h ⟨m, m'⟩ => by
      --> h : ℝ;  x✝ : h ∈ Ioo (min |x| 1.39) (min |x| 1.39 + 1e-5);  m : min |x| 1.39 < h
      --> m' : h < min |x| 1.39 + 1e-5
      --> ⊢ 0 ≤ rho x + 0.818 - pressure a D x + |pressure a D h - (sol hP).Φ (sol hP).q h|
      have s := pow_le_pow_left₀ (m.le.trans' (by positivity)) m'.le 2
      --> s : h ^ 2 ≤ (min |x| 1.39 + 1e-5) ^ 2
      have : rho h + |(|x|) - h| ≤ rho x + 0.323 := by
        rcases min_cases |x| 1.39 with ⟨e, l⟩ | ⟨e, l⟩ <;> rw [e] at m m' s
        --> m : |x| < h;  m' : h < |x| + 1e-5;  s : h ^ 2 ≤ (|x| + 1e-5) ^ 2;  e : min |x| 1.39 = |x|
        --> l : |x| ≤ 1.39
        · have : rho h ≤ rho x + 0.1 := (sqrt_le_left (by linarith [rho_pos x])).2 (by linarith [rho_sq x, sq_abs x, rho_pos x])
          linarith [abs_of_neg (sub_neg.2 m)]
        --> m : 1.39 < h;  m' : h < 1.39 + 1e-5;  s : h ^ 2 ≤ (1.39 + 1e-5) ^ 2;  e : min |x| 1.39 = 1.39
        --> l : 1.39 < |x|
        · have : rho h ≤ 1.7124 := (sqrt_le_left (by norm_num)).2 (by linarith)
          rcases abs_choice (|x| - h) with e | e <;> linarith
      linarith [up h |x|, even_abs (pressure_neg a D) x, (E h).2, le_abs_self (pressure a D h - (sol hP).E h)]
  --> this : 0 - 0 ≤ 1e-5 * (rho x + 0.818 - pressure a D x) + 40 * ∫ (h : ℝ), |pressure a D h - (sol hP).Φ (sol hP).q h| ∂(sol hP).law
  exact ⟨by linarith only [lo x, (E x).2, rho_le x], by linarith [(E x).1]⟩

theorem pressure_near {D : ZMod N → ℝ} (F : Ferro a D) (l : ∫ h, |pressure a D h - (sol hP).E h| ∂ (sol hP).law ≤ 1e-8) (x : ℝ) :
    |pressure a D x - (sol hP).E x| ≤ 2 :=
  abs_le.2 ((pressure_mem hP hC F x).imp_right fun _ => by linarith)

-- Left out here: 150 repetitive declarations (mono, up, down, …, le_coleHopf).
end
end QSK.Calm
namespace QSK.Parisi
noncomputable section
open MeasureTheory ProbabilityTheory Real Many Filter
variable {K k : ℕ} {s γ Γ B : ℝ} {f f' g : ℝ → ℝ} {L : Steps}

/-- The tilted law is `exp (Γ f)` times a measure that decreases with `f`. -/
theorem mean_anti (hL : L.Valid) (hf : Lin f) (hf' : Lin f') (hg : Tame g) (l : ∀ x, f x ≤ f' x) (g0 : ∀ x, 0 ≤ g x)
    (h0 : γ ≤ Γ) (h1 : ∀ s ∈ L, γ ≤ s.1) (h2 : ∀ s ∈ L, s.1 ≤ Γ) (x : ℝ) :
    exp (γ * (L.flow f' x - L.flow f x)) * L.mean f' g x ≤ L.mean f (fun y => exp (Γ * (f' y - f y)) * g y) x := by
  induction L generalizing γ x with
  --> hL : Steps.Valid [];  h1 : ∀ s ∈ [], γ ≤ s.1;  h2 : ∀ s ∈ [], s.1 ≤ Γ
  --> ⊢ rexp (γ * (Steps.flow [] f' x - Steps.flow [] f x)) * Steps.mean [] f' g x ≤ Steps.mean [] f … x
  | nil => exact mul_le_mul_of_nonneg_right (exp_le_exp.2 (mul_le_mul_of_nonneg_right h0 (sub_nonneg.2 (l x)))) (g0 x)
  | cons s L ih =>
    --> s : ℝ × ℝ;  L : List (ℝ × ℝ)
    --> ih : ∀ {γ : ℝ}, Steps.Valid L → γ ≤ Γ → (∀ s ∈ L, γ ≤ s.1) → (∀ s ∈ L, s.1 ≤ Γ) → ∀ (x : ℝ), rexp (γ * (Steps.flow L f' x - Steps.flow L f x)) * Steps.mean L f' g x ≤ Steps.mean L f (fun y => rexp (Γ * (f' y - f y)) * g y) x
    --> hL : Steps.Valid (s :: L);  h1 : ∀ s_1 ∈ s :: L, γ ≤ s_1.1;  h2 : ∀ s_1 ∈ s :: L, s_1.1 ≤ Γ
    --> ⊢ rexp (γ * (Steps.flow (s :: L) f' x - Steps.flow (s :: L) f x)) * Steps.mean (s :: L) f' g x ≤ Steps.mean (s :: L) f … x
    obtain ⟨s0, -, hs, hL'⟩ := valid_cons.1 hL
    --> s0 : 0 < s.1;  hs : ∀ t ∈ L, s.1 ≤ t.1;  hL' : Steps.Valid L
    have := sub_nonneg.2 (flow_mono hL hf hf' l x)
    --> this : 0 ≤ Steps.flow (s :: L) f' x - Steps.flow (s :: L) f x
    have m0 := mean_mono hL hf' (.const 0) hg g0 x
    --> m0 : Steps.mean (s :: L) f' (fun x => 0) x ≤ Steps.mean (s :: L) f' g x
    simp only [mean_const hL hf'] at m0
    --> m0 : 0 ≤ Steps.mean (s :: L) f' g x
    rw [List.forall_mem_cons] at h1 h2
    --> h1 : γ ≤ s.1 ∧ ∀ x ∈ L, γ ≤ x.1;  h2 : s.1 ≤ Γ ∧ ∀ x ∈ L, x.1 ≤ Γ
    grw [h1.1, mul_sub, exp_sub, div_mul_eq_mul_div, div_le_iff₀' (exp_pos _)]
    --> ⊢ rexp (s.1 * Steps.flow (s :: L) f' x) * Steps.mean (s :: L) f' g x ≤ rexp (s.1 * Steps.flow (s :: L) f x) * …
    simp only [Steps.flow, Steps.mean, exp_mul_tilt]
    --> ⊢ ∫ (z : ℝ), rexp (s.1 * Steps.flow L f' (x + √s.2 * z)) * Steps.mean L f' g (x + √s.2 * z) ∂gauss ≤ ∫ (z : ℝ), rexp (s.1 * Steps.flow L f (x + √s.2 * z)) * Steps.mean L f … (x + √s.2 * z) ∂gauss
    refine integral_mono (by tame) (by tame) fun z => ?_
    --> z : ℝ
    --> ⊢ rexp (s.1 * Steps.flow L f' (x + √s.2 * z)) * Steps.mean L f' g (x + √s.2 * z) ≤ rexp (s.1 * Steps.flow L f (x + √s.2 * z)) * Steps.mean L f (fun y => rexp (Γ * (f' y - f y)) * g y) (x + √s.2 * z)
    have := ih hL' h2.1 hs h2.2 (x + √s.2 * z)
    --> this : rexp (s.1 * (Steps.flow L f' (x + √s.2 * z) - Steps.flow L f (x + √s.2 * z))) * Steps.mean L f' g (x + √s.2 * z) ≤ Steps.mean L f (fun y => rexp (Γ * (f' y - f y)) * g y) (x + √s.2 * z)
    rwa [mul_sub, exp_sub, div_mul_eq_mul_div, div_le_iff₀' (exp_pos _)] at this

/-- The tilted law is Lipschitz in the terminal condition. -/
theorem mean_sub_mean_le (hL : L.Valid) (hf : Lin f) (hf' : Lin f') (mg : Measurable g) (hg : ∀ x, |g x| ≤ B)
    (h0 : 0 ≤ Γ) (hΓ : ∀ s ∈ L, s.1 ≤ Γ) (x : ℝ) :
    L.mean f g x - L.mean f' g x ≤ 2 * B * L.mean f (fun y => |exp (Γ * (f' y - f y)) - 1|) x := by
  have tg : Tame g := Bdd.tame ⟨mg, B, hg⟩
  have hm := hf.max hf'
  --> hm : Lin fun x => max (f x) (f' x)
  have g0 y : 0 ≤ g y + B := by linarith [(abs_le.1 (hg y)).1]
  have g1 y : 0 ≤ B - g y := by linarith [(abs_le.1 (hg y)).2]
  have h1 := mean_anti hL hf' hm (g := fun y => exp (Γ * (f' y - max (f y) (f' y))) * (g y + B)) (by fun_prop)
    (fun _ => le_max_right ..) (fun y => mul_nonneg (exp_nonneg _) (g0 y)) h0 (fun s h => (hL.1 s h).1.le) hΓ x
  --> h1 : rexp (0 * (L.flow (fun x => max (f x) (f' x)) x - L.flow f' x)) * L.mean (fun x => max (f x) (f' x)) (fun y => rexp (Γ * (f' y - max (f y) (f' y))) * (g y + B)) x ≤ L.mean f' (fun y => rexp (Γ * (max (f y) (f' y) - f' y)) * (rexp (Γ * (f' y - max (f y) (f' y))) * (g y + B))) x
  have h2 := mean_anti hL hf hm (g := fun y => 2 * B - exp (Γ * (f' y - max (f y) (f' y))) * (g y + B)) (by fun_prop)
    (fun _ => le_max_left ..) (fun y => by
      --> y : ℝ  ⊢ 0 ≤ 2 * B - rexp (Γ * (f' y - max (f y) (f' y))) * (g y + B)
      linarith [g1 y, mul_le_of_le_one_left (g0 y)
        (exp_le_one_iff.2 (mul_nonpos_of_nonneg_of_nonpos h0 (sub_nonpos.2 (le_max_right (f y) (f' y)))))])
    h0 (fun s h => (hL.1 s h).1.le) hΓ x
  --> h2 : rexp (0 * (L.flow (fun x => max (f x) (f' x)) x - L.flow f x)) * L.mean (fun x => max (f x) (f' x)) (fun y => 2 * B - rexp (Γ * (f' y - max (f y) (f' y))) * (g y + B)) x ≤ L.mean f (fun y => rexp (Γ * (max (f y) (f' y) - f y)) * (2 * B - rexp (Γ * (f' y - max (f y) (f' y))) * (g y + B))) x
  replace h2 := h2.trans (mean_mono hL hf (k := fun y => B - g y + 2 * B * |exp (Γ * (f' y - f y)) - 1|) (by fun_prop)
    (by fun_prop) (fun y => by
      --> y : ℝ
      --> ⊢ rexp (Γ * (max (f y) (f' y) - f y)) * (2 * B - rexp (Γ * (f' y - max (f y) (f' y))) * (g y + B)) ≤ B - g y + 2 * B * |rexp (Γ * (f' y - f y)) - 1|
      rcases le_total (f y) (f' y) with h | h
      --> h : f y ≤ f' y
      · have := sub_nonneg.2 (one_le_exp (mul_nonneg h0 (sub_nonneg.2 h)))
        --> this : 0 ≤ rexp (Γ * (f' y - f y)) - 1
        simp only [max_eq_right h, sub_self, mul_zero, exp_zero, abs_of_nonneg this]
        --> ⊢ rexp (Γ * (f' y - f y)) * (2 * B - 1 * (g y + B)) ≤ B - g y + 2 * B * (rexp (Γ * (f' y - f y)) - 1)
        linarith [mul_nonneg this (g0 y)]
      --> h : f' y ≤ f y
      · have := sub_nonpos.2 (exp_le_one_iff.2 (mul_nonpos_of_nonneg_of_nonpos h0 (sub_nonpos.2 h)))
        --> this : rexp (Γ * (f' y - f y)) - 1 ≤ 0
        simp only [max_eq_left h, sub_self, mul_zero, exp_zero, abs_of_nonpos this]
        --> ⊢ 1 * (2 * B - rexp (Γ * (f' y - f y)) * (g y + B)) ≤ B - g y + 2 * B * -(rexp (Γ * (f' y - f y)) - 1)
        linarith [mul_nonpos_of_nonpos_of_nonneg this (g1 y)]) x)
  --> h2 : … ≤ L.mean f (fun y => B - g y + 2 * B * |rexp (Γ * (f' y - f y)) - 1|) x
  simp only [← mul_assoc, ← exp_add, ← mul_add, sub_add_sub_cancel, sub_self, mul_zero, zero_mul, exp_zero, one_mul] at h1 h2
  --> h1 : … ≤ L.mean f' (fun y => g y + B) x
  --> h2 : L.mean (fun x => max (f x) (f' x)) (fun y => 2 * B - rexp (Γ * (f' y - max (f y) (f' y))) * (g y + B)) x ≤ L.mean f (fun y => B - g y + 2 * B * |rexp (Γ * (f' y - f y)) - 1|) x
  simp (disch := fun_prop) only [mean_add hL hf', mean_sub hL, mean_add hL hf, mean_const_mul hL hf, mean_const hL] at h1 h2
  --> h1 : … ≤ L.mean f' g x + B
  --> h2 : 2 * B - L.mean (fun x => max (f x) (f' x)) (fun x => rexp (Γ * (f' x - max (f x) (f' x))) * (g x + B)) x ≤ B - L.mean f g x + 2 * B * L.mean f (fun x => |rexp (Γ * (f' x - f x)) - 1|) x
  linarith

theorem parisi_le_add (hL : L.Valid) (hf : Lin f) (hf' : Lin f') (hg : Tame g) (h0 : 0 < Γ) (hΓ : ∀ s ∈ L, s.1 ≤ Γ)
    (l : ∀ x, exp (Γ * (f' x - f x)) ≤ 1 + Γ * g x) : L.parisi f' ≤ L.parisi f + L.mean f g 0 := …  -- left out, as it's much like another proof

theorem abs_exp_le {x : ℝ} (h : |x| ≤ 2) : |exp (1.1 * x) - 1| ≤ 4.4 * |x| := by
  rcases le_total x 0 with h0 | h0
  --> h0 : x ≤ 0
  · rw [abs_of_nonpos h0, abs_le]
    --> ⊢ -(4.4 * -x) ≤ rexp (1.1 * x) - 1 ∧ rexp (1.1 * x) - 1 ≤ 4.4 * -x
    constructor <;> linarith [add_one_le_exp (1.1 * x), exp_le_one_iff.2 (by linarith : 1.1 * x ≤ 0)]
  --> h0 : 0 ≤ x
  have e : exp (2.2 : ℝ) ≤ 9.8 := by
    grw [show (2.2 : ℝ) = 1 + 1 + 0.2 by norm_num, exp_add, exp_add, exp_one_lt_d9, exp_one_lt_d9,
      exp_bound_div_one_sub_of_interval (x := 0.2) (by norm_num) (by norm_num)]
    --> ⊢ 2.7182818286 * 2.7182818286 * (1 / (1 - 0.2)) ≤ 9.8
    norm_num
  rw [abs_of_nonneg h0] at h ⊢
  --> h : x ≤ 2  ⊢ |rexp (1.1 * x) - 1| ≤ 4.4 * x
  have := convexOn_exp.2 (Set.mem_univ 0) (Set.mem_univ 2.2) (by linarith) (by linarith) (sub_add_cancel 1 (x / 2))
  --> this : rexp ((1 - x / 2) • 0 + (x / 2) • 2.2) ≤ (1 - x / 2) • rexp 0 + (x / 2) • rexp 2.2
  simp only [smul_eq_mul, exp_zero, show (1 - x / 2) * 0 + x / 2 * 2.2 = 1.1 * x by ring] at this
  --> this : rexp (1.1 * x) ≤ (1 - x / 2) * 1 + x / 2 * rexp 2.2
  exact abs_le.2 ⟨by linarith [add_one_le_exp (1.1 * x)], by linarith [mul_le_mul_of_nonneg_left e h0]⟩

namespace Ref

variable (R : Ref)

theorem lin_E : Lin R.E := R.lin_Φ _

/-- `k` steps of duration `s ^ 2`, with the value of `γ` at their right ends. -/
def steps (s : ℝ) (k : ℕ) : Steps := (List.range k).map fun j => (R.γ (tm s (j + 1)), s ^ 2)

theorem steps_succ : R.steps s (k + 1) = R.steps s k ++ [(R.γ (tm s (k + 1)), s ^ 2)] := by simp [steps, List.range_succ]

theorem time_steps : (R.steps s k).time = tm s k := by simp [steps, Steps.time, Function.comp_def, tm_eq]

/-- `L` is a fine step approximation of `γ`. -/
structure Approx (L : Steps) : Prop where
  valid : L.Valid
  time : L.time = R.q
  le : ∀ s ∈ L, s.1 ≤ R.γ R.q
  sum : |(L.map fun s => s.1 * s.2).sum - (1 - R.c R.q)| ≤ 1e-26
  moment : |L.moment 0 - R.mom R.q| ≤ 1e-26
  upper : L.parisi R.E ≤ R.val + 1e-25
  lower : ∀ f B, Lin f → (∀ x, |f x - R.E x| ≤ B) → R.val + ∫ x, f x - R.E x ∂ R.law - (B + 0.1) * 1e-24 ≤ L.parisi f

namespace Grid

variable {R} (G : R.Grid s K)
include G

theorem valid (hk : k ≤ K) : (R.steps s k).Valid := …  -- left out, as it's much like another proof

theorem sums (hk : k ≤ K) : |((R.steps s k).map fun s => s.1 * s.2).sum - (1 - R.c (tm s k))| ≤ tm s k * 1e-26 ∧
    |(R.steps s k).moment 0 - R.mom (tm s k)| ≤ tm s k * 1e-26 := …  -- left out, as it's much like another proof

theorem flow_le (hk : k ≤ K) : (R.steps s k).flow (R.Φ (tm s k)) 0 ≤ R.Φ 0 0 + tm s k * 2e-25 := …  -- left out, as it's much like another proof

theorem le_flow (hk : k ≤ K) (hf : Lin f) :
    R.Φ 0 0 + ∫ g, f (R.X s k g) - R.Φ (tm s k) (R.X s k g) ∂gaussPi (Fin K) - tm s k * 2e-25 ≤
      (R.steps s k).flow f 0 := by
  induction k generalizing f with
  --> hk : 0 ≤ K
  --> ⊢ R.Φ 0 0 + ∫ (g : Fin K → ℝ), f (R.X s 0 g) - R.Φ (tm s 0) (R.X s 0 g) ∂gaussPi (Fin K) - tm s 0 * 2e-25 ≤ (R.steps s 0).flow f 0
  | zero => simp [steps, tm, Steps.flow, X]
  | succ k ih =>
    --> ih : ∀ {f : ℝ → ℝ}, k ≤ K → Lin f → R.Φ 0 0 + ∫ (g : Fin K → ℝ), f (R.X s k g) - R.Φ (tm s k) (R.X s k g) ∂gaussPi (Fin K) - tm s k * 2e-25 ≤ (R.steps s k).flow f 0
    --> hk : k + 1 ≤ K
    --> ⊢ R.Φ 0 0 + ∫ (g : Fin K → ℝ), f (R.X s (k + 1) g) - R.Φ (tm s (k + 1)) (R.X s (k + 1) g) ∂gaussPi (Fin K) - tm s (k + 1) * 2e-25 ≤ (R.steps s (k + 1)).flow f 0
    rw [steps_succ, flow_append]
    --> ⊢ … ≤ (R.steps s k).flow (Steps.flow [(R.γ (tm s (k + 1)), s ^ 2)] f) 0
    refine le_trans ?_ (ih (by omega) (hf.coleHopf (R.γ (tm s (k + 1))) (s ^ 2)))
    --> ⊢ … ≤ R.Φ 0 0 + ∫ (g : Fin K → ℝ), Steps.flow [(R.γ (tm s (k + 1)), s ^ 2)] f (R.X s k g) - R.Φ (tm s k) (R.X s k g) ∂gaussPi (Fin K) - tm s k * 2e-25
    have := (integral_noise hk (fun g z => f (R.step s (tm s k) (R.X s k g) z))
      fun _ _ h => by simp only [R.dep_X k h]).trans_le (imono _ _ _ fun g => le_coleHopf (G.γ_pos hk) G.s0.le hf _ _)
    --> this : ∫ (g : Fin K → ℝ), f (R.step s (tm s k) (R.X s k g) (noise k g)) ∂gaussPi (Fin K) ≤ ∫ (x : Fin K → ℝ), coleHopf (R.γ (tm s (k + 1))) (s ^ 2) f (R.X s k x) + s ^ 2 * R.γ (tm s (k + 1)) / 2 * R.m (tm s k) (R.X s k x) ^ 2 ∂gaussPi (Fin K)
    have h := G.mean_Φ hk
    --> h : ∫ (g : Fin K → ℝ), R.Φ (tm s k) (R.X s k g) ∂gaussPi (Fin K) + s ^ 2 * R.γ (tm s (k + 1)) / 2 * ∫ (g : Fin K → ℝ), R.m (tm s k) (R.X s k g) ^ 2 ∂gaussPi (Fin K) - s ^ 2 * 2e-25 ≤ ∫ (g : Fin K → ℝ), R.Φ (tm s (k + 1)) (R.X s (k + 1) g) ∂gaussPi (Fin K)
    isplit at this ⊢
    --> this : … ≤ ∫ (a : Fin K → ℝ), coleHopf (R.γ (tm s (k + 1))) (s ^ 2) f (R.X s k a) ∂gaussPi (Fin K) + s ^ 2 * R.γ (tm s (k + 1)) / 2 * ∫ (a : Fin K → ℝ), R.m (tm s k) (R.X s k a) ^ 2 ∂gaussPi (Fin K)
    --> ⊢ R.Φ 0 0 + (∫ (a : Fin K → ℝ), f (R.X s (k + 1) a) ∂gaussPi (Fin K) - ∫ (a : Fin K → ℝ), R.Φ (tm s (k + 1)) (R.X s (k + 1) a) ∂gaussPi (Fin K)) - tm s (k + 1) * 2e-25 ≤ R.Φ 0 0 + (∫ (a : Fin K → ℝ), Steps.flow [(R.γ (tm s (k + 1)), s ^ 2)] f (R.X s k a) ∂gaussPi (Fin K) - ∫ (a : Fin K → ℝ), R.Φ (tm s k) (R.X s k a) ∂gaussPi (Fin K)) - tm s k * 2e-25
    simp only [X, tm, Steps.flow] at this h ⊢
    --> h : … + s ^ 2 * R.γ (tm s k + s ^ 2) / 2 * … - s ^ 2 * 2e-25 ≤ ∫ (g : Fin K → ℝ), R.Φ (tm s k + s ^ 2) (R.step s (tm s k) (R.X s k g) (noise k g)) ∂gaussPi (Fin K)
    --> this : … ≤ ∫ (a : Fin K → ℝ), coleHopf (R.γ (tm s k + s ^ 2)) (s ^ 2) f (R.X s k a) ∂gaussPi (Fin K) + s ^ 2 * R.γ (tm s k + s ^ 2) / 2 * …
    --> ⊢ R.Φ 0 0 + (∫ (a : Fin K → ℝ), f (R.step s (tm s k) (R.X s k a) (noise k a)) ∂gaussPi (Fin K) - ∫ (a : Fin K → ℝ), R.Φ (tm s k + s ^ 2) (R.step s (tm s k) (R.X s k a) (noise k a)) ∂gaussPi (Fin K)) - (tm s k + s ^ 2) * 2e-25 ≤ R.Φ 0 0 + (∫ (a : Fin K → ℝ), coleHopf (R.γ (tm s k + s ^ 2)) (s ^ 2) f (R.X s k a) ∂gaussPi (Fin K) - …) - tm s k * 2e-25
    linarith

theorem approx : R.Approx (R.steps s K) := by
  obtain ⟨h1, h2⟩ := G.sums le_rfl
  --> h1 : |(List.map (fun s => s.1 * s.2) (R.steps s K)).sum - (1 - R.c (tm s K))| ≤ tm s K * 1e-26
  --> h2 : |(R.steps s K).moment 0 - R.mom (tm s K)| ≤ tm s K * 1e-26
  have h3 := G.flow_le le_rfl
  --> h3 : (R.steps s K).flow (R.Φ (tm s K)) 0 ≤ R.Φ 0 0 + tm s K * 2e-25
  have q1 := R.q1
  --> q1 : R.q ≤ 0.35
  rw [G.last] at h1 h2 h3
  --> h1 : |(List.map (fun s => s.1 * s.2) (R.steps s K)).sum - (1 - R.c R.q)| ≤ R.q * 1e-26
  --> h2 : |(R.steps s K).moment 0 - R.mom R.q| ≤ R.q * 1e-26
  --> h3 : (R.steps s K).flow (R.Φ R.q) 0 ≤ R.Φ 0 0 + R.q * 2e-25
  refine ⟨G.valid le_rfl, R.time_steps.trans G.last, List.forall_mem_map.2 fun j hj => ?_, by linarith, by linarith,
    by unfold Steps.parisi Funs.val; linarith [(abs_le.1 h2).1], fun f B hf hB => ?_⟩
  --> j : ℕ;  hj : j ∈ List.range K  ⊢ (R.γ (tm s (j + 1)), s ^ 2).1 ≤ R.γ R.q
  · have := G.mem (List.mem_range.1 hj)
    --> this : tm s j.succ ∈ Set.Icc 0 R.q
    exact R.γ_le_γ this.1 this.2 le_rfl
  --> f : ℝ → ℝ;  B : ℝ;  hf : Lin f;  hB : ∀ (x : ℝ), |f x - R.E x| ≤ B
  --> ⊢ R.val + ∫ (x : ℝ), f x - R.E x ∂ R.law - (B + 0.1) * 1e-24 ≤ (R.steps s K).parisi f
  · have h4 := G.le_flow le_rfl hf
    --> h4 : R.Φ 0 0 + ∫ (g : Fin K → ℝ), f (R.X s K g) - R.Φ (tm s K) (R.X s K g) ∂gaussPi (Fin K) - tm s K * 2e-25 ≤ (R.steps s K).flow f 0
    rw [G.last] at h4
    --> h4 : R.Φ 0 0 + ∫ (g : Fin K → ℝ), f (R.X s K g) - R.Φ R.q (R.X s K g) ∂gaussPi (Fin K) - R.q * 2e-25 ≤ (R.steps s K).flow f 0
    unfold Steps.parisi Funs.val
    --> ⊢ R.Φ 0 0 - R.mom R.q / 2 + ∫ (x : ℝ), f x - R.E x ∂ R.law - (B + 0.1) * 1e-24 ≤ (R.steps s K).flow f 0 - (R.steps s K).moment 0 / 2
    linarith [(abs_le.1 h2).2, (abs_le.1 (G.tv_law (hf.sub (R.lin_Φ _)).1 hB)).1]

end Grid

theorem eventually_approx : ∀ᶠ K : ℕ in atTop, R.Approx (R.steps √(R.q / K) K) :=
  R.eventually_grid.mono fun _ => Grid.approx

namespace Approx

variable {R} (A : R.Approx L)
include A

theorem le' : ∀ s ∈ L, s.1 ≤ 1.1 := fun s h => (A.le s h).trans R.γ_le

theorem dual (mg : Measurable g) {k : ℝ → ℝ} (hk : Tame k) (hg : ∀ x, |g x| ≤ B) (hB : B ≤ 0.9)
    (l : ∀ x, g x + 1.1 * g x ^ 2 ≤ k x) : ∫ x, g x ∂ R.law - (B + 0.2) * 1e-24 ≤ L.mean R.E k 0 := by
  have lg := R.lin_E.add (Bdd.lin ⟨mg, B, hg⟩)
  --> lg : Lin fun x => R.E x + g x
  have h := A.lower _ B lg (by simpa)
  --> h : R.val + ∫ (x : ℝ), R.E x + g x - R.E x ∂ R.law - (B + 0.1) * 1e-24 ≤ L.parisi fun x => R.E x + g x
  simp only [add_sub_cancel_left] at h
  --> h : R.val + ∫ (x : ℝ), g x ∂ R.law - (B + 0.1) * 1e-24 ≤ L.parisi fun x => R.E x + g x
  linarith [A.upper, parisi_le_add A.valid R.lin_E lg hk (by norm_num) A.le' fun x => by
    --> x : ℝ  ⊢ rexp (1.1 * (R.E x + g x - R.E x)) ≤ 1 + 1.1 * k x
    rw [add_sub_cancel_left]
    --> ⊢ rexp (1.1 * g x) ≤ 1 + 1.1 * k x
    linarith [l x, (abs_le.1 (abs_exp_sub_one_sub_id_le (x := 1.1 * g x) (by grw [abs_mul, hg, hB]; norm_num))).2]]

theorem mean_abs_le (hf : Lin f) (h2 : ∀ x, |f x - R.E x| ≤ 2) :
    L.mean R.E (fun x => |f x - R.E x|) 0 ≤ 2.25 * ∫ x, |f x - R.E x| ∂ R.law + 7e-24 := by
  have := hf.1
  --> this : Measurable f
  have := A.dual (g := fun x => -0.25 * |f x - R.E x|) (k := fun x => -0.1125 * |f x - R.E x|) (B := 0.5) (by fun_prop)
    (by fun_prop) (fun x => by grw [abs_mul, abs_abs, h2]; norm_num) (by norm_num)
    fun x => by linarith [mul_le_mul_of_nonneg_left (h2 x) (abs_nonneg (f x - R.E x))]
  --> this : ∫ (x : ℝ), -0.25 * |f x - R.E x| ∂ R.law - (0.5 + 0.2) * 1e-24 ≤ L.mean R.E (fun x => -0.1125 * |f x - R.E x|) 0
  rw [integral_const_mul, mean_const_mul A.valid R.lin_E (by fun_prop)] at this
  --> this : -0.25 * ∫ (a : ℝ), |f a - R.E a| ∂ R.law - (0.5 + 0.2) * 1e-24 ≤ -0.1125 * L.mean R.E (fun x => |f x - R.E x|) 0
  have : 0 ≤ ∫ x, |f x - R.E x| ∂ R.law := by positivity
  linarith

/-- **R2**, the value. -/
theorem parisi_le (hf : Lin f) (h2 : ∀ x, |f x - R.E x| ≤ 2) :
    L.parisi f ≤ R.val + 9 * ∫ x, |f x - R.E x| ∂ R.law + 3e-23 := by
  have := parisi_le_add (g := fun x => 4 * |f x - R.E x|) A.valid R.lin_E hf (by fun_prop) (by norm_num) A.le'
    fun x => by linarith [(abs_le.1 (abs_exp_le (h2 x))).2]
  --> this : L.parisi f ≤ L.parisi R.E + L.mean R.E (fun x => 4 * |f x - R.E x|) 0
  rw [mean_const_mul A.valid R.lin_E (by fun_prop)] at this
  --> this : L.parisi f ≤ L.parisi R.E + 4 * L.mean R.E (fun x => |f x - R.E x|) 0
  linarith [A.upper, A.mean_abs_le hf h2]

theorem le_mean (hf : Lin f) (h2 : ∀ x, |f x - R.E x| ≤ 2) (mg : Measurable g) (hg : ∀ x, |g x| ≤ B) :
    ∫ x, g x ∂ R.law - L.mean f g 0 ≤ B * (1e-12 + 20 * ∫ x, |f x - R.E x| ∂ R.law) := by
  rcases ((abs_nonneg _).trans (hg 0)).eq_or_lt with rfl | B0
  --> hg : ∀ (x : ℝ), |g x| ≤ 0
  --> ⊢ ∫ (x : ℝ), g x ∂ R.law - L.mean f g 0 ≤ 0 * (1e-12 + 20 * ∫ (x : ℝ), |f x - R.E x| ∂ R.law)
  · simp [show g = fun _ => 0 from funext (by simpa using hg), mean_const A.valid hf]
  --> B0 : 0 < B
  have tg : Tame g := Bdd.tame ⟨mg, B, hg⟩
  have lE := R.lin_E
  --> lE : Lin R.E
  have l x : |4e-13 / B * g x| ≤ 4e-13 := by grw [abs_mul, hg, abs_of_pos (by positivity), div_mul_cancel₀ _ B0.ne']
  have h := A.dual (k := fun x => 4e-13 / B * g x + 1.1 * 4e-13 ^ 2) (by fun_prop) (by fun_prop) l (by norm_num)
    fun x => by grw [← sq_abs, l]
  --> h : ∫ (x : ℝ), 4e-13 / B * g x ∂ R.law - (4e-13 + 0.2) * 1e-24 ≤ L.mean R.E (fun x => 4e-13 / B * g x + 1.1 * 4e-13 ^ 2) 0
  rw [integral_const_mul, mean_add A.valid lE (by fun_prop) (.const _), mean_const_mul A.valid lE tg,
    mean_const A.valid lE] at h
  --> h : 4e-13 / B * ∫ (a : ℝ), g a ∂ R.law - (4e-13 + 0.2) * 1e-24 ≤ 4e-13 / B * L.mean R.E g 0 + (fun x => 1.1 * 4e-13 ^ 2) 0
  replace h := mul_le_mul_of_nonneg_left h B0.le
  --> h : B * (4e-13 / B * ∫ (a : ℝ), g a ∂ R.law - (4e-13 + 0.2) * 1e-24) ≤ B * (4e-13 / B * L.mean R.E g 0 + (fun x => 1.1 * 4e-13 ^ 2) 0)
  simp only [mul_sub, mul_add, ← mul_assoc, mul_div_cancel₀ _ B0.ne'] at h
  --> h : 4e-13 * ∫ (a : ℝ), g a ∂ R.law - (B * 4e-13 + B * 0.2) * 1e-24 ≤ 4e-13 * L.mean R.E g 0 + B * 1.1 * 4e-13 ^ 2
  have h1 := mean_sub_mean_le A.valid lE hf mg hg (by norm_num) A.le' 0
  --> h1 : L.mean R.E g 0 - L.mean f g 0 ≤ 2 * B * L.mean R.E (fun y => |rexp (1.1 * (f y - R.E y)) - 1|) 0
  grw [mean_mono A.valid lE (by fun_prop) (by fun_prop) fun x => abs_exp_le (h2 x), mean_const_mul A.valid lE (by fun_prop),
    A.mean_abs_le hf h2] at h1
  --> h1 : L.mean R.E g 0 - L.mean f g 0 ≤ 2 * B * (4.4 * (2.25 * ∫ (x : ℝ), |f x - R.E x| ∂ R.law + 7e-24))
  have : 0 ≤ B * ∫ x, |f x - R.E x| ∂ R.law := by positivity
  linarith

/-- **R2**, the law. -/
theorem mean_near (hf : Lin f) (h2 : ∀ x, |f x - R.E x| ≤ 2) (mg : Measurable g) (hg : ∀ x, |g x| ≤ B) :
    |L.mean f g 0 - ∫ x, g x ∂ R.law| ≤ B * (1e-12 + 20 * ∫ x, |f x - R.E x| ∂ R.law) := by
  have h := A.le_mean hf h2 (mg.const_mul (-1)) (B := B) (by simpa)
  --> h : ∫ (x : ℝ), -1 * g x ∂ R.law - L.mean f (fun x => -1 * g x) 0 ≤ B * (1e-12 + 20 * ∫ (x : ℝ), |f x - R.E x| ∂ R.law)
  rw [integral_const_mul, mean_const_mul A.valid hf (Bdd.tame ⟨mg, B, hg⟩)] at h
  --> h : -1 * ∫ (a : ℝ), g a ∂ R.law - -1 * L.mean f g 0 ≤ B * (1e-12 + 20 * ∫ (x : ℝ), |f x - R.E x| ∂ R.law)
  exact abs_sub_le_iff.2 ⟨by linarith, A.le_mean hf h2 mg hg⟩

-- Left out here: 28 repetitive declarations (Stair, area, full, …, form).
end Approx
end Ref
end
end QSK.Parisi
namespace QSK.Concave
noncomputable section
open Set Chain QSK.Path
variable {a : ℝ} {N : ℕ} [NeZero N] {𝔉 : Family} (K₀ K : State 𝔉 a N)

/-- The reference state. -/
structure Base : Prop where
  Γ : 𝔉.Γ ≤ 1.1
  even : K₀.D.Even
  ϑ : K₀.ϑ = 0
  T : |K₀.T - 1| ≤ 1e-8
  R : (mass a fun τ => |K₀.R τ|) + |K₀.Q| ≤ 6e-8

/-- The bounds on the coefficients of the rate equations. -/
structure Signs : Prop where
  ϑ_nonneg : 0 ≤ K.ϑ
  κ_nonneg : ∀ τ, 0 ≤ K.κ τ
  neg_t : ∀ τ, -K.t τ ≤ 3 * K.T
  c₁_le : K.c₁ + 𝔉.Γ * K.X ≤ 7 * max K.T 1
  t_le : ∃ t₁ : ZMod N → ℝ, 2 * mass a t₁ ≤ K.c₁ ∧ ∀ τ, t₁ τ ∈ Icc 0 (2 * K.κ τ) ∧ K.t τ ≤ t₁ τ ∧ K.t τ + 0.05 ≤ 2 * t₁ τ

/-- `G` controls the displacement `(δ, x)`, and its pairing with the residual `R`. -/
structure Controls (a : ℝ) (R δ : ZMod N → ℝ) (x err G : ℝ) : Prop where
  nonneg : 0 ≤ G
  short : 1.1 * x ^ 2 ≤ dot a δ δ + 100 * G
  long : x ^ 2 ≤ dot a δ δ / 1000 + 400 * G
  nash : dot a δ δ ≤ 12 * (mass a δ + 1e-6) * √G + 300 * G
  resid : ∀ θ ∈ Ioc 0 1, |dot a R fun τ => δ τ - x| ≤ θ * G / 4 + err / θ

-- Left out here: 67 repetitive declarations (Near, Gain, dT, …, EG).
end
end QSK.Concave
namespace QSK.Local
noncomputable section
open Set Chain QSK.Path
variable {N : ℕ} [NeZero N]

/-- The step is short and the circle is long. -/
structure Fine (a : ℝ) (N : ℕ) : Prop where
  pos : 0 < a
  small : a ≤ 1e-9
  long : 1e9 ≤ a * N

/-- What is needed about the spectrum of the reference bath. -/
structure Ohmic (a : ℝ) (D : ZMod N → ℝ) : Prop extends Fine a N where
  le : ∀ τ, D τ ≤ 0.7
  mass_ge : 0.857 ≤ mass a D
  far : (mass a fun τ => min (D τ) 1e-8) ≤ 4e-4
  symbol : ∀ k : ℕ, 2 * k ≤ N → ∀ u > 0, u + 1e-5 ≤ 2 * Real.pi / (a * N) * k → u ≤ (2.04 + 1.2 * u) * (mass a D - ft a D k)

structure Resid (a : ℝ) (R : ZMod N → ℝ) (b : ℝ) : Prop where
  ft_le : ∀ k, 2 * k ≤ N → |ft a R k| ≤ b
  dot_le : dot a R R ≤ b ^ 2

/-- `G` is nowhere far below `D`. -/
structure Floor (a A : ℝ) (D G : ZMod N → ℝ) : Prop where
  A_le : A ≤ 0.0051
  mem : ∀ τ, G τ ∈ Icc 0 1
  near : (mass a fun τ => max (D τ - G τ) 0) ≤ 1.01 * A + 1e-7

/-- What is needed about the state at which the form is evaluated. -/
structure Tight {a : ℝ} {𝔉 : Family} (K : State 𝔉 a N) : Prop extends Fine a N where
  Γ : 𝔉.Γ ≤ 1.036
  ϑ : 0 ≤ K.ϑ
  z : K.z 0 ≤ 1.686
  Ez : 0.85 ≤ K.law.E K.z
  score : ∀ h > 0, (0.94 * K.m h + 0.55 * K.m h ^ 3 + 0.9 * K.m h ^ 5) * K.law.p h ≤ K.law.u h
  cov : ∀ τ, K.law.B K.z (K.G τ) ≤ 𝔉.Γ * (K.law.E (fun h => K.z h * K.G τ h) - K.law.E K.z * K.law.E (K.G τ))

end

end QSK.Local
end

section -- Calm.Base
/-! What is known about the reference bath for the law `p̃` holds for the law of the flow. -/

namespace QSK.Calm

open MeasureTheory Real Set Many Chain Parisi QSK.Path Concave Boson

variable {a b c q x B κ η : ℝ} {N : ℕ} [NeZero N] {𝔉 : Family} {L : ℝ → Steps} {K : State 𝔉 a N} {hP : Parisi.Facts} {φ : ℝ → ℝ}

theorem dot_comm (a : ℝ) (f g : ZMod N → ℝ) : dot a f g = dot a g f := by simp only [dot, mul_comm (f _)]

/-- `Approx.parisi_le` with a better constant. -/
theorem parisi_le_sharp {R : Ref} {L : Steps} (A : R.Approx L) (hf : Lin φ) (h : ∀ x, φ x - R.E x ∈ Icc (-2) 0.65) :
    L.parisi φ ≤ R.val + 1.5 * ∫ x, |φ x - R.E x| ∂ R.law + 7e-23 := by
  have := hf.1
  --> this : Measurable φ
  have h2 x : |φ x - R.E x| ≤ 2 := abs_le.2 ⟨(h x).1, (h x).2.trans (by norm_num)⟩
  have d := A.dual (g := fun x => -0.005 * |φ x - R.E x|) (k := fun x => -0.00494 * |φ x - R.E x|) (B := 0.01) (by fun_prop)
    (by fun_prop) (fun x => by grw [abs_mul, abs_abs, h2]; norm_num) (by norm_num)
    fun x => by linarith [mul_le_mul_of_nonneg_left (h2 x) (abs_nonneg (φ x - R.E x)), abs_nonneg (φ x - R.E x)]
  --> d : ∫ (x : ℝ), -5e-3 * |φ x - R.E x| ∂ R.law - (1e-2 + 0.2) * 1e-24 ≤ L.mean R.E (fun x => -494e-5 * |φ x - R.E x|) 0
  have e {x : ℝ} (l : x ≤ 0.65) : exp (1.1 * x) ≤ 1 + 1.1 * (1.48 * |x|) := by
    rcases le_total x 0 with x0 | x0
    --> x0 : x ≤ 0
    · exact (exp_le_one_iff.2 (by linarith)).trans (le_add_of_nonneg_right (by positivity))
    --> x0 : 0 ≤ x
    have := exp_bound' (x := 1.1 * x) (n := 3) (by positivity) (by linarith) (by decide)
    --> this : rexp (1.1 * x) ≤ ∑ m ∈ Finset.range 3, (1.1 * x) ^ m / ↑m.factorial + (1.1 * x) ^ 3 * (↑3 + 1) / (↑(Nat.factorial 3) * ↑3)
    simp only [Finset.sum_range_succ, Finset.sum_range_zero, Nat.factorial] at this
    --> this : rexp (1.1 * x) ≤ 0 + (1.1 * x) ^ 0 / ↑1 + (1.1 * x) ^ 1 / ↑(Nat.succ 0 * 1) + (1.1 * x) ^ 2 / ↑(Nat.succ 1 * (Nat.succ 0 * 1)) + (1.1 * x) ^ 3 * (↑3 + 1) / (↑(Nat.succ 2 * (Nat.succ 1 * (Nat.succ 0 * 1))) * ↑3)
    push_cast at this
    --> this : rexp (1.1 * x) ≤ 0 + (1.1 * x) ^ 0 / 1 + (1.1 * x) ^ 1 / 1 + (1.1 * x) ^ 2 / 2 + (1.1 * x) ^ 3 * (3 + 1) / (6 * 3)
    linarith only [this, le_abs_self x, x0, mul_le_mul_of_nonneg_left l x0, mul_le_mul_of_nonneg_left l (sq_nonneg x)]
  have p := parisi_le_add A.valid R.lin_E hf (by fun_prop) (by norm_num) A.le' fun x => e (h x).2
  --> p : L.parisi φ ≤ L.parisi R.E + L.mean R.E (fun x => 1.48 * |φ x - R.E x|) 0
  rw [mean_const_mul A.valid R.lin_E (by fun_prop)] at d p
  --> d : … ≤ -494e-5 * L.mean R.E (fun x => |φ x - R.E x|) 0
  --> p : L.parisi φ ≤ L.parisi R.E + 1.48 * L.mean R.E (fun x => |φ x - R.E x|) 0
  rw [integral_const_mul] at d
  --> d : -5e-3 * ∫ (a : ℝ), |φ a - R.E a| ∂ R.law - (1e-2 + 0.2) * 1e-24 ≤ …
  have : 0 ≤ ∫ x, |φ x - R.E x| ∂ R.law := by positivity
  linarith [A.upper]

/-- `K` is the reference state. -/
structure Centre (hP : Parisi.Facts) (L : ℝ → Steps) (K : State 𝔉 a N) (q c κ b η : ℝ) : Prop where
  facts : Calm.Facts
  of : 𝔉.Of (sol hP) c L
  good : Good (sol hP).law (sol hP).E (sol hP).E' q c κ b η a K.D
  q_eq : K.q = (sol hP).q
  η_le : η ≤ 1e-16
  b_mem : b ∈ Ioc 0 2e-10
  κ_ge : 7 * b / √κ ≤ 5.8e-8

namespace Centre
variable (C : Centre hP L K q c κ b η)
include C

theorem c_eq : K.c = c := by rw [K.c_eq, C.q_eq, C.of.c_eq _ le_rfl, sub_self, mul_zero, sub_zero]

theorem ϑ : K.ϑ = 0 := sub_eq_zero.2 (C.c_eq.trans C.good.mass_eq.symm)

theorem close : Close (sol hP) K.toSite K.toSite 0 := ⟨C.ϑ, C.good.susc_le 0, C.good.mag_near, C.ϑ.ge, by simp [mass]⟩

theorem f_near : (∀ x, |K.f x - (sol hP).E x| ≤ 2) ∧ ∫ x, |K.f x - (sol hP).E x| ∂ (sol hP).law ≤ η :=
  K.f_of_zero C.ϑ ▸ ⟨pressure_near hP C.facts K.ferro (C.good.energy.trans (C.η_le.trans (by norm_num))), C.good.energy⟩

theorem F_le : K.F ≤ (sol hP).val + 1.5 * η + 7e-23 - c * (sol hP).q / 2 - dot a K.D K.D / 4 := by
  grw [State.F, C.c_eq, C.q_eq, C.of.P, parisi_le_sharp C.of.approx K.lin_f fun x => K.f_of_zero C.ϑ ▸
    (pressure_mem hP C.facts K.ferro x).imp_right fun _ => by linarith [C.good.energy, C.η_le], C.f_near.2]

theorem mean_near (t : Continuous φ) (e : ∀ h, φ (-h) = φ h) (l : ∀ h, φ h ∈ Icc x B) :
    |K.law.E φ - ∫ h, φ h ∂ (sol hP).law| ≤ (B - x) * 5.01e-13 := …  -- left out, as it's much like another proof

theorem dot_near (w : ZMod N → ℝ) (l : ∀ h, dot a w (K.G · h) ∈ Icc x B) :
    |dot a w fun τ => K.R τ - resid (sol hP).law a K.D τ| ≤ (B - x) * 5.01e-13 := …  -- left out, as it's much like another proof

omit C in
theorem dot_G {w : ZMod N → ℝ} (l : ∀ τ, |w τ| ≤ B) (h : ℝ) : |dot a w (K.G · h)| ≤ B * K.χ h := …  -- left out, as it's much like another proof

theorem dot_mem {w : ZMod N → ℝ} (l : ∀ τ, |w τ| ≤ B) (h : ℝ) : dot a w (K.G · h) ∈ Icc (-(B * 1.68)) (B * 1.68) := …  -- left out, as it's much like another proof

theorem resid : Local.Resid a K.R (b + 1e-12) := by
  have ha := K.ferro.1.le
  --> ha : 0 ≤ a
  refine ⟨fun k hk => ?_, ?_⟩
  --> k : ℕ;  hk : 2 * k ≤ N  ⊢ |ft a K.R k| ≤ b + 1e-12
  · have := C.dot_near (wave k) fun h => ⟨cm_ft_nonneg (K.ferro.cm_corr C.good.cm _) ha k, (C.dot_mem (fun _ => abs_cos_le_one _) h).2⟩
    --> this : |dot a (wave k) fun τ => K.R τ - Boson.resid (sol hP).law a K.D τ| ≤ (1 * 1.68 - 0) * 501e-15
    rw [dot_comm, dot_sub', dot_comm, dot_comm a _ (wave k), ← ft, ← ft] at this
    --> this : |ft a K.R k - ft a (Boson.resid (sol hP).law a K.D) k| ≤ (1 * 1.68 - 0) * 501e-15
    linarith [C.good.ft_le k hk, (abs_sub_abs_le_abs_sub ..).trans this]
  --> ⊢ dot a K.R K.R ≤ (b + 1e-12) ^ 2
  have l τ := C.mean_near (by l1) (K.G_neg τ) fun h => ⟨K.G_nonneg τ h, (K.G_le τ h).trans (sub_le_self _ (sq_nonneg _))⟩
  --> l : ∀ (τ : ZMod N), |K.law.E (K.G τ) - ∫ (h : ℝ), K.G τ h ∂(sol hP).law| ≤ (1 - 0) * 501e-15
  have l := le_of_abs_le (C.dot_near (fun τ => K.R τ - Boson.resid (sol hP).law a K.D τ) (C.dot_mem fun τ => by
    --> τ : ZMod N  ⊢ |K.R τ - Boson.resid (sol hP).law a K.D τ| ≤ ?m.343
    simpa only [State.R, Boson.resid, sub_sub_sub_cancel_right, Site.G, K.y_of_zero C.ϑ] using l τ))
  --> l : (dot a (fun τ => K.R τ - Boson.resid (sol hP).law a K.D τ) fun τ => K.R τ - Boson.resid (sol hP).law a K.D τ) ≤ ((1 - 0) * 501e-15 * 1.68 - -((1 - 0) * 501e-15 * 1.68)) * 501e-15
  have l' := C.good.dot_le
  --> l' : dot a (Boson.resid (sol hP).law a K.D) (Boson.resid (sol hP).law a K.D) ≤ b ^ 2
  generalize Boson.resid _ a K.D = r at l l'
  --> r : ZMod N → ℝ;  l : (dot a (fun τ => K.R τ - r τ) fun τ => K.R τ - r τ) ≤ …;  l' : dot a r r ≤ b ^ 2
  have k : (mass a fun τ => 1e-12 * b * (K.R τ * K.R τ)) ≤
      mass a fun τ => (b + 1e-12) * (1e-12 * (r τ * r τ) + b * ((K.R τ - r τ) * (K.R τ - r τ))) :=
    mass_mono ha fun τ => by linear_combination sq_nonneg (1e-12 * r τ - b * (K.R τ - r τ))
  simp only [mass_left, mass_add', ← dot_eq_mass] at k
  --> k : 1e-12 * b * dot a K.R K.R ≤ (b + 1e-12) * (1e-12 * dot a r r + b * dot a (fun τ => K.R τ - r τ) fun τ => K.R τ - r τ)
  have b0 := C.b_mem.1
  --> b0 : 0 < b
  exact le_of_mul_le_mul_left (by linear_combination 1e12 * k + (b + 1e-12) * (l' + 1e12 * b * l.trans (c := 1e-24) (by norm_num))) b0

theorem base : Base K := by
  refine ⟨(Γ_le C.facts C.of).trans (by norm_num), cm_even C.good.cm, C.ϑ, ?_, ?_⟩
  --> ⊢ |K.T - 1| ≤ 1e-8
  · have := C.mean_near (by l1) (by simp [K.χ_neg]) fun h => ⟨sq_nonneg _, pow_le_pow_left₀ (K.χ_pos h).le (C.good.susc_le _) 2⟩
    --> this : |(K.law.E fun h => K.χ h ^ 2) - ∫ (h : ℝ), K.χ h ^ 2 ∂(sol hP).law| ≤ (1.68 ^ 2 - 0) * 501e-15
    simp only [State.T, Site.z, Site.y', C.ϑ, zero_mul, sub_zero, inv_one, mul_one, ← sq, Site.χ, K.y_of_zero] at this ⊢
    --> this : |(K.law.E fun h => susc a K.D h ^ 2) - ∫ (h : ℝ), susc a K.D h ^ 2 ∂(sol hP).law| ≤ 1.68 ^ 2 * 501e-15
    --> ⊢ |(K.law.E fun h => susc a K.D h ^ 2) - 1| ≤ 1e-8
    grw [abs_sub_le _ _ 1, this, C.good.susc_sq, C.b_mem.2]
    --> ⊢ 1.68 ^ 2 * 501e-15 + (1e-9 + 32 * 2e-10) ≤ 1e-8
    norm_num
  --> ⊢ (mass a fun τ => |K.R τ|) + |K.Q| ≤ 6e-8
  · have Q := C.resid.ft_le 0 N.zero_le
    --> Q : |ft a K.R 0| ≤ b + 1e-12
    rw [ft_zero, K.mass_R, C.ϑ, zero_mul, add_zero] at Q
    --> Q : |K.Q| ≤ b + 1e-12
    have s (x : ℝ) : |x / (|x|)| ≤ 1 := by rw [abs_div, abs_abs]; /-> ⊢ |x| / |x| ≤ 1 -/ exact div_self_le_one _
    have l := le_of_abs_le (C.dot_near _ (C.dot_mem fun τ => s (K.R τ)))
    --> l : (dot a (fun τ => K.R τ / |K.R τ|) fun τ => K.R τ - Boson.resid (sol hP).law a K.D τ) ≤ (1 * 1.68 - -(1 * 1.68)) * 501e-15
    have k (x y : ℝ) : |x| ≤ x / |x| * (x - y) + |y| := by
      grw [mul_sub, le_abs_self (_ * y), abs_mul, s, div_mul_eq_mul_div, ← abs_mul_abs_self, mul_self_div_self]
      --> ⊢ |x| ≤ |x| - 1 * |y| + |y|
      simp
    grw [Q, mass_mono K.ferro.1.le fun τ => k _ (Boson.resid (sol hP).law a K.D τ), mass_add', ← dot_eq_mass, l, C.good.mass_le, C.κ_ge, C.b_mem.2]
    --> ⊢ (1 * 1.68 - -(1 * 1.68)) * 501e-15 + (58e-9 + 1e-9) + (2e-10 + 1e-12) ≤ 6e-8
    norm_num

-- Left out here: 429 repetitive declarations (exists_ramp, card_near_le, consistent_of_uniform, …, round_one).
end Centre
end QSK.Calm
namespace QSK.Concave
open Set Chain QSK.Path
variable {a p q r x z A G X₀ X₁ err : ℝ} {N : ℕ} [NeZero N] {𝔉 : Family} {K K' : State 𝔉 a N} {δ R : ZMod N → ℝ}
namespace Stiff
variable (H : Stiff K K' R δ x err A G X₀ X₁)
include H

theorem small (hϑ : K.ϑ + mass a δ ≤ 8.4e-4) (hn : dot a δ δ ≤ 1.6e-8) : dot a δ δ ≤ 0.0107 * √G := by
  rcases le_total √G 1.5e-6 with h | h
  --> h : √G ≤ 15e-7
  · linarith [H.nash, Real.sq_sqrt H.nonneg, mul_le_mul_of_nonneg_left h G.sqrt_nonneg, G.sqrt_nonneg,
      mul_le_mul_of_nonneg_left ((le_add_of_nonneg_left H.top.1).trans hϑ) G.sqrt_nonneg]
  --> h : 15e-7 ≤ √G
  · linarith

-- Left out here: 188 repetitive declarations (round_two, exists_controls, bell, …, frequently_region).
end Stiff
end QSK.Concave
namespace QSK.Ref
open Boson Numerics Finset

/-- The reference bath. -/
noncomputable def bath (h : Facts) : Modes sb_K where
  Ω k l := sb_Om k l
  v k := sb_v k
  d k := sb_d k
  κ := sb_kappa
  κ_pos := by norm_num [sb_kappa]
  κ_le := by norm_num [sb_kappa]
  symm := cauchy_symm (sb_lam ·) (sb_v ·)
  gap z := by
    --> ⊢ 0 ≤ ∑ k, ∑ l, z k * (sb_Om ↑k ↑l - 2.1 * sb_v ↑k * sb_v ↑l - if k = l then 1.01 * sb_kappa else 0) * z l
    simpa only [sum_range, Fin.is_lt, dif_pos, Fin.val_inj] using h.1.2 fun k => if h : k < sb_K then z ⟨k, h⟩ else 0
  solve k := by
    --> ⊢ ∑ l, sb_Om ↑k ↑l * sb_d ↑l = sb_v ↑k
    simpa only [sb_d, prod_range, Fin.val_inj, cauchy, sb_Om] using cauchy_solve (lam := (sb_lam ·)) (v := (sb_v ·))
      (fun k => (h.1.1 k k.2).1) (StrictAnti.injective fun l k => (h.1.1 k k.2).2.2 l) (fun k => (h.1.1 k k.2).2.1.ne') k

theorem bath_c (h : Facts) : (bath h).c = sb_c := by rw [sb_c, sum_range]; /-> ⊢ (bath h).c = 2 * ∑ i, sb_d ↑i * sb_v ↑i -/ rfl

end QSK.Ref
end

section -- Local.Spectrum
/-! Trial vectors show that a bath of finitely many modes is `Ohmic`. -/

namespace QSK.Local

noncomputable section

open Set Real Filter Topology Matrix Chain QSK.Path Boson

variable {N K k : ℕ} [NeZero N] {a e μ T : ℝ} (B : Modes K)

/-- A lower bound on `D̂(0) - D̂(μ)`. -/
def trial (X : Fin K → ℝ) (μ : ℝ) : ℝ := letI Y := of B.Ω *ᵥ X
  2 * (2 * B.v ⬝ᵥ X - X ⬝ᵥ Y - Y ⬝ᵥ of B.Ω *ᵥ Y / μ ^ 2)

structure Spectrum : Prop where
  v : B.v ⬝ᵥ B.v ≤ 0.66
  d : B.d ⬝ᵥ B.d ≤ 2.5
  c : 0.857 ≤ B.c
  symbol : ∃ (J : ℕ) (ν s : ℕ → ℝ), ν 0 ≤ 1e-5 ∧ 1 ≤ 1.2 * s J ∧ ∀ j ≤ J, (∃ X, trial B X (0.999 * ν j) = s j) ∧
    ν j ∈ Ioc 0 100 ∧ ν (j + 1) - 1e-5 ≤ (2.04 + 1.2 * (ν (j + 1) - 1e-5)) * s j

theorem trial_le (X : Fin K → ℝ) (μ0 : 0 < μ) : trial B X μ ≤ B.c - B.hat μ := by
  rw [← B.O_transpose X, trial, ← B.O_g, B.c_eq_sum, Modes.hat]
  --> ⊢ 2 * (2 * B.O *ᵥ B.g ⬝ᵥ B.O *ᵥ B.Oᵀ *ᵥ X - B.O *ᵥ B.Oᵀ *ᵥ X ⬝ᵥ of B.Ω *ᵥ B.O *ᵥ B.Oᵀ *ᵥ X - of B.Ω *ᵥ B.O *ᵥ B.Oᵀ *ᵥ X ⬝ᵥ of B.Ω *ᵥ of B.Ω *ᵥ B.O *ᵥ B.Oᵀ *ᵥ X / μ ^ 2) ≤ 2 * ∑ k, B.g k ^ 2 / B.ω k - 2 * ∑ k, B.g k ^ 2 * (B.ω k / (B.ω k ^ 2 + μ ^ 2))
  generalize B.Oᵀ *ᵥ X = x
  --> x : Fin K → ℝ
  --> ⊢ 2 * (2 * B.O *ᵥ B.g ⬝ᵥ B.O *ᵥ x - B.O *ᵥ x ⬝ᵥ of B.Ω *ᵥ B.O *ᵥ x - of B.Ω *ᵥ B.O *ᵥ x ⬝ᵥ of B.Ω *ᵥ of B.Ω *ᵥ B.O *ᵥ x / μ ^ 2) ≤ …
  simp only [B.Ω_O, B.O_dot]
  --> ⊢ 2 * (2 * B.g ⬝ᵥ x - x ⬝ᵥ (B.ω * x) - (B.ω * x) ⬝ᵥ (B.ω * (B.ω * x)) / μ ^ 2) ≤ …
  simp only [dotProduct, Pi.mul_apply, Finset.mul_sum, Finset.sum_div, ← Finset.sum_sub_distrib]
  --> ⊢ ∑ i, 2 * (2 * (B.g i * x i) - x i * (B.ω i * x i) - B.ω i * x i * (B.ω i * (B.ω i * x i)) / μ ^ 2) ≤ ∑ x, (2 * (B.g x ^ 2 / B.ω x) - 2 * (B.g x ^ 2 * (B.ω x / (B.ω x ^ 2 + μ ^ 2))))
  refine Finset.sum_le_sum fun k _ => ?_
  --> k : Fin K;  x✝ : k ∈ Finset.univ
  --> ⊢ 2 * (2 * (B.g k * x k) - x k * (B.ω k * x k) - B.ω k * x k * (B.ω k * (B.ω k * x k)) / μ ^ 2) ≤ 2 * (B.g k ^ 2 / B.ω k) - 2 * (B.g k ^ 2 * (B.ω k / (B.ω k ^ 2 + μ ^ 2)))
  have := B.ω_pos k
  --> this : 0 < B.ω k
  field_simp
  --> ⊢ x k * B.ω k * ((2 * B.g k - x k * B.ω k) * μ ^ 2 - x k * B.ω k ^ 3) * (B.ω k ^ 2 + μ ^ 2) ≤ B.g k ^ 2 * μ ^ 2 * (B.ω k ^ 2 + μ ^ 2 - B.ω k ^ 2)
  linarith [sq_nonneg (B.g k * μ ^ 2 - x k * B.ω k * (B.ω k ^ 2 + μ ^ 2))]

/-- Half the mass beyond `T`. -/
def beyond (T : ℝ) : ℝ := ∑ k, B.δ k ^ 2 * (B.ω k * exp (-(T * B.ω k)))

variable {B}

theorem ft_le_hat (ha : B.Small a) (h : ∀ j, a * B.ω j ≤ 0.01) (μ0 : 0 < μ) (μ1 : a * μ ≤ 0.01) (hk : 2 * k ≤ N) (l : μ ≤ freq a N k) :
    ft a (wrap N (B.ker a)) k ≤ B.hat (0.999 * μ) := …  -- left out, as it's much like another proof

theorem mass_min_le (ha : B.Small a) (e0 : 0 ≤ e) (T0 : 0 ≤ T) :
    (mass a fun τ => min (wrap N (B.ker a) τ) e) ≤ e * (2 * (T + a + a)) + 2 * beyond B T := …  -- left out, as it's much like another proof

namespace Spectrum
variable (S : Spectrum B)
include S

theorem far : beyond B 1e4 ≤ 9.5e-5 := by
  trans 3.8e-5 * B.d ⬝ᵥ B.d
  --> ⊢ beyond B 1e4 ≤ 38e-6 * B.d ⬝ᵥ B.d
  · rw [← B.O_δ, B.O_dot, dotProduct, Finset.mul_sum]
    --> ⊢ beyond B 1e4 ≤ ∑ i, 38e-6 * (B.δ i * B.δ i)
    refine Finset.sum_le_sum fun k _ => ?_
    --> k : Fin K;  x✝ : k ∈ Finset.univ
    --> ⊢ B.δ k ^ 2 * (B.ω k * rexp (-(1e4 * B.ω k))) ≤ 38e-6 * (B.δ k * B.δ k)
    linarith [sq_nonneg (B.δ k),
      mul_le_mul_of_nonneg_left ((mul_exp_neg_le_exp_neg_one (1e4 * B.ω k)).trans exp_neg_one_lt_d9.le) (sq_nonneg (B.δ k))]
  --> ⊢ 38e-6 * B.d ⬝ᵥ B.d ≤ 95e-6
  · linarith [S.d]

theorem ohmic_of (ha : B.Small a) (f : Fine a N) (h : ∀ j, a * B.ω j ≤ 0.01) (l : wrap N (B.ker a) 0 ≤ 0.7) :
    Ohmic a (wrap N (B.ker a)) := by
  have a1 := f.small
  --> a1 : a ≤ 1e-9
  refine ⟨f, fun τ => (cm_le_zero (ha.cm N) τ).trans l, ha.mass_eq N ▸ S.c,
    (mass_min_le (T := 1e4) ha (by norm_num) (by norm_num)).trans (by linarith [S.far]), fun k hk u u0 l => not_lt.1 fun n => ?_⟩
  --> k : ℕ;  hk : 2 * k ≤ N;  u : ℝ;  u0 : u > 0;  l : u + 1e-5 ≤ 2 * π / (a * ↑N) * ↑k
  --> n : (2.04 + 1.2 * u) * (mass a (wrap N (B.ker a)) - ft a (wrap N (B.ker a)) k) < u  ⊢ False
  obtain ⟨J, ν, s, ν0, sJ, H⟩ := S.symbol
  --> J : ℕ;  ν s : ℕ → ℝ;  ν0 : ν 0 ≤ 1e-5;  sJ : 1 ≤ 1.2 * s J
  --> H : ∀ j ≤ J, (∃ X, trial B X (0.999 * ν j) = s j) ∧ ν j ∈ Ioc 0 100 ∧ ν (j + 1) - 1e-5 ≤ (2.04 + 1.2 * (ν (j + 1) - 1e-5)) * s j
  have key j (hj : j ≤ J) (ih : ν j ≤ u + 1e-5) : (2.04 + 1.2 * u) * s j < u := by
    obtain ⟨⟨X, e⟩, ⟨p, q⟩, -⟩ := H j hj
    --> X : Fin K → ℝ;  e : trial B X (0.999 * ν j) = s j;  p : 0 < ν j;  q : ν j ≤ 100
    grw [← e, trial_le B X (by positivity), ← ha.mass_eq N, ← ft_le_hat ha h p (by grw [a1, q]; norm_num) hk (ih.trans l)]
    --> ⊢ (2.04 + 1.2 * u) * (mass a (wrap N (B.ker a)) - ft a (wrap N (B.ker a)) k) < u
    exact n
  have one j hj ih : 1.2 * s j < 1 := not_le.1 fun h => by linarith [key j hj ih, mul_le_mul_of_nonneg_left h u0.le]
  suffices ∀ j ≤ J, ν j ≤ u + 1e-5 from (one J le_rfl (this J le_rfl)).not_ge sJ
  intro j hj
  --> j : ℕ;  hj : j ≤ J
  induction j with
  --> hj : 0 ≤ J  ⊢ ν 0 ≤ u + 1e-5
  | zero => linarith
  | succ j ih =>
    --> ih : j ≤ J → ν j ≤ u + 1e-5;  hj : j + 1 ≤ J  ⊢ ν (j + 1) ≤ u + 1e-5
    replace hj := Nat.le_of_succ_le hj
    --> hj : j ≤ J
    by_contra! h
    --> h : u + 1e-5 < ν (j + 1)  ⊢ False
    linarith only [key j hj (ih hj), (H j hj).2.2, mul_pos (sub_pos.2 h) (sub_pos.2 (one j hj (ih hj)))]

theorem ohmic : ∀ᶠ p in fine, Ohmic p.1 (wrap (p.2 + 1) (B.ker p.1)) := …  -- left out, as it's much like another proof

end Spectrum

end

end QSK.Local
end

section -- Local.Glue
/-! The reference bath is `Ohmic`. -/

namespace QSK.Local

open Numerics Boson Chain Matrix

theorem bath_spectrum (R : Ref.Facts) (F : Facts) : Spectrum (Ref.bath R) := by
  obtain ⟨v, d, c, ⟨l, r⟩, s, -⟩ := F
  --> v : ∑ k ∈ Finset.range sb_K, sb_v k * sb_v k ≤ 0.66
  --> d : ∑ k ∈ Finset.range sb_K, sb_d k * sb_d k ≤ 2.5;  c : 0.857 ≤ sb_c;  l : loc_nu 0 ≤ 1e-5
  --> r : 1 ≤ 1.2 * loc_trial 1500
  --> s : ∀ j < 1501, (0 < loc_nu j ∧ loc_nu j ≤ 100) ∧ loc_nu (j + 1) - 1e-5 ≤ (2.04 + 1.2 * (loc_nu (j + 1) - 1e-5)) * loc_trial j
  simp only [Finset.sum_range] at v d
  --> v : ∑ i, sb_v ↑i * sb_v ↑i ≤ 0.66;  d : ∑ i, sb_d ↑i * sb_d ↑i ≤ 2.5
  refine ⟨v, d, Ref.bath_c R ▸ c, 1500, loc_nu, loc_trial, l, r, fun j hj => ⟨⟨(loc_X j ·), ?_⟩, s j (by omega)⟩⟩
  --> j : ℕ;  hj : j ≤ 1500  ⊢ trial (Ref.bath R) (fun x => loc_X j ↑x) (0.999 * loc_nu j) = loc_trial j
  simp only [loc_trial, loc_Y, Finset.sum_range]
  --> ⊢ … = 2 * (2 * ∑ i, sb_v ↑i * loc_X j ↑i - ∑ i, loc_X j ↑i * ∑ i_1, sb_Om ↑i ↑i_1 * loc_X j ↑i_1 - (∑ i, (∑ i_1, sb_Om ↑i ↑i_1 * loc_X j ↑i_1) * ∑ i_1, sb_Om ↑i ↑i_1 * ∑ i, sb_Om ↑i_1 ↑i * loc_X j ↑i) / (0.999 * loc_nu j) ^ 2)
  rfl

theorem ohmic (R : Ref.Facts) (F : Facts) : ∀ᶠ p in fine, Ohmic p.1 (wrap (p.2 + 1) ((Ref.bath R).ker p.1)) := (bath_spectrum R F).ohmic

end QSK.Local
end

section -- Floor.Star
/-! Pointwise bounds on the reference kernel. -/

namespace QSK.Floor

open Set Real Filter Topology Matrix Chain QSK.Path Boson Local Numerics

variable {N K : ℕ} [NeZero N] {a t : ℝ} {B : Modes K} {D : ZMod N → ℝ}

noncomputable def line (B : Modes K) (t : ℝ) : ℝ := ∑ k, B.g k ^ 2 * exp (-(t * B.ω k))

theorem line_anti : Antitone (line B) := fun _ _ _ => Finset.sum_le_sum fun k _ => by have := B.ω_pos k; gcongr

theorem line_near (K1 : K ≤ 99) (v : B.v ⬝ᵥ B.v ≤ 0.66) (ν : Fin K → ℝ) (X : Fin K → Fin K → ℝ)
    (s : ∑ k, (B.v k - ∑ i, X i k) ^ 2 ≤ 1e-9 ^ 2) (r : ∀ i, 0 ≤ ν i ∧ ∑ k, (of B.Ω *ᵥ X i - ν i • X i) k ^ 2 ≤ 1e-9 ^ 2)
    (t0 : 0 ≤ t) (t1 : t ≤ 2) : |line B t - ∑ i, B.v ⬝ᵥ X i * exp (-(t * ν i))| ≤ 2e-7 := by
  have pair (r s : Fin K → ℝ) (h : ∑ k, (B.O *ᵥ r) k ^ 2 ≤ 1e-9 ^ 2) (l : ∀ k, s k ∈ Icc 0 2) : |∑ k, B.g k * (r k * s k)| ≤ 2e-9 := by
    have e x : ∑ k, x k ^ 2 = ∑ k, (B.O *ᵥ x) k ^ 2 := by simp only [sq]; /-> ⊢ ∑ x_1, x x_1 * x x_1 = ∑ x_1, (B.O *ᵥ x) x_1 * (B.O *ᵥ x) x_1 -/ exact (B.O_dot x x).symm
    refine abs_le_of_sq_le_sq ?_ (by norm_num)
    --> ⊢ (∑ k, B.g k * (r k * s k)) ^ 2 ≤ 2e-9 ^ 2
    simp only [dotProduct, ← sq] at v
    --> v : ∑ x, B.v x ^ 2 ≤ 0.66
    grw [Finset.sum_mul_sq_le_sq_mul_sq, e, B.O_g, v, Finset.sum_le_sum (g := (r · ^ 2 * 2 ^ 2)) fun k _ => by
      --> k : Fin K;  x✝ : k ∈ Finset.univ  ⊢ (r k * s k) ^ 2 ≤ r k ^ 2 * 2 ^ 2
      have := (l k).1; grw [mul_pow, (l k).2], ← Finset.sum_mul, e, h]
    --> ⊢ 0.66 * (1e-9 ^ 2 * 2 ^ 2) ≤ 2e-9 ^ 2
    norm_num
  have e1 {x} (h : 0 ≤ x) : exp (-(t * x)) ≤ 1 := exp_le_one_iff.2 (neg_nonpos.2 (mul_nonneg t0 h))
  obtain ⟨x, rfl⟩ : ∃ x : Fin K → _, (B.O *ᵥ x ·) = X := ⟨_, funext fun i => B.O_transpose _⟩
  --> x : Fin K → Fin K → ℝ;  s : ∑ k, (B.v k - ∑ i, (fun x_1 => B.O *ᵥ x x_1) i k) ^ 2 ≤ 1e-9 ^ 2
  --> r : ∀ (i : Fin K), 0 ≤ ν i ∧ ∑ k, (of B.Ω *ᵥ (fun x_1 => B.O *ᵥ x x_1) i - ν i • (fun x_1 => B.O *ᵥ x x_1) i) k ^ 2 ≤ 1e-9 ^ 2
  --> ⊢ |line B t - ∑ i, B.v ⬝ᵥ (fun x_1 => B.O *ᵥ x x_1) i * rexp (-(t * ν i))| ≤ 2e-7
  choose ξ m e using fun i k => mvt (fun _ => (hasDerivAt_const_mul t).fun_neg.exp) (ν i) (B.ω k)
  --> ξ : Fin K → Fin K → ℝ;  m : ∀ (i k : Fin K), ξ i k ∈ uIcc (ν i) (B.ω k)
  --> e : ∀ (i k : Fin K), rexp (-(t * B.ω k)) - rexp (-(t * ν i)) = (B.ω k - ν i) * (rexp (-(t * ξ i k)) * -t)
  have l₁ := pair (B.g - ∑ i, x i) _ (by simpa [mulVec_sub, mulVec_sum, B.O_g] using s) fun k => ⟨exp_nonneg _, (e1 (B.ω_pos k).le).trans one_le_two⟩
  --> l₁ : |∑ k, B.g k * ((B.g - ∑ i, x i) k * rexp (-(t * B.ω k)))| ≤ 2e-9
  have l₂ i := pair (B.ω * x i - ν i • x i) (fun k => exp (-(t * ξ i k)) * t) (by rw [mulVec_sub, mulVec_smul, ← B.Ω_O]; /-> i : Fin K  ⊢ ∑ k, (of B.Ω *ᵥ B.O *ᵥ x i - ν i • B.O *ᵥ x i) k ^ 2 ≤ 1e-9 ^ 2 -/ exact (r i).2)
    fun k => ⟨by positivity, (mul_le_of_le_one_left t0 (e1 ((le_min (r i).1 (B.ω_pos k).le).trans (m i k).1))).trans t1⟩
  --> l₂ : ∀ (i : Fin K), |∑ k, B.g k * ((B.ω * x i - ν i • x i) k * (rexp (-(t * ξ i k)) * t))| ≤ 2e-9
  refine le_of_eq_of_le (congrArg abs ?_) (((abs_sub ..).trans (add_le_add l₁ ((Finset.abs_sum_le_sum_abs _ .univ).trans
    (Finset.sum_le_sum fun i _ => l₂ i)))).trans (by grw [Fin.sum_const, K1]; /-> ⊢ 2e-9 + 99 • 2e-9 ≤ 2e-7 -/ norm_num))
  --> ⊢ … = ∑ k, B.g k * ((B.g - ∑ i, x i) k * rexp (-(t * B.ω k))) - ∑ i, ∑ k, B.g k * ((B.ω * x i - ν i • x i) k * (rexp (-(t * ξ i k)) * t))
  simp only [← B.O_g, B.O_dot]
  --> ⊢ line B t - ∑ x_1, B.g ⬝ᵥ x x_1 * rexp (-(t * ν x_1)) = …
  simp only [line, dotProduct, Finset.sum_mul]
  --> ⊢ ∑ k, B.g k ^ 2 * rexp (-(t * B.ω k)) - ∑ x_1, ∑ i, B.g i * x x_1 i * rexp (-(t * ν x_1)) = …
  rw [Finset.sum_comm, ← Finset.sum_sub_distrib, Finset.sum_comm, ← Finset.sum_sub_distrib]
  --> ⊢ ∑ x_1, (B.g x_1 ^ 2 * rexp (-(t * B.ω x_1)) - ∑ x_2, B.g x_1 * x x_2 x_1 * rexp (-(t * ν x_2))) = ∑ x_1, (B.g x_1 * ((B.g - ∑ i, x i) x_1 * rexp (-(t * B.ω x_1))) - ∑ x_2, B.g x_1 * ((B.ω * x x_2 - ν x_2 • x x_2) x_1 * (rexp (-(t * ξ x_2 x_1)) * t)))
  refine Fintype.sum_congr _ _ fun k => ?_
  --> k : Fin K
  --> ⊢ B.g k ^ 2 * rexp (-(t * B.ω k)) - ∑ x_1, B.g k * x x_1 k * rexp (-(t * ν x_1)) = B.g k * ((B.g - ∑ i, x i) k * rexp (-(t * B.ω k))) - ∑ x_1, B.g k * ((B.ω * x x_1 - ν x_1 • x x_1) k * (rexp (-(t * ξ x_1 k)) * t))
  rw [Pi.sub_apply, Finset.sum_apply, sub_mul, mul_sub, sub_sub, Finset.sum_mul, Finset.mul_sum, ← Finset.sum_add_distrib, sq, mul_assoc]
  --> ⊢ B.g k * (B.g k * rexp (-(t * B.ω k))) - … = B.g k * (B.g k * rexp (-(t * B.ω k))) - ∑ x_1, (B.g k * (x x_1 k * rexp (-(t * B.ω k))) + …)
  exact congrArg _ (Fintype.sum_congr _ _ fun i => by dsimp; /-> i : Fin K  ⊢ B.g k * x i k * rexp (-(t * ν i)) = B.g k * (x i k * rexp (-(t * B.ω k))) + B.g k * ((B.ω k * x i k - ν i * x i k) * (rexp (-(t * ξ i k)) * t)) -/ linear_combination -B.g k * x i k * e i k)

theorem wrap_mem (ha : B.Small a) (v : B.v ⬝ᵥ B.v ≤ 0.66) (h : ∀ k, a * B.ω k ≤ 0.01) (l : ∀ k, B.ρ a k ^ (N / 2) ≤ 1e-8) (τ : ZMod N) :
    wrap N (B.ker a) τ ∈ Icc (line B (1.02 * (a * cdist τ))) (line B (a * cdist τ) + 0.66 * 1e-7) := …  -- left out, as it's much like another proof

def Tracks (a : ℝ) (D : ZMod N → ℝ) : Prop := mass a D ≤ 0.858 ∧ ∀ τ t, 0 ≤ t → t ≤ 2 →
  (t ≤ a * cdist τ → D τ ≤ flo_D t + 0.000001) ∧ (1.02 * (a * cdist τ) ≤ t → flo_D t ≤ D τ + 1e-6)

variable (S : Star.Facts)
include S

theorem tracks (R : Ref.Facts) (F : Local.Facts) : ∀ᶠ p in fine, Tracks p.1 (wrap (p.2 + 1) ((Ref.bath R).ker p.1)) := by
  have v := (bath_spectrum R F).v
  --> v : (Ref.bath R).v ⬝ᵥ (Ref.bath R).v ≤ 0.66
  refine eventually_curry_iff.2 ?_
  --> ⊢ ∀ᶠ (x : ℝ) in 𝓝[>] 0, ∀ᶠ (y : ℕ) in atTop, Tracks (x, y).1 (wrap ((x, y).2 + 1) ((Ref.bath R).ker (x, y).1))
  filter_upwards [(Ref.bath R).eventually_small, eventually_all.2 fun j => Ioc_mem_nhdsGT (div_pos (a := 0.01) (by norm_num)
    ((Ref.bath R).ω_pos j))] with a ha h
  --> a : ℝ;  ha : (Ref.bath R).Small a;  h : ∀ (i : Fin sb_K), 0 < a ∧ a ≤ 1e-2 / (Ref.bath R).ω i
  --> ⊢ ∀ᶠ (y : ℕ) in atTop, Tracks a (wrap (y + 1) ((Ref.bath R).ker a))
  filter_upwards [((Nat.tendsto_div_const_atTop two_ne_zero).comp (tendsto_add_atTop_nat 1)).eventually (eventually_all.2 fun j =>
    (tendsto_pow_atTop_nhds_zero_of_lt_one (ha.ρ_pos j).le (ha.ρ_lt_one j)).eventually_le_const (u := 1e-8) (by norm_num))] with N l
  --> N : ℕ;  l : ∀ (i : Fin sb_K), (Ref.bath R).ρ a i ^ ((fun x => x / 2) ∘ fun a => a + 1) N ≤ 1e-8
  --> ⊢ Tracks a (wrap (N + 1) ((Ref.bath R).ker a))
  obtain ⟨⟨K, s⟩, r, -, ⟨-, c⟩, -⟩ := S
  --> K : sb_K ≤ 99
  --> s : ∑ k ∈ Finset.range sb_K, (sb_v k - ∑ i ∈ Finset.range sb_K, flo_X i k) ^ 2 ≤ 1e-9 ^ 2
  --> r : ∀ i < sb_K, 0 ≤ loc_omega i ∧ ∑ k ∈ Finset.range sb_K, (∑ l ∈ Finset.range sb_K, sb_Om k l * flo_X i l - loc_omega i * flo_X i k) ^ 2 ≤ 1e-9 ^ 2
  --> c : sb_c ≤ 0.858
  refine ⟨by rwa [ha.mass_eq, Ref.bath_c], fun τ t t0 t1 => ?_⟩
  --> τ : ZMod (N + 1);  t : ℝ;  t0 : 0 ≤ t;  t1 : t ≤ 2
  --> ⊢ (t ≤ a * ↑(cdist τ) → wrap (N + 1) ((Ref.bath R).ker a) τ ≤ flo_D t + 1e-6) ∧ (1.02 * (a * ↑(cdist τ)) ≤ t → flo_D t ≤ wrap (N + 1) ((Ref.bath R).ker a) τ + 1e-6)
  have m := wrap_mem ha v (fun j => (le_div_iff₀ (Modes.ω_pos _ j)).1 (h j).2) l τ
  --> m : wrap ((fun a => a + 1) N) ((Ref.bath R).ker a) τ ∈ Icc (line (Ref.bath R) (1.02 * (a * ↑(cdist τ)))) (line (Ref.bath R) (a * ↑(cdist τ)) + 0.66 * 1e-7)
  simp only [Finset.sum_range] at s r
  --> s : ∑ i, (sb_v ↑i - ∑ i_1, flo_X ↑i_1 ↑i) ^ 2 ≤ 1e-9 ^ 2
  --> r : ∀ i < sb_K, 0 ≤ loc_omega i ∧ ∑ i_1, (∑ i_2, sb_Om ↑i_1 ↑i_2 * flo_X i ↑i_2 - loc_omega i * flo_X i ↑i_1) ^ 2 ≤ 1e-9 ^ 2
  have n : |line (Ref.bath R) t - flo_D t| ≤ 2e-7 := by
    simp only [flo_D, flo_weight, Finset.sum_range]
    --> ⊢ |line (Ref.bath R) t - ∑ i, (∑ i_1, sb_v ↑i_1 * flo_X ↑i ↑i_1) * rexp (-(t * loc_omega ↑i))| ≤ 2e-7
    exact line_near K v (loc_omega ·) (flo_X · ·) s (fun i => r i i.2) t0 t1
  exact ⟨fun h => by grw [m.2, line_anti h]; linarith only [le_of_abs_le n], fun h => by grw [← m.1, ← line_anti h]; /-> h : 1.02 * (a * ↑(cdist τ)) ≤ t  ⊢ flo_D t ≤ line (Ref.bath R) t + 1e-6 -/ linarith only [neg_le_of_abs_le n]⟩

-- Left out here: 20 repetitive declarations (floor_lt, excess_le, le_E_mul, …, bessel).
end QSK.Floor
namespace QSK.Local
open Set Real Chain QSK.Path Concave
variable {N : ℕ} [NeZero N] {a b c u x w η A C M Y : ℝ} {D G R δ : ZMod N → ℝ} {k : ℕ}
namespace Fine
variable (f : Fine a N)
include f

theorem step : 2 * π / (a * N) ∈ Ioc 0 1e-8 :=
  ⟨div_pos two_pi_pos (f.long.trans_lt' (by norm_num)), by grw [← f.long, pi_le_four]; /-> ⊢ 2 * 4 / 1e9 ≤ 1e-8 -/ norm_num⟩

theorem inv : 0 ≤ (a * N)⁻¹ := by positivity [f.pos]

theorem spec_le {g : ℕ → ℝ} (hc : 0 ≤ c) (h : (mass (2 * π / (a * N)) fun j : ZMod N => g (cdist j)) ≤ 2 * c) :
    spec a N g ≤ 0.3185 * c := …  -- left out, as it's much like another proof

theorem spec_ball (hc : 0 ≤ c) : (spec a N fun k => if 2 * π / (a * N) * k ≤ c then 1 else 0) ≤ 0.3185 * (c + 1e-8) :=
  f.spec_le (by positivity) ((mass_ball f.step.1.le hc).trans (by linarith [f.step.2]))

theorem exists_log (w0 : 0 ≤ w) (u0 : 0 < u) (c0 : 0 < c) : ∃ g : ℕ → ℝ, (∀ k, 0 ≤ g k) ∧ spec a N g ≤ 0.3185 * log (1 + c / u) ∧
    ∀ k : ℕ, w + 1e-8 < 2 * π / (a * N) * k → (u + (2 * π / (a * N) * k - w))⁻¹ ≤ c⁻¹ + g k := …  -- left out, as it's much like another proof

end Fine

/-- `δ` is a displacement of mass at most `A`, and `G` is within `A` of an Ohmic kernel. -/
structure Probe (a A : ℝ) (D G δ : ZMod N → ℝ) : Prop extends Ohmic a D, Floor a A D G where
  even : δ.Even
  nonneg : 0 ≤ δ
  mass_le : mass a δ ≤ A

theorem Floor.le_mass (F : Floor a A D G) (O : Ohmic a D) : 0.85 ≤ mass a G := …  -- left out, as it's much like another proof

theorem resid_of (h : ∀ t, 2 * t * x ≤ 1.01 * Y + 4e-20 + C * t ^ 2) (l : 1.01 * C ≤ c) (θ : ℝ) (m : θ ∈ Ioc 0 1) :
    |x| ≤ θ * Y / 4 + (c + 1e-20) / θ := by
  have θ0 := m.1
  --> θ0 : 0 < θ
  have h1 := h (2.02 / θ)
  --> h1 : 2 * (2.02 / θ) * x ≤ 1.01 * Y + 4e-20 + C * (2.02 / θ) ^ 2
  have h2 := h (-2.02 / θ)
  --> h2 : 2 * (-2.02 / θ) * x ≤ 1.01 * Y + 4e-20 + C * (-2.02 / θ) ^ 2
  rw [abs_le]
  --> ⊢ -(θ * Y / 4 + (c + 1e-20) / θ) ≤ x ∧ x ≤ θ * Y / 4 + (c + 1e-20) / θ
  field_simp at h1 h2 ⊢
  --> h1 : 2 * 2.02 * θ * x ≤ θ ^ 2 * (1.01 * Y + 4e-20) + 2.02 ^ 2 * C
  --> h2 : -(2 * 2.02 * θ * x) ≤ θ ^ 2 * (1.01 * Y + 4e-20) + 2.02 ^ 2 * C
  --> ⊢ -(θ ^ 2 * Y + 4 * (c + 1e-20)) ≤ θ * x * 4 ∧ θ * x * 4 ≤ θ ^ 2 * Y + 4 * (c + 1e-20)
  constructor <;> linarith [pow_le_one₀ θ0.le m.2 (n := 2)]

-- Left out here: 9 repetitive declarations (A_nonneg, symbol_nonneg, dot_nonneg, …, dual).
namespace Probe
variable (P : Probe a A D G δ)
include P

theorem low : max (0.03 * A) 4e-7 * dot a δ δ ≤ 0.03 * A * dot a δ δ + 0.001 * dirichlet a G δ δ + 4e-20 := by
  have d0 := P.dirichlet_nonneg
  --> d0 : 0 ≤ dirichlet a G δ δ
  rcases max_cases (0.03 * A) 4e-7 with ⟨e, h⟩ | ⟨e, h⟩ <;> rw [e]
  --> e : max (3e-2 * A) 4e-7 = 3e-2 * A;  h : 4e-7 ≤ 3e-2 * A
  --> ⊢ 3e-2 * A * dot a δ δ ≤ 3e-2 * A * dot a δ δ + 1e-3 * dirichlet a G δ δ + 4e-20
  · linarith
  --> e : max (3e-2 * A) 4e-7 = 4e-7;  h : 3e-2 * A < 4e-7
  --> ⊢ 4e-7 * dot a δ δ ≤ 3e-2 * A * dot a δ δ + 1e-3 * dirichlet a G δ δ + 4e-20
  have A0 := P.A_nonneg
  --> A0 : 0 ≤ A
  have m0 := mass_nonneg P.pos.le P.nonneg
  --> m0 : 0 ≤ mass a δ
  have := P.count (u := 0.001) (by norm_num)
  --> this : 1e-3 * dot a δ δ ≤ (21 + 12.2 * 1e-3) * (0.1 * dirichlet a G δ δ) + 1e-3 * mass a δ ^ 2 * (0.3185 * (1e-3 + (4.2 * A + 109e-7) + 1e-8))
  grw [P.mass_le, show A ≤ 1.4e-5 by linarith] at this
  --> this : 1e-3 * dot a δ δ ≤ … + 1e-3 * 14e-6 ^ 2 * …
  linarith [mul_nonneg A0 P.dot_nonneg]

theorem controls (hR : Resid a R b)
    (l : 0.1 * dirichlet a G δ δ + 0.154 * dot a G (δ · - x) ^ 2 + 0.03 * A * dot a δ δ ≤ Y) :
    Controls a R δ x (670 * b ^ 2 + 1e-20) Y := by
  have sub (R) : dot a R (δ · - x) = dot a R δ - mass a R * x := by simp only [dot_eq_mass, mul_sub, mass_sub', mass_right]
  obtain ⟨Y0, nash⟩ := P.nash (Y := Y) (by linarith [sq_nonneg (dot a G (δ · - x))])
  --> Y0 : 0 ≤ Y;  nash : dot a δ δ ≤ 12 * (mass a δ + 1e-6) * √Y + 300 * Y
  have μ := P.le_mass P.toOhmic
  --> μ : 0.85 ≤ mass a G
  have μ0 : 0 < mass a G := by linarith
  have A0 := P.A_nonneg
  --> A0 : 0 ≤ A
  have n0 := P.dot_nonneg
  --> n0 : 0 ≤ dot a δ δ
  have An := mul_nonneg A0 n0
  --> An : 0 ≤ A * dot a δ δ
  obtain ⟨φ, hφ, e⟩ : ∃ φ, ((∀ k, 2 * k ≤ N → |ft a φ k| ≤ 1) ∧ dot a φ φ ≤ 1.18 * 1 ^ 2) ∧ dot a G δ = mass a G * dot a φ δ := by
    have p τ := div_nonneg (P.mem τ).1 μ0.le
    --> p : ∀ (τ : ZMod N), 0 ≤ G τ / mass a G
    have e := (mass_div a _ G).trans (div_self μ0.ne')
    --> e : (mass a fun τ => G τ / mass a G) = 1
    refine ⟨_, ⟨fun k _ => (abs_ft_le P.pos.le p k).trans_eq e, ?_⟩, by rw [dot_div, mul_div_cancel₀ _ μ0.ne']⟩
    --> ⊢ (dot a (fun τ => G τ / mass a G) fun τ => G τ / mass a G) ≤ 1.18 * 1 ^ 2
    rw [one_pow, ← e, ← mass_left]
    --> ⊢ (dot a (fun τ => G τ / mass a G) fun τ => G τ / mass a G) ≤ mass a fun τ => 1.18 * (G τ / mass a G)
    exact mass_mono P.pos.le fun τ => mul_le_mul_of_nonneg_right ((div_le_iff₀ μ0).2 (by linarith [(P.mem τ).2])) (p τ)
  grw [sub, e, ← mul_sub, mul_pow, ← μ] at l
  --> l : 0.1 * dirichlet a G δ δ + 0.154 * (0.85 ^ 2 * (dot a φ δ - x) ^ 2) + 3e-2 * A * dot a δ δ ≤ Y
  have r (t) := sq_nonneg (9 * t + (dot a φ δ - x))
  --> r : ∀ (t : ℝ), 0 ≤ (9 * t + (dot a φ δ - x)) ^ 2
  have dual {R M} := P.dual (R := R) (M := M) (η := max (0.03 * A) 4e-7) (by positivity) 18 (by grw [← le_max_right]; /-> hR : Resid a R✝ b;  M : ℝ  ⊢ 1 + 0.1 / 4e-7 ≤ 2 ^ 18 -/ norm_num)
    167.5 (by linarith only [le_max_left (0.03 * A) 4e-7, le_max_right (0.03 * A) 4e-7])
  --> dual : ∀ {R : ZMod N → ℝ} {M : ℝ}, (∀ (k : ℕ), 2 * k ≤ N → |ft a R k| ≤ M) ∧ dot a R R ≤ 1.18 * M ^ 2 → ∀ (t : ℝ), 2 * t * dot a R δ ≤ 0.1 * dirichlet a G δ δ + max (3e-2 * A) 4e-7 * dot a δ δ + (t * M) ^ 2 * (26.196 + 0.3185 * 167.5 + 4.637 * ↑18)
  refine ⟨Y0, ?_, ?_, nash, resid_of (C := 662 * b ^ 2) (fun t => ?_) (by linarith only [sq_nonneg b])⟩
  --> ⊢ 1.1 * x ^ 2 ≤ dot a δ δ + 100 * Y
  · linarith only [P.dual (η := 0.01) (by norm_num) 4 (by norm_num) 3 (by linarith only [P.A_le]) hφ (x / 60), r (x / 60), r 0, l, An,
      sq_nonneg x]
  --> ⊢ x ^ 2 ≤ dot a δ δ / 1000 + 400 * Y
  · have := dual hφ (x / 200)
    --> this : 2 * (x / 200) * dot a φ δ ≤ 0.1 * dirichlet a G δ δ + max (3e-2 * A) 4e-7 * dot a δ δ + (x / 200 * 1) ^ 2 * (26.196 + 0.3185 * 167.5 + 4.637 * ↑18)
    grw [max_le_add_of_nonneg (by positivity) (by positivity)] at this
    --> this : 2 * (x / 200) * dot a φ δ ≤ 0.1 * dirichlet a G δ δ + (3e-2 * A + 4e-7) * dot a δ δ + …
    linarith only [this, r (x / 200), r 0, l, n0, sq_nonneg x]
  --> t : ℝ  ⊢ (2 * t * dot a R fun τ => δ τ - x) ≤ 1.01 * Y + 4e-20 + 662 * b ^ 2 * t ^ 2
  have m := ft_zero a R ▸ hR.ft_le 0 N.zero_le
  --> m : |mass a R| ≤ b
  have m2 := (abs_le.1 m).elim sq_le_sq'
  --> m2 : mass a R ^ 2 ≤ b ^ 2
  have := dual (R := fun τ => R τ - mass a R * φ τ) (M := 2 * b) ⟨fun k hk => by
    --> k : ℕ;  hk : 2 * k ≤ N  ⊢ |ft a (fun τ => R τ - mass a R * φ τ) k| ≤ 2 * b
    grw [ft_sub, ft_const_mul, abs_sub, abs_mul, hR.ft_le k hk, hφ.1 k hk, m, mul_one, two_mul], by
    --> ⊢ (dot a (fun τ => R τ - mass a R * φ τ) fun τ => R τ - mass a R * φ τ) ≤ 1.18 * (2 * b) ^ 2
    trans 2 * dot a R R + 2 * mass a R ^ 2 * dot a φ φ
    --> ⊢ … ≤ 2 * dot a R R + 2 * mass a R ^ 2 * dot a φ φ
    · simp only [← dot_left]
      --> ⊢ … ≤ dot a (fun τ => 2 * R τ) R + dot a (fun τ => 2 * mass a R ^ 2 * φ τ) φ
      simp only [dot_eq_mass, ← mass_add']
      --> ⊢ (mass a fun τ => (R τ - mass a R * φ τ) * (R τ - mass a R * φ τ)) ≤ mass a fun τ => 2 * R τ * R τ + 2 * mass a R ^ 2 * φ τ * φ τ
      exact mass_mono P.pos.le fun τ => by linarith only [sq_nonneg (R τ + mass a R * φ τ)]
    --> ⊢ 2 * dot a R R + 2 * mass a R ^ 2 * dot a φ φ ≤ 1.18 * (2 * b) ^ 2
    · linear_combination 2 * hR.dot_le + 2 * mass a R ^ 2 * hφ.2 + 2.36 * m2 + 0.36 * sq_nonneg b⟩ t
  --> this : 2 * t * dot a (fun τ => R τ - mass a R * φ τ) δ ≤ 0.1 * dirichlet a G δ δ + max (3e-2 * A) 4e-7 * dot a δ δ + (t * (2 * b)) ^ 2 * (26.196 + 0.3185 * 167.5 + 4.637 * ↑18)
  rw [dot_sub', dot_left] at this
  --> this : 2 * t * (dot a R δ - mass a R * dot a φ δ) ≤ …
  rw [sub]
  --> ⊢ 2 * t * (dot a R δ - mass a R * x) ≤ 1.01 * Y + 4e-20 + 662 * b ^ 2 * t ^ 2
  linarith only [this, P.low, r (-t * mass a R), l, An, r 0, mul_le_mul_of_nonneg_left m2 (sq_nonneg t), sq_nonneg (t * b)]

-- Left out here: 188 repetitive declarations (controls, mono, Ez, …, global).
end Probe
end QSK.Local
namespace QSK.Floor
open Set Chain QSK.Path Local Gap QSK.Calm
variable {N : ℕ} [NeZero N] {a b c q κ η : ℝ} {𝔉 : Family} {K₀ K : State 𝔉 a N} {hP : Parisi.Facts} {L : ℝ → Steps}
variable (C : Floor.Facts) (S : Star.Facts)
include C S

open Parisi in
theorem eventually_global (hC : Calm.Facts) (F : Local.Facts) (R : Ref.Facts) (O : 𝔉.Of (sol hP) c L) (hη : η ≤ 1e-16) (hb : b ∈ Ioc 0 2e-10)
    (hκ : 7 * b / √κ ≤ 5.8e-8)
    (G : ∀ᶠ p in Boson.fine, Boson.Good (sol hP).law (sol hP).E (sol hP).E' q c κ b η p.1 (wrap (p.2 + 1) ((Ref.bath R).ker p.1)))
    (hT : Tube.Facts) :
    ∀ᶠ p in Boson.fine, ∃ K₀ : State 𝔉 p.1 (p.2 + 1), K₀.D = wrap (p.2 + 1) ((Ref.bath R).ker p.1) ∧ Centre hP L K₀ q c κ b η ∧
      Global K₀ (𝔣 p.1) 0.403 (670 * (b + 1e-12) ^ 2 + 1e-20) := by
  filter_upwards [G, ohmic R F, tracks S R F] with p G Ω T
  --> p : ℝ × ℕ
  --> G : Boson.Good (sol hP).law (sol hP).E (sol hP).E' q c κ b η p.1 (wrap (p.2 + 1) ((Ref.bath R).ker p.1))
  --> Ω : Ohmic p.1 (wrap (p.2 + 1) ((Ref.bath R).ker p.1))
  --> T : Tracks p.1 (wrap (p.2 + 1) ((Ref.bath R).ker p.1))
  have Z : Centre hP L (𝔉.state _ (sol hP).q G.ferro (O.I ▸ ⟨(sol hP).q0, by linarith [T.1, G.mass_eq]⟩)) q c κ b η := ⟨hC, O, G, rfl, hη, hb, hκ⟩
  --> Z : Centre hP L (𝔉.state (wrap (p.2 + 1) ((Ref.bath R).ker p.1)) (sol hP).q ⋯ ⋯) q c κ b η
  exact ⟨_, rfl, Z, global C S Z Ω T (Tube.enclosed hT C Z (frame C S Z Ω T) Ω.1 (G.mass_eq ▸ T.1))⟩

-- Left out here: 25 repetitive declarations (t_le, le_c₁, dot_t, …, P₁).
end QSK.Floor
namespace QSK.Gap
open Set Chain QSK.Path Concave
variable {a e s x x₁ x₂ η q₂ err : ℝ} {N : ℕ} [NeZero N] {𝔉 : Family} {K₀ K K' M : State 𝔉 a N} {𝔣 δ δ₁ δ₂ : ZMod N → ℝ} {τ : ZMod N}
namespace Corner
variable (C : Corner K₀ 𝔣 q₂ err K M δ₁ δ₂ x₁ x₂)
include C

theorem ks₀ : K₀.T ≤ 1 + 1e-8 := by linarith [le_of_abs_le C.S.T]

theorem interior (h : x₁ ≤ 0.001) : K.q < q₂ := by linarith [C.D₁.q, C.D₂.q, C.D₂.4, C.S.q₀_mem.2, C.S.q₂_mem.1]

theorem left (h : x₁ = 0) : ¬Deep K₀ 𝔣 q₂ M.ϑ := …  -- left out, as it's much like another proof

theorem star₂ (h : x₂ = 0) (η0 : 0 ≤ η) (l : ∀ K, Region 𝔣 q₂ K → K.q = M.q → depth K₀ K = M.ϑ → ∀ τ, -η ≤ K.κ τ) :
    M.ϑ * (1 - M.T - η) ≤ 3e-8 := …  -- left out, as it's much like another proof

theorem mass_R (h : x₂ = 0) (l : M.q < q₂) : mass a M.R ≤ 6e-8 := …  -- left out, as it's much like another proof

theorem shallow : M.ϑ ≤ 0.002 := …  -- left out, as it's much like another proof

theorem n₂ (hs : s ∈ Icc 0 1) : (K.seg M s).χ 0 ≤ 2 ∧ ∀ h > 0, 0 ≤ (K.seg M s).n h := …  -- left out, as it's much like another proof

theorem coop₂ (s : ℝ) (hs : s ∈ Icc 0 1) : Coop 2 (K.seg M s) := coop (C.D₂.ϑ_nonneg hs) (C.n₂ hs).2 (C.n₂ hs).1

theorem P₁' (h : K.q < q₂) (he : 0 ≤ e) : dot a M.R (above δ₁ e) - dot a K₀.R (above δ₁ e) ≤ 3e-8 := …  -- left out, as it's much like another proof

theorem mass_le (L : Down K' M δ x) : K'.ϑ + mass a δ ≤ M.ϑ + 1.1 * x := by
  linarith [L.ϑ.2, mul_le_mul_of_nonneg_left C.S.Γ L.x_nonneg]

theorem kato (L : Down K' M δ x) (B : Region 𝔣 q₂ K') (c : ∀ s ∈ Icc 0 1, Coop 2 (K'.seg M s)) (T : K'.T ≤ 1 + 1e-8)
    (P : ∀ {e}, x ≤ e → dot a M.R (above δ e) - dot a K'.R (above δ e) ≤ 3e-8) : Kato K' M δ x (2 * x) 4e-8 :=
  L.kato c ⟨by linarith [C.mass_le L, C.shallow, L.q, B.q.1, C.boxM.q.2, C.S.q₂_mem.2], le_rfl⟩ ⟨by linarith [L.4], le_rfl⟩
    (by linarith) T (P (by linarith [L.4]))

theorem coop₁ (s : ℝ) (hs : s ∈ Icc 0 1) : Coop 2 (K₀.seg M s) := (C.U.seg_coop C.S C.H C.shallow hs).two

theorem kato₁ (h : K.q < q₂) : Kato K₀ M δ₁ x₁ (2 * x₁) 4e-8 := C.kato C.D₁ C.S.box C.coop₁ C.ks₀ (C.P₁' h ∘ C.D₁.4.trans)

theorem kato₂ (h : K.q < q₂) : Kato K M δ₂ x₂ (2 * x₂) 4e-8 := C.kato C.D₂ C.box C.coop₂ (by linarith [C.ks h]) C.P₂

theorem leg₁ (h : x₁ ≤ 0.001) : Leg K₀ M δ₁ x₁ := …  -- left out, as it's much like another proof

theorem star : M.ϑ * (1 - M.T) ≤ 3e-8 := …  -- left out, as it's much like another proof

theorem x₁_le : x₁ ≤ 0.001 := …  -- left out, as it's much like another proof

theorem lt : K.q < q₂ := C.interior C.x₁_le

theorem L₁ : Leg K₀ M δ₁ x₁ := C.leg₁ C.x₁_le

theorem x_le : x₁ + x₂ ≤ 0.001 := …  -- left out, as it's much like another proof

end Corner

end QSK.Gap
end

section -- Gap.Main
/-! The concavity theorem: on the region, `F` exceeds its value at the reference by at most the square of the residual. -/

namespace QSK.Gap

open Set Chain QSK.Path Concave

variable {a e s x x₁ x₂ q₂ err : ℝ} {N : ℕ} [NeZero N] {𝔉 : Family} {K₀ K K' M : State 𝔉 a N} {𝔣 R δ δ₁ δ₂ : ZMod N → ℝ}

namespace Corner
variable (C : Corner K₀ 𝔣 q₂ err K M δ₁ δ₂ x₁ x₂)
include C

theorem q_near (D : Down K' M δ x) (h : |K'.q - K₀.q| ≤ 0.001) (s : ℝ) (hs : s ∈ Icc 0 1) : |(K'.seg M s).q - K₀.q| ≤ 0.001 := …  -- left out, as it's much like another proof

theorem abs_q : |K.q - K₀.q| ≤ 0.001 := by rw [abs_le]; constructor <;> linarith [C.x_le, C.D₁.q, C.D₂.q, C.D₁.4, C.D₂.4]

theorem L₂ : Leg K M δ₂ x₂ := …  -- left out, as it's much like another proof

theorem radius : M.ϑ ≤ 8e-4 := …  -- left out, as it's much like another proof

theorem ks₁ : K.T ≤ 1 + 1e-8 := (C.ks C.lt).trans (by norm_num)

theorem controls (D : Down K' M δ x) (q : |K'.q - K₀.q| ≤ 0.001) (hx : x ≤ x₁ + x₂) (B : Region 𝔣 q₂ K') (even : K'.D.Even) : ∃ G, Controls a K₀.R δ x err G ∧
    ∀ s ∈ Icc 0 1, G ≤ form (K'.seg M s) δ x + 0.03 * (M.ϑ + 4.2 * (x₁ + x₂) + 1e-7) * dot a δ δ := …  -- left out, as it's much like another proof

theorem stiff₁ : ∃ G, Stiff K₀ M K₀.R δ₁ x₁ err (M.ϑ + 4.2 * (x₁ + x₂) + 1e-7) G 1e-8 (0.00241 + 10.4 * x₁) ∧
    1 - M.T ≤ 0.002411 + 10.4 * x₁ := by
  obtain ⟨G, c, l⟩ := C.controls C.D₁ (by norm_num) (le_add_of_nonneg_right C.L₂.x_nonneg) C.S.box C.S.even
  --> G : ℝ;  c : Controls a K₀.R δ₁ x₁ err G
  --> l : ∀ s ∈ Icc 0 1, G ≤ form (K₀.seg M s) δ₁ x₁ + 3e-2 * (M.ϑ + 4.2 * (x₁ + x₂) + 1e-7) * dot a δ₁ δ₁
  have x0 := C.L₁.x_nonneg
  --> x0 : 0 ≤ x₁
  have T s (hs : s ∈ Icc 0 1) : 1 - (K₀.seg M s).T ≤ 1e-8 + s * (0.00241 + 10.4 * x₁) := by
    have m : mass a δ₁ ≤ 8e-4 + 1.1 * x₁ := by linarith [C.mass_le C.D₁, C.radius, C.S.ϑ]
    linarith [C.L₁.le_T (M := 1.001) (by norm_num) (fun s hs => by linarith [((C.kato₁ C.lt).mem hs).2, C.ks₀]) hs,
      (abs_le.1 C.S.T).1, mul_le_mul_of_nonneg_left m hs.1, mul_nonneg hs.1 x0, hs.1]
  exact ⟨G, ⟨C.L₁, c, C.S.Γ, C.ks₀, l, ⟨by linarith [C.boxM.ϑ, C.L₂.x_nonneg], by norm_num, by positivity⟩, fun _ _ => T⟩,
    by linarith [K₀.seg_one M ▸ T 1 unitInterval.one_mem]⟩

theorem stiff₂ : ∃ G, Stiff K M K₀.R δ₂ x₂ err (M.ϑ + 4.2 * (x₁ + x₂) + 1e-7) G 0.00242 0 := …  -- left out, as it's much like another proof

end Corner

theorem both {G₁ G₂ ϑ : ℝ} (C₁ : Controls a R δ₁ x₁ err G₁) (C₂ : Controls a R δ₂ x₂ err G₂) (hx : x₁ = 0 ∨ x₂ = 0)
    (x0 : 0 ≤ x₁ + x₂) (ϑ0 : 0 ≤ ϑ) (m₁ : mass a δ₁ + 1e-6 ≤ ϑ + 1.1 * (x₁ + x₂)) (m₂ : mass a δ₂ + 1e-6 ≤ ϑ + 1.1 * (x₁ + x₂)) :
    ∃ v ≥ 0, v ^ 2 = G₁ + G₂ ∧ x₁ + x₂ ≤ 21 * v + ϑ / 1000 ∧ dot a δ₁ δ₁ + dot a δ₂ δ₂ ≤ 17 * ϑ * v + 700 * v ^ 2 := …  -- left out, as it's much like another proof

theorem Corner.F_le (C : Corner K₀ 𝔣 q₂ err K M δ₁ δ₂ x₁ x₂) : K.F ≤ K₀.F + 1.125 * err + 1e-22 := by
  obtain ⟨G₁, S₁, -⟩ := C.stiff₁
  --> G₁ : ℝ;  S₁ : Stiff K₀ M K₀.R δ₁ x₁ err (M.ϑ + 4.2 * (x₁ + x₂) + 1e-7) G₁ 1e-8 (241e-5 + 10.4 * x₁)
  obtain ⟨G₂, S₂⟩ := C.stiff₂
  --> G₂ : ℝ;  S₂ : Stiff K M K₀.R δ₂ x₂ err (M.ϑ + 4.2 * (x₁ + x₂) + 1e-7) G₂ 242e-5 0
  have join {p₁ q₁ p₂ q₂} (c₁ : Curved K₀ M δ₁ x₁ p₁ q₁) (c₂ : Curved K M δ₂ x₂ p₂ q₂) (θ) (h : θ ∈ Ioc 0 1) :
      2 * (K.F - K₀.F) + (p₁ / 2 + q₁ / 6) + (3 / 4 * p₂ + 11 / 24 * q₂) ≤ θ * (G₁ / 4 + 5 / 16 * G₂) + 2.25 * (err / θ) := by
    have o := C.towards C.boxM
    --> o : dot a K.R (M.D - K.D) + K.Q * (M.q - K.q) ≤ 0
    rw [C.L₂.D, C.L₂.q, dot_neg, neg_add_eq_sub, ← dF] at o
    --> o : dF K δ₂ x₂ ≤ 0
    have e δ x : (dot a K₀.R fun τ => δ τ - x) = -dF K₀ δ x := by
      rw [dot_sub, dot_eq_mass a _ fun _ => x, mass_right, K₀.mass_R, C.S.ϑ, dF]; /-> ⊢ dot a K₀.R δ - (K₀.Q + 0 * (1 - K₀.T)) * x = -(K₀.Q * x - dot a K₀.R δ) -/ ring
    linarith [c₁.down, c₂.up, C.L₁.dF_le C.L₂.δ_nonneg C.δ C.L₂.x_nonneg C.x, (abs_le.1 (S₁.resid θ h)).1,
      (abs_le.1 (S₂.resid θ h)).2, e δ₁ x₁, e δ₂ x₂]
  have T₁ s (hs : s ∈ Icc 0 1) : (K₀.seg M s).T ≤ 1 + 2e-7 := by linarith [((C.kato₁ C.lt).mem hs).2, C.ks₀]
  have T₂ s (hs : s ∈ Icc 0 1) : (K.seg M s).T ≤ 1 + 2e-7 := by linarith [((C.kato₂ C.lt).mem hs).2, C.ks₁]
  have x0 := add_nonneg C.L₁.x_nonneg C.L₂.x_nonneg
  --> x0 : 0 ≤ x₁ + x₂
  have x1 := C.x_le
  --> x1 : x₁ + x₂ ≤ 1e-3
  have x₁' : x₁ ≤ x₁ + x₂ := le_add_of_nonneg_right C.L₂.x_nonneg
  have ϑ0 := C.boxM.ϑ
  --> ϑ0 : 0 ≤ M.ϑ
  have ϑ1 := C.radius
  --> ϑ1 : M.ϑ ≤ 8e-4
  have m₁ : K₀.ϑ + mass a δ₁ ≤ M.ϑ + 1.1 * (x₁ + x₂) := by linarith [C.mass_le C.D₁]
  have m₂ : K.ϑ + mass a δ₂ ≤ M.ϑ + 1.1 * (x₁ + x₂) := by linarith [C.mass_le C.D₂, C.L₁.x_nonneg]
  obtain ⟨v, v0, e, xv, n⟩ := both (ϑ := M.ϑ + 1e-6) S₁.toControls S₂.toControls C.x x0 (by positivity) (by linarith [C.S.ϑ]) (by linarith [C.box.ϑ])
  --> v : ℝ;  v0 : v ≥ 0;  e : v ^ 2 = G₁ + G₂;  xv : x₁ + x₂ ≤ 21 * v + (M.ϑ + 1e-6) / 1000
  --> n : dot a δ₁ δ₁ + dot a δ₂ δ₂ ≤ 17 * (M.ϑ + 1e-6) * v + 700 * v ^ 2
  generalize x₁ + x₂ = x at *
  --> x : ℝ;  S₁ : Stiff K₀ M K₀.R δ₁ x₁ err (M.ϑ + 4.2 * x + 1e-7) G₁ 1e-8 (241e-5 + 10.4 * x₁)
  --> S₂ : Stiff K M K₀.R δ₂ x₂ err (M.ϑ + 4.2 * x + 1e-7) G₂ 242e-5 0;  x0 : 0 ≤ x;  x1 : x ≤ 1e-3
  --> x₁' : x₁ ≤ x;  m₁ : K₀.ϑ + mass a δ₁ ≤ M.ϑ + 1.1 * x;  m₂ : K.ϑ + mass a δ₂ ≤ M.ϑ + 1.1 * x
  --> xv : x ≤ 21 * v + (M.ϑ + 1e-6) / 1000
  have n₁ := S₁.dot_nonneg
  --> n₁ : 0 ≤ dot a δ₁ δ₁
  have n₂ := S₂.dot_nonneg
  --> n₂ : 0 ≤ dot a δ₂ δ₂
  have g₁ := S₁.nonneg
  --> g₁ : 0 ≤ G₁
  have g₂ := S₂.nonneg
  --> g₂ : 0 ≤ G₂
  have one := join (S₁.round_one (by linarith) T₁) (S₂.round_one (by linarith) T₂) (1 / 20) (by norm_num)
  --> one : 2 * (K.F - K₀.F) + (((0.99 - 100 * 1e-8) * G₁ - (3e-2 * (M.ϑ + 4.2 * x + 1e-7) + 2e-7) * dot a δ₁ δ₁) / 2 + -100 * (241e-5 + 10.4 * x₁) * G₁ / 6) + (3 / 4 * ((0.99 - 100 * 242e-5) * G₂ - (3e-2 * (M.ϑ + 4.2 * x + 1e-7) + 2e-7) * dot a δ₂ δ₂) + 11 / 24 * (-100 * 0 * G₂)) ≤ 1 / 20 * (G₁ / 4 + 5 / 16 * G₂) + 2.25 * (err / (1 / 20))
  have nv : dot a δ₁ δ₁ + dot a δ₂ δ₂ ≤ 0.013617 * v + 700 * v ^ 2 := by linear_combination n + 17 * v * ϑ1
  have v1 : v ≤ 1.3e-6 := not_lt.1 fun h => by
    --> h : 13e-7 < v  ⊢ False
    rcases le_total x 1e-4 with l | l <;>
    linarith only [mul_le_mul_of_nonneg_left l v0, mul_le_mul_of_nonneg_left l (sq_nonneg v),
      one, C.le K₀ C.S.box, C.G.err_mem.2, e, g₁, g₂, mul_le_mul_of_nonneg_left (x₁'.trans x1) g₁, h,
      mul_le_mul_of_nonneg_left h.le v0, mul_le_mul_of_nonneg_left ϑ1 n₁, mul_le_mul_of_nonneg_left ϑ1 n₂, nv, n₁, mul_nonneg x0 n₁,
      mul_le_mul_of_nonneg_left nv x0, mul_le_mul_of_nonneg_left x1 (sq_nonneg v), mul_le_mul_of_nonneg_left xv v0,
      mul_le_mul_of_nonneg_left ϑ1 v0]
  clear one
  replace x1 : x ≤ 3e-5 := by linarith
  have small {K' δ y A G X₀ X₁} (S : Stiff K' M K₀.R δ y err A G X₀ X₁) (m : K'.ϑ + mass a δ ≤ M.ϑ + 1.1 * x) (h : G ≤ v ^ 2) :=
    S.round_two (by linarith only [m, x1, ϑ1]) (by
      --> K' : State 𝔉 a N;  δ : ZMod N → ℝ;  y A G X₀ X₁ : ℝ;  S : Stiff K' M K₀.R δ y err A G X₀ X₁
      --> m : K'.ϑ + mass a δ ≤ M.ϑ + 1.1 * x;  h : G ≤ v ^ 2  ⊢ dot a δ δ ≤ 16e-9
      have l := (Real.sqrt_le_iff.2 ⟨v0, h⟩).trans v1
      --> l : √G ≤ 13e-7
      have m : mass a δ ≤ 8.4e-4 := by linarith only [m, x1, ϑ1, S.top.1]
      linarith only [S.nash, mul_le_mul_of_nonneg_left m G.sqrt_nonneg, l, (Real.sqrt_le_iff.1 l).2])
  --> small : ∀ {K' : State 𝔉 a N} {δ : ZMod N → ℝ} {y A G X₀ X₁ : ℝ}, Stiff K' M K₀.R δ y err A G X₀ X₁ → K'.ϑ + mass a δ ≤ M.ϑ + 1.1 * x → G ≤ v ^ 2 → (𝔉.Γ ≠ 0 → ∀ s ∈ Icc 0 1, (K'.seg M s).T ≤ 1 + 2e-7) → Curved K' M δ y ((0.76 - 100 * X₀) * G + (49e-3 * K'.ϑ - 27e-3 * A - 2e-8) * dot a δ δ) (98e-3 * (M.ϑ - K'.ϑ) * dot a δ δ - (100 * X₁ + 72e-3) * G)
  have two := join (small S₁ m₁ (by linarith) fun _ => T₁) (small S₂ m₂ (by linarith) fun _ => T₂) 1 (by norm_num)
  rw [C.S.ϑ] at two
  have vv := mul_le_mul_of_nonneg_left v1 v0
  --> vv : v * v ≤ v * 13e-7
  have low : (2.3e-8 - 0.005 * M.ϑ) * (dot a δ₁ δ₁ / 2 + 3 / 4 * dot a δ₂ δ₂) ≤ 0.011 * v ^ 2 + 1e-22 := by
    rcases le_total 5e-6 M.ϑ with h | h
    --> h : 5e-6 ≤ M.ϑ
    · exact (mul_nonpos_of_nonpos_of_nonneg (by linarith only [h]) (by positivity)).trans (by positivity)
    --> h : M.ϑ ≤ 5e-6
    · linarith only [n, n₁, mul_nonneg ϑ0 n₁, mul_nonneg ϑ0 n₂, mul_le_mul_of_nonneg_left h v0, sq_nonneg (v - 9e-11), v0, sq_nonneg v]
  replace nv : dot a δ₁ δ₁ + dot a δ₂ δ₂ ≤ 0.015 * v := by linarith only [nv, vv, v0]
  linarith only [two, low, e, g₁, g₂, mul_le_mul_of_nonneg_left (x₁'.trans x1) g₁, mul_le_mul_of_nonneg_left m₂ n₂,
    mul_nonneg S₂.mass_nonneg n₂, mul_le_mul_of_nonneg_left xv n₁, mul_le_mul_of_nonneg_left xv n₂, mul_nonneg ϑ0 n₁, mul_nonneg ϑ0 n₂,
    mul_le_mul_of_nonneg_left nv v0, mul_nonneg v0 n₁, n₁, n₂]

theorem F_le (S : Global K₀ 𝔣 q₂ err) (B : Region 𝔣 q₂ K) : K.F ≤ K₀.F + 1.125 * err + 1e-22 := …  -- left out, as it's much like another proof

end QSK.Gap
end

section -- Quantum.Norm
/-! The `L²` norm of the reference bath. -/

namespace QSK.Quantum

open Chain Boson Filter Topology Finset Numerics

variable {K : ℕ} {x y : ℝ} (B : Modes K)

theorem tendsto_sum_mode (x0 : 0 < x) (x1 : x < 1) (y0 : 0 < y) (y1 : y < 1) :
    Tendsto (fun N => ∑ n ∈ range N, (x ^ n + x ^ (N - n)) * (y ^ n + y ^ (N - n))) atTop (𝓝 ((1 - x * y)⁻¹ * (1 + x * y))) := …  -- left out, as it's much like another proof

theorem tendsto_dot_wrap : Tendsto (fun p : ℝ × ℕ => dot p.1 (wrap (p.2 + 1) (B.ker p.1)) (wrap _ (B.ker p.1))) fine
    (𝓝 (∑ k, ∑ l, 2 * (B.g k * B.g l) ^ 2 / (B.ω k + B.ω l))) := …  -- left out, as it's much like another proof

theorem sum_lyapunov {w : Fin K → ℝ} (h : ∀ i j, B.Ω i j * (w i + w j) = B.v i * B.v j) :
    ∑ k, ∑ l, 2 * (B.g k * B.g l) ^ 2 / (B.ω k + B.ω l) = ∑ i, 2 * w i * B.v i ^ 2 := by
  have e i k : ∑ j, B.Ω i j * B.O j k = B.ω k * B.O i k := by
    simpa [Matrix.mulVec, dotProduct, Pi.single_apply, mul_comm (B.ω _)] using congrFun (B.Ω_O (Pi.single k 1)) i
  have g k l : B.g k * B.g l = ∑ i, w i * B.O i k * ∑ j, B.Ω i j * B.O j l + ∑ i, w i * B.O i l * ∑ j, B.Ω i j * B.O j k := by
    simp only [mul_sum]
    --> ⊢ B.g k * B.g l = ∑ x, ∑ i, w x * B.O x k * (B.Ω x i * B.O i l) + ∑ x, ∑ i, w x * B.O x l * (B.Ω x i * B.O i k)
    rw [sum_comm (f := fun i _ => _ * B.O i l * _)]
    --> ⊢ B.g k * B.g l = ∑ x, ∑ i, w x * B.O x k * (B.Ω x i * B.O i l) + ∑ y, ∑ x, w x * B.O x l * (B.Ω x y * B.O y k)
    simp only [← sum_add_distrib]
    --> ⊢ B.g k * B.g l = ∑ x, ∑ x_1, (w x * B.O x k * (B.Ω x x_1 * B.O x_1 l) + w x_1 * B.O x_1 l * (B.Ω x_1 x * B.O x k))
    exact (sum_mul_sum univ univ (fun i => B.O i k * B.v i) fun i => B.O i l * B.v i).trans <| sum_congr rfl fun i _ => sum_congr rfl fun j _ => by
      --> i : Fin K;  x✝¹ : i ∈ univ;  j : Fin K;  x✝ : j ∈ univ
      --> ⊢ B.O i k * B.v i * (B.O j l * B.v j) = w i * B.O i k * (B.Ω i j * B.O j l) + w j * B.O j l * (B.Ω j i * B.O i k)
      linear_combination B.O i k * B.O j l * (w j * B.symm i j - h i j)
  have v i : B.v i = ∑ k, B.O i k * B.g k := congrFun B.O_g.symm i
  simp only [v, sq, sum_mul_sum]
  --> ⊢ ∑ x, ∑ x_1, 2 * (B.g x * B.g x_1 * (B.g x * B.g x_1)) / (B.ω x + B.ω x_1) = ∑ x, 2 * w x * ∑ i, ∑ j, B.O x i * B.g i * (B.O x j * B.g j)
  simp only [mul_sum]
  --> ⊢ … = ∑ x, ∑ x_1, ∑ i, 2 * w x * (B.O x x_1 * B.g x_1 * (B.O x i * B.g i))
  refine .trans (sum_congr rfl fun k _ => .trans (sum_congr rfl fun l _ => ?_) sum_comm) sum_comm
  --> k : Fin K;  x✝¹ : k ∈ univ;  l : Fin K;  x✝ : l ∈ univ
  --> ⊢ 2 * (B.g k * B.g l * (B.g k * B.g l)) / (B.ω k + B.ω l) = ∑ y, 2 * w y * (B.O y k * B.g k * (B.O y l * B.g l))
  nth_rw 1 [g, div_eq_iff (add_pos (B.ω_pos k) (B.ω_pos l)).ne']
  --> ⊢ 2 * ((∑ i, w i * B.O i k * ∑ j, B.Ω i j * B.O j l + ∑ i, w i * B.O i l * ∑ j, B.Ω i j * B.O j k) * (B.g k * B.g l)) = (∑ y, …) * (B.ω k + B.ω l)
  simp only [e, ← sum_add_distrib, sum_mul, mul_sum]
  --> ⊢ ∑ i, 2 * ((w i * B.O i k * (B.ω l * B.O i l) + w i * B.O i l * (B.ω k * B.O i k)) * (B.g k * B.g l)) = ∑ i, 2 * w i * (B.O i k * B.g k * (B.O i l * B.g l)) * (B.ω k + B.ω l)
  exact sum_congr rfl fun _ _ => by ring

theorem tendsto_norm (h : Ref.Facts) : Tendsto (fun p : ℝ × ℕ => dot p.1 (wrap (p.2 + 1) ((Ref.bath h).ker p.1)) (wrap _ ((Ref.bath h).ker p.1)))
    fine (𝓝 (∑ k ∈ range sb_K, 2 * sb_lam k * sb_v k ^ 2)) :=
  (tendsto_dot_wrap _).mono_right (congrArg _ ((sum_lyapunov (w := (sb_lam ·)) _ fun i j =>
    div_mul_cancel₀ _ (add_pos (h.1.1 i i.2).1 (h.1.1 j j.2).1).ne').trans (by rw [sum_range]; rfl))).le

end QSK.Quantum
end

section -- Final.Bound
/-! The upper bound, given a good reference bath. -/

namespace QSK.Final

open Set Filter Numerics Parisi Boson QSK.Path

theorem value_le {b c q κ η : ℝ} (hP : Parisi.Facts) (hC : Calm.Facts) (hL : Local.Facts) (hR : Ref.Facts) (hF : Floor.Facts)
    (hS : Floor.Star.Facts) (hT : Tube.Facts) (hW : Rows.Facts) (hV : Cover.Facts) (hB : Balls.Facts)
    (hη : η ≤ 1e-16) (hb : b ∈ Ioc 0 2e-10) (hκ : 7 * b / √κ ≤ 5.8e-8) (hc : c ∈ Icc 0.857 0.858) (hv : 1.17071 ≤ value)
    (G : ∀ᶠ p in fine, Good (sol hP).law (sol hP).E (sol hP).E' q c κ b η p.1 (wrap (p.2 + 1) ((Ref.bath hR).ker p.1))) :
    value ≤ par_value - c * par_q / 2 - (∑ k ∈ .range sb_K, 2 * sb_lam k * sb_v k ^ 2) / 4 + 1.5 * η + 754 * (b + 1e-12) ^ 2 + 1.2e-20 := by
  obtain ⟨𝔉, L, O⟩ := exists_parisi (sol hP) c
  --> 𝔉 : Family;  L : ℝ → Steps;  O : 𝔉.Of (sol hP) c L
  have e : (1e-22 : ℝ) ∈ Ioc 0 1e-9 := by norm_num
  obtain ⟨p, ⟨K, R, v⟩, ⟨K₀, D, Z, S⟩, d⟩ := ((frequently_region hC O hc hW hV hB hv e).and_eventually
    ((Floor.eventually_global hF hS hC hL hR O hη hb hκ G hT).and ((Quantum.tendsto_norm hR).eventually_const_le (sub_lt_self _ e.1)))).exists
  --> p : ℝ × ℕ;  K : State 𝔉 p.1 (p.2 + 1);  R : Gap.Region (Floor.𝔣 p.1) 0.403 K
  --> v : value ≤ K.F + 1e-22 + 1e-22
  --> d : ∑ k ∈ Finset.range sb_K, 2 * sb_lam k * sb_v k ^ 2 - 1e-22 ≤ Chain.dot p.1 (wrap (p.2 + 1) ((Ref.bath hR).ker p.1)) (wrap (p.2 + 1) ((Ref.bath hR).ker p.1))
  --> K₀ : State 𝔉 p.1 (p.2 + 1);  D : K₀.D = wrap (p.2 + 1) ((Ref.bath hR).ker p.1)
  --> Z : Calm.Centre hP L K₀ q c κ b η
  --> S : Gap.Global K₀ (Floor.𝔣 p.1) 0.403 (670 * (b + 1e-12) ^ 2 + 1e-20)
  grw [v, Gap.F_le S R, Z.F_le, D, ← d, sol_val, sol_q]
  --> ⊢ par_value + 1.5 * η + 7e-23 - c * par_q / 2 - (∑ k ∈ Finset.range sb_K, 2 * sb_lam k * sb_v k ^ 2 - 1e-22) / 4 + 1.125 * (670 * (b + 1e-12) ^ 2 + 1e-20) + 1e-22 + 1e-22 + 1e-22 ≤ …
  linarith only [sq_nonneg (b + 1e-12)]

end QSK.Final
end

section -- Fit.Poly
/-! Polynomials from their values at the nodes: bounds, integrals and root mean squares. -/

namespace QSK.Fit

open Cheb Numerics Finset Real Boson Parisi

variable {N n m k i : ℕ} {F G v : ℝ → ℝ} {c : ℕ → ℝ} {x y z ε : ℝ}

theorem cos_eq (k : ℕ) : fit_cos (k % 15360) = cos (k / 7680 * π) := by
  nth_rw 2 [← k.mod_add_div 15360]
  --> ⊢ fit_cos (k % 15360) = cos (↑(k % 15360 + 15360 * (k / 15360)) / 7680 * π)
  exact (cos_add_nat_mul_two_pi _ (k / 15360)).symm.trans (congrArg _ (by push_cast; /-> ⊢ ↑(k % 15360) / 7680 * π + ↑(k / 15360) * (2 * π) = (↑(k % 15360) + 15360 * ↑(k / 15360)) / 7680 * π -/ ring))

theorem T_eq (N k i : ℕ) : fit_T N k i = T 0 k (node N i) := by
  rw [fit_T, T_node, angle, cos_eq]
  --> ⊢ (if 3840 % N = 0 then cos (↑(k * (2 * i + 1) * (3840 / N)) / 7680 * π) else if N = 0 then 1 else cos (↑k * ((2 * ↑i + 1) / (2 * ↑N) * π))) = cos (↑k * ((2 * ↑i + 1) / (2 * ↑N) * π))
  split_ifs with h h
  --> h : 3840 % N = 0
  --> ⊢ cos (↑(k * (2 * i + 1) * (3840 / N)) / 7680 * π) = cos (↑k * ((2 * ↑i + 1) / (2 * ↑N) * π))
  · exact congrArg _ (by push_cast [Nat.cast_div_charZero (Nat.dvd_of_mod_eq_zero h)]; /-> ⊢ ↑k * (2 * ↑i + 1) * (3840 / ↑N) / 7680 * π = ↑k * ((2 * ↑i + 1) / (2 * ↑N) * π) -/ ring)
  --> h✝ : ¬3840 % N = 0;  h : N = 0  ⊢ 1 = cos (↑k * ((2 * ↑i + 1) / (2 * ↑N) * π))
  · simp [h]
  --> h✝ : ¬3840 % N = 0;  h : ¬N = 0
  --> ⊢ cos (↑k * ((2 * ↑i + 1) / (2 * ↑N) * π)) = cos (↑k * ((2 * ↑i + 1) / (2 * ↑N) * π))
  · rfl

theorem T_split : T 0 k (node 3840 i) = ∑ b ∈ range 2, fit_A b k (i % 192) * fit_B b (k % 40) (i / 192) := by
  have e (x y : ℝ) : cos (x + y) = cos x * cos y + cos (x + π / 2) * cos (y + π / 2 + π) := by simp [cos_add, sub_eq_add_neg]
  have hi := congrArg (Nat.cast (R := ℝ)) (i.mod_add_div 192)
  --> hi : ↑(i % 192 + 192 * (i / 192)) = ↑i
  have hk := congrArg (Nat.cast (R := ℝ)) (k.mod_add_div 40)
  --> hk : ↑(k % 40 + 40 * (k / 40)) = ↑k
  simp only [sum_range_succ _ 1, sum_range_one, fit_A, fit_B, cos_eq, T_node, angle]
  --> ⊢ cos (↑k * ((2 * ↑i + 1) / (2 * ↑3840) * π)) = cos (↑(k * (2 * (i % 192) + 1) + 3840 * 0) / 7680 * π) * cos (↑(k % 40 * (384 * (i / 192)) + 11520 * 0) / 7680 * π) + cos (↑(k * (2 * (i % 192) + 1) + 3840 * 1) / 7680 * π) * cos (↑(k % 40 * (384 * (i / 192)) + 11520 * 1) / 7680 * π)
  push_cast at hi hk ⊢
  --> hi : ↑(i % 192) + 192 * ↑(i / 192) = ↑i;  hk : ↑(k % 40) + 40 * ↑(k / 40) = ↑k
  --> ⊢ cos (↑k * ((2 * ↑i + 1) / (2 * 3840) * π)) = cos ((↑k * (2 * ↑(i % 192) + 1) + 0) / 7680 * π) * cos ((↑(k % 40) * (384 * ↑(i / 192)) + 0) / 7680 * π) + cos ((↑k * (2 * ↑(i % 192) + 1) + 3840) / 7680 * π) * cos ((↑(k % 40) * (384 * ↑(i / 192)) + 11520) / 7680 * π)
  convert (cos_add_nat_mul_two_pi _ (k / 40 * (i / 192))).trans (e _ _) using 3
  --> ⊢ ↑k * ((2 * ↑i + 1) / (2 * 3840) * π) = … * π + … * π + ↑(k / 40 * (i / 192)) * (2 * π)
  · push_cast; /-> ⊢ … = … + ↑(k / 40) * ↑(i / 192) * (2 * π) -/ linear_combination -(k * π / 3840 * hi) - (i / 192 : ℕ) * π / 20 * hk
  --> ⊢ cos ((↑k * (2 * ↑(i % 192) + 1) + 3840) / 7680 * π) = cos ((↑k * (2 * ↑(i % 192) + 1) + 0) / 7680 * π + π / 2)
  all_goals ring

theorem sum_split (m n : ℕ) : ∑ i ∈ range (m * n), c i = ∑ r ∈ range m, ∑ s ∈ range n, c (r + m * s) := by
  induction n with
  --> ⊢ ∑ i ∈ range (m * 0), c i = ∑ r ∈ range m, ∑ s ∈ range 0, c (r + m * s)
  | zero => simp
  --> ih : ∑ i ∈ range (m * n), c i = ∑ r ∈ range m, ∑ s ∈ range n, c (r + m * s)
  --> ⊢ ∑ i ∈ range (m * (n + 1)), c i = ∑ r ∈ range m, ∑ s ∈ range (n + 1), c (r + m * s)
  | succ n ih => rw [Nat.mul_succ, sum_range_add]; /-> ⊢ ∑ x ∈ range (m * n), c x + ∑ x ∈ range m, c (m * n + x) = ∑ r ∈ range m, ∑ s ∈ range (n + 1), c (r + m * s) -/ simp only [ih, sum_range_succ, sum_add_distrib, add_comm (m * n)]

theorem fast_series : ∑ l ∈ range 40, ∑ b ∈ range 2, (∑ a ∈ range n, c (l + 40 * a) * fit_A b (l + 40 * a) (i % 192)) * fit_B b l (i / 192) =
    series 0 (40 * n) c (node 3840 i) := by
  refine (sum_congr rfl fun l hl => ?_).trans (sum_split ..).symm
  --> l : ℕ;  hl : l ∈ range 40  ⊢ … = ∑ s ∈ range n, c (l + 40 * s) * T 0 (l + 40 * s) (node 3840 i)
  simp only [T_split, sum_mul, mul_sum, mul_assoc, Nat.add_mul_mod_self_left, Nat.mod_eq_of_lt (mem_range.1 hl)]
  --> ⊢ ∑ x ∈ range 2, ∑ x_1 ∈ range n, c (l + 40 * x_1) * (fit_A x (l + 40 * x_1) (i % 192) * fit_B x l (i / 192)) = ∑ x ∈ range n, ∑ i_1 ∈ range 2, c (l + 40 * x) * (fit_A i_1 (l + 40 * x) (i % 192) * fit_B i_1 l (i / 192))
  exact sum_comm

theorem fast_dct (c : ℕ → ℝ) : ∑ r ∈ range 192, ∑ b ∈ range 2, fit_A b k r * ∑ s ∈ range 20, c (r + 192 * s) * fit_B b (k % 40) s =
    ∑ i ∈ range 3840, c i * T 0 k (node 3840 i) := by
  refine (sum_congr rfl fun r hr => ?_).trans (sum_split 192 20).symm
  --> r : ℕ;  hr : r ∈ range 192  ⊢ … = ∑ s ∈ range 20, c (r + 192 * s) * T 0 k (node 3840 (r + 192 * s))
  rw [mem_range] at hr
  --> hr : r < 192
  simp only [T_split, mul_sum, mul_left_comm (c _), Nat.add_mul_mod_self_left, Nat.mod_eq_of_lt hr, Nat.add_mul_div_left _ _ hr.pos, Nat.div_eq_of_lt hr, zero_add]
  --> ⊢ ∑ x ∈ range 2, ∑ i ∈ range 20, fit_A x k r * (c (r + 192 * i) * fit_B x (k % 40) i) = ∑ x ∈ range 20, ∑ x_1 ∈ range 2, fit_A x_1 k r * (c (r + 192 * x) * fit_B x_1 (k % 40) x)
  exact sum_comm

theorem node_eq : fit_node N i = node N i := by rw [fit_node, T_eq, T_one]; /-> ⊢ (1 + (2 * node N i - 1)) / 2 = node N i -/ ring

theorem node_zero : node 0 i = 1 := by simp [node, angle]

theorem ser_eq : ∑ k ∈ range n, c k * fit_T N k i = series 0 n c (node N i) := by simp only [T_eq, series]

theorem ser_sq : ∑ k ∈ range n, c k * fit_T N (2 * k) i = series 0 n c ((2 * node N i - 1) ^ 2) := by
  rw [show (2 * node N i - 1) ^ 2 = (1 + cos (2 * angle N i)) / 2 by rw [cos_two_mul, node]; /-> ⊢ (2 * ((1 + cos (angle N i)) / 2) - 1) ^ 2 = (1 + (2 * cos (angle N i) ^ 2 - 1)) / 2 -/ ring]
  --> ⊢ ∑ k ∈ range n, c k * fit_T N (2 * k) i = series 0 n c ((1 + cos (2 * angle N i)) / 2)
  simp only [T_eq, series, T_node, T_cos, Nat.cast_mul, Nat.cast_ofNat, mul_assoc, mul_left_comm (2 : ℝ)]

theorem ser_cos (hy : y ∈ Set.Icc 0 1) : ∑ k ∈ range n, c k * cos (k * fit_acos y) = series 0 n c y := by
  simp only [series, T_eq_cos hy, fit_acos]

theorem ser_sin (h : sin x ≠ 0) : (∑ k ∈ range n, c k * (2 * k * sin (k * x))) / sin x = series 1 n c ((1 + cos x) / 2) := by
  simp only [series, T_deriv_cos _ h, sum_div, mul_div_assoc]

theorem dct_eq (h : ∀ i < N, c i = F (node N i)) : fit_wt N k * ∑ i ∈ range N, c i * fit_T N k i = coef N F k :=
  congrArg _ (sum_congr rfl fun i hi => by rw [h i (mem_range.1 hi), T_eq])

theorem poly_ite {p : Prop} [Decidable p] (hF : Cheb.IsPoly n F) (hG : Cheb.IsPoly m G) : Cheb.IsPoly (max n m) fun x => if p then F x else G x := by
  split
  --> h✝ : p  ⊢ Cheb.IsPoly (max n m) fun x => F x
  exacts [hF.mono (le_max_left ..), hG.mono (le_max_right ..)]

/-- Find the degree, using the given lemmas for the leaves. -/
scoped macro "fit_poly" ps:term,* : tactic => `(tactic| (
  apply Cheb.IsPoly.mono
  focus
    repeat' with_reducible first
      | exact Cheb.IsPoly.const _ | exact Cheb.IsPoly.id | apply Cheb.IsPoly.mul | apply Cheb.IsPoly.add | apply Cheb.IsPoly.sub
      | apply Cheb.IsPoly.div_const | apply Cheb.IsPoly.pow | apply Cheb.IsPoly.series | apply Cheb.IsPoly.T | apply poly_ite
      | (apply Cheb.IsPoly.sum; intro _) $[| apply $ps:term]*
  decide))

theorem abs_le_nodes (hF : Cheb.IsPoly (N - 1) F) (hy : y ∈ Set.Icc 0 1) (h : 2 * ∑ i ∈ range N, c i ^ 2 ≤ ε ^ 2)
    (e : ∀ i < N, c i = F (node N i)) (N0 : N - 1 < N := by decide) (ε0 : 0 ≤ ε := by positivity) : |F y| ≤ ε :=
  abs_le_of_sq_le_sq ((hF.sq_le N0 hy).trans ((sum_congr rfl fun i hi => congrArg (· ^ 2) (e i (mem_range.1 hi))) ▸ h)) ε0

theorem integral_T (k : ℕ) : ∫ y in 0..1, T 0 k y = (1 + (-1) ^ k) / 2 / (1 - k ^ 2) := by
  have H {F} (h : ∀ y, HasDerivAt F (T 0 k y) y) := intervalIntegral.integral_eq_sub_of_hasDerivAt (fun y _ => h y)
    ((isPoly_T 0 k).continuous.intervalIntegrable 0 1)
  --> H : ∀ {F : ℝ → ℝ}, (∀ (y : ℝ), HasDerivAt F (T 0 k y) y) → ∫ (y : ℝ) in 0..1, T 0 k y = F 1 - F 0
  have d (y : ℝ) := (hasDerivAt_id' y).fun_mul ((hasDerivAt_id' y).const_sub 1)
  --> d : ∀ (y : ℝ), HasDerivAt (fun i => i * (1 - i)) (1 * (1 - y) + y * -1) y
  rcases eq_or_ne k 1 with rfl | h
  --> H : ∀ {F : ℝ → ℝ}, (∀ (y : ℝ), HasDerivAt F (T 0 1 y) y) → ∫ (y : ℝ) in 0..1, T 0 1 y = F 1 - F 0
  --> ⊢ ∫ (y : ℝ) in 0..1, T 0 1 y = (1 + (-1) ^ 1) / 2 / (1 - ↑1 ^ 2)
  · rw [H fun y => (d y).neg.congr_deriv (by rw [T_one]; ring)]; /-> ⊢ (-fun i => i * (1 - i)) 1 - (-fun i => i * (1 - i)) 0 = (1 + (-1) ^ 1) / 2 / (1 - ↑1 ^ 2) -/ simp
  --> h : k ≠ 1
  have : (1 - k ^ 2 : ℝ) ≠ 0 := sub_ne_zero.2 (.symm (by norm_cast; /-> ⊢ ¬k ^ 2 = 1 -/ simpa))
  rw [H fun y => (((((hasDerivAt_id' y).sub_const 2⁻¹).fun_mul (hasDerivAt_T 0 k y)).fun_add ((d y).fun_mul (hasDerivAt_T 1 k y))).div_const _).congr_deriv
    ((div_eq_iff this).2 (by linear_combination T_ode 0 k y)), T_at_one, T_at_zero]
  --> ⊢ ((1 - 2⁻¹) * 1 + 1 * (1 - 1) * T 1 k 1) / (1 - ↑k ^ 2) - ((0 - 2⁻¹) * (-1) ^ k + 0 * (1 - 0) * T 1 k 0) / (1 - ↑k ^ 2) = (1 + (-1) ^ k) / 2 / (1 - ↑k ^ 2)
  ring

/-- Fejér's rule. -/
theorem fejer (hF : Cheb.IsPoly 3839 F) : ∫ y in 0..1, F y = ∑ i ∈ range 3840, (∑ k ∈ range 3840, fit_int k * fit_T 3840 k i) * F (node 3840 i) := by
  nth_rw 1 [hF.expand (N := 3840) (by decide)]
  --> ⊢ ∫ (y : ℝ) in 0..1, series 0 3840 (coef 3840 F) y = …
  simp only [series, sum_mul]
  --> ⊢ ∫ (y : ℝ) in 0..1, ∑ k ∈ range 3840, coef 3840 F k * T 0 k y = ∑ x ∈ range 3840, ∑ i ∈ range 3840, fit_int i * fit_T 3840 i x * F (node 3840 x)
  rw [sum_comm, intervalIntegral.integral_finsetSum fun k _ => ((isPoly_T 0 k).const_mul _).continuous.intervalIntegrable 0 1]
  --> ⊢ ∑ i ∈ range 3840, ∫ (x : ℝ) in 0..1, coef 3840 F i * T 0 i x = ∑ y ∈ range 3840, ∑ x ∈ range 3840, fit_int y * fit_T 3840 y x * F (node 3840 x)
  refine sum_congr rfl fun k _ => ?_
  --> k : ℕ;  x✝ : k ∈ range 3840
  --> ⊢ ∫ (x : ℝ) in 0..1, coef 3840 F k * T 0 k x = ∑ x ∈ range 3840, fit_int k * fit_T 3840 k x * F (node 3840 x)
  rw [intervalIntegral.integral_const_mul, integral_T, coef, mul_sum, sum_mul]
  --> ⊢ ∑ i ∈ range 3840, (if k = 0 then 1 else 2) / ↑3840 * (F (node 3840 i) * T 0 k (node 3840 i)) * ((1 + (-1) ^ k) / 2 / (1 - ↑k ^ 2)) = …
  exact sum_congr rfl fun i _ => by rw [fit_int, (ite_eq_right_iff (p := k = 1)).2 (by simp +contextual), fit_wt, T_eq]; /-> i : ℕ;  x✝ : i ∈ range 3840  ⊢ … = (if k = 0 then 1 else 2) / ↑3840 * ((1 + (-1) ^ k) / 2 / (1 - ↑k ^ 2)) * T 0 k (node 3840 i) * F (node 3840 i) -/ ring

/-- `F` is below a nonnegative polynomial whose mean for the arcsine law is at most `x`. -/
def Arc (F : ℝ → ℝ) (x : ℝ) : Prop :=
  ∃ G, Cheb.IsPoly 2400 G ∧ (∀ y ∈ Set.Icc 0 1, 0 ≤ G y ∧ F y ≤ G y) ∧ (∑ i ∈ range 3840, G (node 3840 i)) / 3840 ≤ x

theorem le_sum_nodes (p : Cheb.IsPoly 2400 G) (h : ∀ y ∈ Set.Icc 0 1, 0 ≤ G y) (hy : y ∈ Set.Icc 0 1) :
    G y ≤ 1.42 * ∑ i ∈ range 3840, G (node 3840 i) := by
  have h0 (i) (_ : i ∈ range 3840) := h _ (node_mem 3840 i)
  --> h0 : ∀ i ∈ range 3840, 0 ≤ G (node 3840 i)
  refine le_of_sq_le_sq ?_ (mul_nonneg (by positivity) (sum_nonneg h0))
  --> ⊢ G y ^ 2 ≤ (1.42 * ∑ i ∈ range 3840, G (node 3840 i)) ^ 2
  linarith only [p.sq_le (N := 3840) (by decide) hy, sum_sq_le_sq_sum_of_nonneg h0, sq_nonneg (G y)]

namespace Arc

theorem const (x : ℝ) (h : 0 ≤ x := by positivity) : Arc (fun _ => x) x := ⟨fun _ => x, by fit_poly, fun _ _ => ⟨h, le_rfl⟩, by simp⟩

variable (hF : Arc F x)
include hF

theorem le (hy : y ∈ Set.Icc 0 1) : 0 ≤ x ∧ F y ≤ 5500 * x := by
  obtain ⟨G, p, h, b⟩ := hF
  --> G : ℝ → ℝ;  p : Cheb.IsPoly 2400 G;  h : ∀ y ∈ Set.Icc 0 1, 0 ≤ G y ∧ F y ≤ G y
  --> b : (∑ i ∈ range 3840, G (node 3840 i)) / 3840 ≤ x
  constructor <;> linarith only [le_sum_nodes p (fun y hy => (h y hy).1) hy, (h y hy).1, (h y hy).2, b]

theorem mono (h : ∀ y ∈ Set.Icc 0 1, G y ≤ F y) (hx : x ≤ z) : Arc G z :=
  hF.imp fun _ ⟨p, l, b⟩ => ⟨p, fun y hy => (l y hy).imp_right (h y hy).trans, b.trans hx⟩

theorem add (hG : Arc G z) : Arc (fun y => F y + G y) (x + z) :=
  let ⟨_, p, h, b⟩ := hF
  let ⟨_, p', h', b'⟩ := hG
  ⟨_, p.add p', fun y hy => (h y hy).imp (add_nonneg · (h' y hy).1) (add_le_add · (h' y hy).2), by grw [sum_add_distrib, add_div, b, b']⟩

theorem mul (z : ℝ) (hz : 0 ≤ z := by positivity) : Arc (z * F ·) (z * x) :=
  let ⟨_, p, h, b⟩ := hF
  ⟨_, p.const_mul z, fun y hy => (h y hy).imp (mul_nonneg hz) (mul_le_mul_of_nonneg_left · hz), by grw [← mul_sum, mul_div_assoc, b]⟩

end Arc

variable {V W : Type*} [NormedAddCommGroup V] [NormedAddCommGroup W] {f f' : ℝ → V} {g : ℝ → W}

def Rms (f : ℝ → V) (x : ℝ) : Prop := 0 ≤ x ∧ Arc (‖f ·‖ ^ 2) (x ^ 2)

namespace Rms

theorem of_le (h : ∀ y ∈ Set.Icc 0 1, ‖f y‖ ≤ x) : Rms f x :=
  ⟨(norm_nonneg _).trans (h 0 unitInterval.zero_mem), (Arc.const (x ^ 2)).mono (fun y hy => by grw [h y hy]) le_rfl⟩

theorem of_poly (p : Cheb.IsPoly 2400 F) (e : ∀ y ∈ Set.Icc 0 1, ‖f y‖ ^ 2 ≤ F y) (h : (∑ i ∈ range 3840, F (node 3840 i)) / 3840 ≤ x) : Rms f √x :=
  ⟨sqrt_nonneg x, F, p, fun y hy => ⟨(sq_nonneg _).trans (e y hy), e y hy⟩, h.trans (sq_sqrt' ▸ le_max_left ..)⟩

theorem of_nodes (p : Cheb.IsPoly 1200 F) (e : ∀ i, c i = F (node 3840 i)) : Rms F √((∑ i ∈ range 3840, c i ^ 2) / 3840) :=
  of_poly (p.pow 2) (fun _ _ => (sq_abs _).le) (by simp only [e, le_rfl])

variable (hf : Rms f x)
include hf

theorem mono (z0 : 0 ≤ z) (h : ∀ y ∈ Set.Icc 0 1, ‖g y‖ ≤ z * ‖f y‖) : Rms g (z * x) :=
  ⟨mul_nonneg z0 hf.1, (hf.2.mul (z ^ 2)).mono (fun y hy => by grw [h y hy, mul_pow]) (mul_pow ..).ge⟩

theorem smul [NormedSpace ℝ V] (h : |y| ≤ z) : Rms (y • f ·) (z * x) := hf.mono ((abs_nonneg y).trans h) fun _ _ => by grw [norm_smul, norm_eq_abs, h]

theorem mul (hg : Rms g z) : Arc (fun y => ‖f y‖ * ‖g y‖) (x * z) := by
  obtain ⟨x0, hf⟩ := hf
  --> x0 : 0 ≤ x;  hf : Arc (fun x => ‖f x‖ ^ 2) (x ^ 2)
  obtain ⟨z0, hg⟩ := hg
  --> z0 : 0 ≤ z;  hg : Arc (fun x => ‖g x‖ ^ 2) (z ^ 2)
  by_cases! h : x = 0 ∨ z = 0
  --> h : x = 0 ∨ z = 0
  · refine (Arc.const 0).mono (fun y hy => ?_) (by positivity)
    --> y : ℝ;  hy : y ∈ Set.Icc 0 1  ⊢ ‖f y‖ * ‖g y‖ ≤ 0
    have := (hf.le hy).2
    --> this : ‖f y‖ ^ 2 ≤ 5500 * x ^ 2
    have := (hg.le hy).2
    --> this : ‖g y‖ ^ 2 ≤ 5500 * z ^ 2
    cases h <;> simp_all
  --> h : x ≠ 0 ∧ z ≠ 0
  obtain ⟨_, _⟩ := h
  --> left✝ : x ≠ 0;  right✝ : z ≠ 0
  exact (((hf.mul (z / x)).add (hg.mul (z / x)⁻¹)).mul 2⁻¹).mono
    (fun _ _ => (le_inv_mul_iff₀ two_pos).2 ((mul_assoc ..).ge.trans (two_mul_le_add_mul_sq (by positivity)))) (le_of_eq (by field))

theorem arc : Arc (‖f ·‖) x := by simpa using hf.mul (of_le fun _ _ => (norm_one (α := ℝ)).le)

theorem norm : Rms (‖f ·‖) x := by simpa only [Rms, norm_norm] using hf

theorem add (hg : Rms f' z) : Rms (fun y => f y + f' y) (x + z) :=
  ⟨add_nonneg hf.1 hg.1, ((hf.2.add ((hf.mul hg).mul 2)).add hg.2).mono (fun _ _ => by grw [norm_add_le, add_sq, mul_assoc]) (by linarith only)⟩

theorem le (hy : y ∈ Set.Icc 0 1) : ‖f y‖ ≤ 75 * x := le_of_sq_le_sq (by linarith only [(hf.2.le hy).2, sq_nonneg x]) (by linarith only [hf.1])

omit hf in
theorem sum {f : ℕ → ℝ → V} (h : ∀ i < n, Rms (f i) (c i)) : Rms (∑ i ∈ range n, f i ·) (∑ i ∈ range n, c i) := by
  induction n with
  --> h : ∀ i < 0, Rms (f i) (c i)  ⊢ Rms (fun x => ∑ i ∈ range 0, f i x) (∑ i ∈ range 0, c i)
  | zero => exact of_le (by simp)
  --> ih : (∀ i < n, Rms (f i) (c i)) → Rms (fun x => ∑ i ∈ range n, f i x) (∑ i ∈ range n, c i)
  --> h : ∀ i < n + 1, Rms (f i) (c i)
  --> ⊢ Rms (fun x => ∑ i ∈ range (n + 1), f i x) (∑ i ∈ range (n + 1), c i)
  | succ n ih => simpa only [sum_range_succ] using (ih fun i hi => h i (by omega)).add (h n n.lt_succ_self)

end Rms

end QSK.Fit
end

section -- Ref.Coef
/-! The calculus of Chebyshev coefficients. Polynomials are in the variable `s = 2 y - 1`. -/

namespace QSK.Kern

noncomputable section

open Polynomial Finset Numerics Problem

variable {n m k : ℕ} {p q : ℝ[X]} {c : ℕ → ℝ}

def wt (k : ℕ) : ℝ := if k = 0 then 1 else 2

theorem wt_eq (k : ℕ) (x : ℝ) : sb_wt k x = wt k * x := by
  unfold sb_wt wt
  --> ⊢ (if k = 0 then x else x + x) = (if k = 0 then 1 else 2) * x
  split_ifs <;> ring

def cheb : Module.Basis ℕ ℝ ℝ[X] :=
  (Chebyshev.chebyshevTsequence ℝ).basis fun _ => (leadingCoeff_ne_zero.2 (Sequence.ne_zero _ _)).isUnit

theorem cheb_eq (k : ℕ) : cheb k = Chebyshev.T ℝ k := Sequence.basis_eq_self ..

theorem cheb_mul (a b : ℕ) : cheb a * cheb b + cheb a * cheb b = cheb (a + b) + cheb (sb_dist a b) := by
  have : sb_dist a b = (a - b : ℤ).natAbs := by unfold sb_dist; /-> ⊢ a - b + (b - a) = (↑a - ↑b).natAbs -/ omega
  simp only [cheb_eq, this, Chebyshev.T_natAbs, Nat.cast_add, ← Chebyshev.T_mul_T, two_mul, add_mul]

/-- The mean of `T_k p` for the arcsine law. -/
def co (k : ℕ) : ℝ[X] →ₗ[ℝ] ℝ := cheb.coord 0 ∘ₗ .mulLeft ℝ (cheb k)

theorem co_apply (k : ℕ) (p : ℝ[X]) : co k p = cheb.coord 0 (cheb k * p) := rfl

theorem co_zero (k : ℕ) : co k 0 = 0 := map_zero _

theorem co_add (k : ℕ) (p q : ℝ[X]) : co k (p + q) = co k p + co k q := map_add ..

theorem co_sub (k : ℕ) (p q : ℝ[X]) : co k (p - q) = co k p - co k q := map_sub ..

theorem co_smul (k : ℕ) (r : ℝ) (p : ℝ[X]) : co k (r • p) = r * co k p := map_smul ..

theorem co_sum {ι : Type} (k : ℕ) (s : Finset ι) (p : ι → ℝ[X]) : co k (∑ i ∈ s, p i) = ∑ i ∈ s, co k (p i) := map_sum ..

theorem co_ite (k : ℕ) (P : Prop) [Decidable P] (p q : ℝ[X]) : co k (if P then p else q) = if P then co k p else co k q :=
  apply_ite ..

theorem co_cheb_mul (a b : ℕ) (p : ℝ[X]) : co a (cheb b * p) = (co (a + b) p + co (sb_dist a b) p) / 2 := by
  rw [co_apply, co_apply, co_apply, ← map_add, ← add_mul, ← cheb_mul, add_mul, map_add, add_self_div_two, mul_assoc]

theorem wt_co_cheb (k j : ℕ) : wt k * co k (cheb j) = if j = k then 1 else 0 := by
  have := congr(cheb.coord 0 $(cheb_mul k j))
  --> this : (cheb.coord 0) (cheb k * cheb j + cheb k * cheb j) = (cheb.coord 0) (cheb (k + j) + cheb (sb_dist k j))
  rw [map_add, map_add, ← co_apply] at this
  --> this : (co k) (cheb j) + (co k) (cheb j) = (cheb.coord 0) (cheb (k + j)) + (cheb.coord 0) (cheb (sb_dist k j))
  rw [← add_self_div_two (co k _), this]
  --> ⊢ wt k * (((cheb.coord 0) (cheb (k + j)) + (cheb.coord 0) (cheb (sb_dist k j))) / 2) = if j = k then 1 else 0
  simp only [cheb.coord_apply, cheb.repr_self_apply, wt, sb_dist]
  --> ⊢ (if k = 0 then 1 else 2) * (((if k + j = 0 then 1 else 0) + if k - j + (j - k) = 0 then 1 else 0) / 2) = if j = k then 1 else 0
  split_ifs <;> first | omega | norm_num

/-- The polynomial with `n` given coefficients. -/
def poly (n : ℕ) (c : ℕ → ℝ) : ℝ[X] := ∑ k ∈ range n, sb_wt k (c k) • cheb k

theorem co_poly (k n : ℕ) (c : ℕ → ℝ) : co k (poly n c) = if k < n then c k else 0 := by
  have (j : ℕ) : sb_wt j (c j) * co k (cheb j) = if k = j then c j else 0 := by
    rw [wt_eq, mul_right_comm, co_apply, mul_comm (cheb k), ← co_apply, wt_co_cheb, boole_mul]
  simp only [poly, co_sum, co_smul, this, sum_ite_eq, mem_range]

theorem repr_eq (p : ℝ[X]) (k : ℕ) : cheb.repr p k = wt k * co k p :=
  have : cheb.coord k = wt k • co k := cheb.ext fun j => (cheb.repr_self_apply j k).trans (wt_co_cheb k j).symm
  congr($this p)

theorem co_ext (h : ∀ k, co k p = co k q) : p = q := cheb.ext_elem fun k => by rw [repr_eq, repr_eq, h]

attribute [irreducible] cheb co

/-- The degree is less than `n`. -/
def Deg (n : ℕ) (p : ℝ[X]) : Prop := ∀ k, n ≤ k → co k p = 0

theorem deg_poly (n : ℕ) (c : ℕ → ℝ) : Deg n (poly n c) := fun k hk => by rw [co_poly, if_neg hk.not_gt]

namespace Deg

theorem mono (hp : Deg n p) (h : n ≤ m) : Deg m p := fun k hk => hp k (h.trans hk)

theorem zero : Deg n 0 := fun k _ => co_zero k

theorem add (hp : Deg n p) (hq : Deg n q) : Deg n (p + q) := fun k hk => by rw [co_add, hp k hk, hq k hk, add_zero]

theorem sub (hp : Deg n p) (hq : Deg n q) : Deg n (p - q) := fun k hk => by rw [co_sub, hp k hk, hq k hk, sub_zero]

theorem smul (hp : Deg n p) (r : ℝ) : Deg n (r • p) := fun k hk => by rw [co_smul, hp k hk, mul_zero]

theorem smul' {r : ℝ} (h : r ≠ 0 → Deg n p) : Deg n (r • p) := fun k hk => by
  --> ⊢ (co k) (r • p) = 0
  rw [co_smul, mul_eq_zero_of_ne_zero_imp_eq_zero (h · k hk)]

theorem sum {ι : Type} {s : Finset ι} {p : ι → ℝ[X]} (h : ∀ i ∈ s, Deg n (p i)) : Deg n (∑ i ∈ s, p i) :=
  sum_induction _ _ (fun _ _ => add) zero h

theorem ite {P : Prop} [Decidable P] (hp : Deg n p) (hq : Deg n q) : Deg n (if P then p else q) := by
  split_ifs <;> assumption

theorem cut (hp : Deg n p) (k : ℕ) : (if n ≤ k then 0 else co k p) = co k p :=
  ite_eq_right_iff.2 fun hk => (hp k hk).symm

theorem expand (hp : Deg n p) : p = poly n (co · p) := co_ext fun k => by
  --> ⊢ (co k) p = (co k) (poly n fun x => (co x) p)
  rw [co_poly, ite_eq_left_iff.2 fun hk => (hp k (not_lt.1 hk)).symm]

theorem eq_zero (hp : Deg 0 p) : p = 0 := hp.expand

theorem co_mul (hp : Deg n p) (q : ℝ[X]) (a : ℕ) :
    co a (q * p) = ∑ b ∈ range n, sb_wt b ((co (a + b) q + co (sb_dist a b) q) / 2) * co b p := by
  nth_rw 1 [hp.expand]
  --> ⊢ (co a) (q * poly n fun x => (co x) p) = …
  rw [mul_comm, poly, sum_mul, co_sum]
  --> ⊢ ∑ i ∈ range n, (co a) (sb_wt i ((co i) p) • cheb i * q) = …
  refine sum_congr rfl fun b _ => ?_
  --> b : ℕ;  x✝ : b ∈ range n
  --> ⊢ (co a) (sb_wt b ((co b) p) • cheb b * q) = sb_wt b (((co (a + b)) q + (co (sb_dist a b)) q) / 2) * (co b) p
  rw [smul_mul_assoc, co_smul, co_cheb_mul, wt_eq, wt_eq, mul_right_comm]

theorem parseval (hp : Deg n p) (q : ℝ[X]) : co 0 (q * p) = ∑ a ∈ range n, sb_wt a (co a p * co a q) := by
  simp only [hp.co_mul, sb_dist, Nat.zero_sub, zero_add, Nat.sub_zero, add_self_div_two, wt_eq, mul_assoc, mul_comm (co _ q)]

theorem co_mul_eq_zero (hp : Deg n p) (hq : Deg m q) (h : n + m ≤ k + 1) : co k (q * p) = 0 := by
  refine (hp.co_mul q k).trans (sum_eq_zero fun b hb => ?_)
  --> b : ℕ;  hb : b ∈ range n  ⊢ sb_wt b (((co (k + b)) q + (co (sb_dist k b)) q) / 2) * (co b) p = 0
  rw [mem_range] at hb
  --> hb : b < n
  rw [hq _ (by omega), hq _ (by unfold sb_dist; omega), wt_eq]
  --> ⊢ wt b * ((0 + 0) / 2) * (co b) p = 0
  ring

theorem mul (hq : Deg m q) (hp : Deg n p) : Deg (m + n) (q * p) := fun _ _ => hp.co_mul_eq_zero hq (by omega)

end Deg

theorem sign_sq (σ : Bool) : sign σ ^ 2 = 1 := by cases σ <;> simp [sign]

theorem sign_pow (σ : Bool) (h : n % 2 = m % 2) : sign σ ^ n = sign σ ^ m := by
  rw [pow_eq_pow_mod n (sign_sq σ), h, ← pow_eq_pow_mod m (sign_sq σ)]

theorem sign_not (σ : Bool) : sign (!σ) = -1 * sign σ := by cases σ <;> simp [sign]

/-- The lower half of a vector is the reflection of the upper half. -/
def pt (y : ℝ) (σ : Bool) : ℝ := sign σ * (2 * y - 1)

theorem eval_poly (y : ℝ) (σ : Bool) (n : ℕ) (c : ℕ → ℝ) :
    (poly n c).eval (pt y σ) = Cheb.series 0 n (fun k => sign σ ^ k * sb_wt k (c k)) y := by
  refine (eval_finsetSum ..).trans (sum_congr rfl fun k _ => ?_)
  --> k : ℕ;  x✝ : k ∈ range n
  --> ⊢ eval (pt y σ) (sb_wt k (c k) • cheb k) = (fun k => sign σ ^ k * sb_wt k (c k)) k * Cheb.T 0 k y
  have : (cheb k).eval (pt y σ) = sign σ ^ k * Cheb.T 0 k y := by
    cases σ <;> simp [cheb_eq, pt, sign, Cheb.T, -neg_sub]
  rw [eval_smul, smul_eq_mul, this]
  --> ⊢ sb_wt k (c k) * (sign σ ^ k * Cheb.T 0 k y) = (fun k => sign σ ^ k * sb_wt k (c k)) k * Cheb.T 0 k y
  ring

/-- Twice the even or the odd part. -/
theorem Deg.sum_eval (hp : Deg n p) (e : ℕ) (y : ℝ) : ∑ σ, sign σ ^ e * p.eval (pt y σ) =
    Cheb.series 0 n (fun k => if (e + k) % 2 = 0 then sb_wt k (2 * co k p) else 0) y := by
  nth_rw 1 [hp.expand]
  --> ⊢ ∑ σ, sign σ ^ e * eval (pt y σ) (poly n fun x => (co x) p) = …
  simp only [eval_poly, Cheb.series, mul_sum]
  --> ⊢ ∑ x, ∑ i ∈ range n, sign x ^ e * (sign x ^ i * sb_wt i ((co i) p) * Cheb.T 0 i y) = ∑ x ∈ range n, (if (e + x) % 2 = 0 then sb_wt x (2 * (co x) p) else 0) * Cheb.T 0 x y
  refine sum_comm.trans (sum_congr rfl fun k _ => ?_)
  --> k : ℕ;  x✝ : k ∈ range n
  --> ⊢ ∑ x, sign x ^ e * (sign x ^ k * sb_wt k ((co k) p) * Cheb.T 0 k y) = (if (e + k) % 2 = 0 then sb_wt k (2 * (co k) p) else 0) * Cheb.T 0 k y
  simp only [← mul_assoc, ← pow_add, pow_eq_pow_mod (e + k) (sign_sq _), wt_eq]
  --> ⊢ ∑ x, sign x ^ ((e + k) % 2) * wt k * (co k) p * Cheb.T 0 k y = (if (e + k) % 2 = 0 then wt k * 2 * (co k) p else 0) * Cheb.T 0 k y
  obtain h | h := (e + k).mod_two_eq_zero_or_one <;> simp [h, sign]
  --> h : (e + k) % 2 = 0  ⊢ 2 * (wt k * (co k) p * Cheb.T 0 k y) = wt k * 2 * (co k) p * Cheb.T 0 k y
  ring

/-- `1 - m`. -/
def A : ℝ[X] := 1 - (0.989 : ℝ) • cheb 1

theorem co_A (a : ℕ) (p : ℝ[X]) : co a (A * p) = co a p - 0.4945 * (co (a + 1) p + co (sb_dist a 1) p) := by
  rw [A, one_sub_mul, smul_mul_assoc, co_sub, co_smul, co_cheb_mul]
  --> ⊢ (co a) p - 0.989 * (… / 2) = (co a) p - 0.4945 * ((co (a + 1)) p + (co (sb_dist a 1)) p)
  ring

theorem Deg.A (hp : Deg n p) : Deg (n + 1) (A * p) := fun k hk => by
  --> ⊢ (co k) (Kern.A * p) = 0
  rw [co_A, hp _ (by omega), hp _ (by omega), hp _ (by unfold sb_dist; /-> ⊢ n ≤ k - 1 + (1 - k) -/ omega)]
  --> ⊢ 0 - 0.4945 * (0 + 0) = 0
  ring

theorem eval_A (y : ℝ) (σ : Bool) : sign σ - 0.989 * (2 * y - 1) = sign σ * A.eval (pt y σ) := by
  rw [A, eval_sub, eval_one, eval_smul, cheb_eq, Nat.cast_one, Chebyshev.T_one, eval_X, pt, smul_eq_mul]
  --> ⊢ sign σ - 0.989 * (2 * y - 1) = sign σ * (1 - 0.989 * (sign σ * (2 * y - 1)))
  linear_combination 0.989 * (2 * y - 1) * sign_sq σ

/-- `W` and `γ`. -/
def scalar (j : ℕ) : ℝ[X] := poly 240 (sb_scalar j)

theorem deg_scalar (j : ℕ) : Deg 240 (scalar j) := deg_poly _ _

theorem co_scalar (j k : ℕ) : co k (scalar j) = sb_scalar j k := by
  rw [scalar, co_poly, ite_eq_left_iff]
  --> ⊢ ¬k < 240 → 0 = sb_scalar j k
  exact fun h => (if_neg fun h' => h h'.1).symm

theorem eval_W (y : ℝ) (σ : Bool) :
    (scalar 0).eval (pt y σ) = Cheb.series 0 240 sb_e y - Cheb.series 0 240 sb_y y * sign σ := by
  simp only [scalar, eval_poly, Cheb.series, sum_mul, ← sum_sub_distrib]
  --> ⊢ ∑ x ∈ range 240, sign σ ^ x * sb_wt x (sb_scalar 0 x) * Cheb.T 0 x y = ∑ x ∈ range 240, (sb_e x * Cheb.T 0 x y - sb_y x * Cheb.T 0 x y * sign σ)
  refine sum_congr rfl fun k _ => ?_
  --> k : ℕ;  x✝ : k ∈ range 240
  --> ⊢ sign σ ^ k * sb_wt k (sb_scalar 0 k) * Cheb.T 0 k y = sb_e k * Cheb.T 0 k y - sb_y k * Cheb.T 0 k y * sign σ
  rw [pow_eq_pow_mod k (sign_sq σ), sb_y, sb_e]
  --> ⊢ sign σ ^ (k % 2) * sb_wt k (sb_scalar 0 k) * Cheb.T 0 k y = (if k % 2 = 0 then sb_wt k (sb_scalar 0 k) else 0) * Cheb.T 0 k y - ((if k % 2 = 0 then sb_wt k (sb_scalar 0 k) else 0) - sb_wt k (sb_scalar 0 k)) * Cheb.T 0 k y * sign σ
  obtain h | h := k.mod_two_eq_zero_or_one <;> simp [h]
  --> h : k % 2 = 1
  --> ⊢ sign σ * sb_wt k (sb_scalar 0 k) * Cheb.T 0 k y = sb_wt k (sb_scalar 0 k) * Cheb.T 0 k y * sign σ
  ring

theorem eval_gam (y : ℝ) (σ : Bool) : (scalar 1).eval (pt y σ) = Cheb.series 0 64 sb_g y := by
  have : Deg 64 (scalar 1) := fun k hk => (co_scalar ..).trans (if_neg (by omega))
  rw [this.expand, eval_poly]
  --> ⊢ Cheb.series 0 64 (fun k => sign σ ^ k * sb_wt k ((co k) (scalar 1))) y = Cheb.series 0 64 sb_g y
  congr with k
  --> k : ℕ  ⊢ sign σ ^ k * sb_wt k ((co k) (scalar 1)) = sb_g k
  rw [co_scalar, sb_g]
  --> ⊢ sign σ ^ k * sb_wt k (sb_scalar 1 k) = sb_wt k (sb_scalar 1 k)
  obtain h | h := k.mod_two_eq_zero_or_one
  --> h : k % 2 = 0
  · rw [sign_pow (m := 0) σ h, pow_zero, one_mul]
  --> h : k % 2 = 1
  · rw [sb_scalar, if_neg (by omega), wt_eq, mul_zero, mul_zero]

theorem Deg.one (hp : Deg n p) (j a : ℕ) : ∑ b ∈ range n, sb_one j a b * co b p = co a (scalar j * p) := by
  have (k : ℕ) : co (min k 240) (scalar j) = co k (scalar j) := by
    obtain h | h := le_total k 240
    --> h : k ≤ 240
    · rw [min_eq_left h]
    --> h : 240 ≤ k
    · rw [min_eq_right h, deg_scalar j _ h, deg_scalar j _ le_rfl]
  simp only [hp.co_mul, sb_one, ← co_scalar, this]

/-- The coefficients from `n` on have norm at most `r`. -/
def Tail (n : ℕ) (c : ℕ → ℝ) (r : ℝ) : Prop := 0 ≤ r ∧ ∑ k ∈ Ico n 480, c k ^ 2 ≤ r ^ 2

namespace Tail

variable {d : ℕ → ℝ} {r s : ℝ}

theorem zero : Tail n (fun _ => 0) 0 := ⟨le_rfl, by simp only [zero_pow two_ne_zero, sum_const_zero, le_rfl]⟩

theorem add (hc : Tail n c r) (hd : Tail n d s) : Tail n (fun k => c k + d k) (r + s) := by
  have := le_of_sq_le_sq (((sum_mul_sq_le_sq_mul_sq _ c d).trans (mul_le_mul hc.2 hd.2 (sum_nonneg fun _ _ => sq_nonneg _)
    (sq_nonneg _))).trans_eq (mul_pow ..).symm) (mul_nonneg hc.1 hd.1)
  --> this : ∑ i ∈ Ico n 480, c i * d i ≤ r * s
  refine ⟨add_nonneg hc.1 hd.1, ?_⟩
  --> ⊢ ∑ k ∈ Ico n 480, (fun k => c k + d k) k ^ 2 ≤ (r + s) ^ 2
  simp only [add_sq, sum_add_distrib, mul_assoc, ← mul_sum]
  --> ⊢ ∑ x ∈ Ico n 480, c x ^ 2 + 2 * ∑ i ∈ Ico n 480, c i * d i + ∑ x ∈ Ico n 480, d x ^ 2 ≤ r ^ 2 + 2 * (r * s) + s ^ 2
  grw [this, hc.2, hd.2]

theorem mul (hc : Tail n c r) (s : ℝ) : Tail n (fun k => s * c k) (|s| * r) := by
  refine ⟨mul_nonneg (abs_nonneg s) hc.1, ?_⟩
  --> ⊢ ∑ k ∈ Ico n 480, (fun k => s * c k) k ^ 2 ≤ (|s| * r) ^ 2
  simp only [mul_pow, ← mul_sum, sq_abs]
  --> ⊢ s ^ 2 * ∑ i ∈ Ico n 480, c i ^ 2 ≤ s ^ 2 * r ^ 2
  exact mul_le_mul_of_nonneg_left hc.2 (sq_nonneg s)

theorem sum {c : ℕ → ℕ → ℝ} (hc : ∀ b < m, Tail n (c b) (d b)) : Tail n (fun k => ∑ b ∈ range m, c b k) (∑ b ∈ range m, d b) := by
  induction m with
  --> hc : ∀ b < 0, Tail n (c b) (d b)  ⊢ Tail n (fun k => ∑ b ∈ range 0, c b k) (∑ b ∈ range 0, d b)
  | zero => exact zero
  --> ih : (∀ b < m, Tail n (c b) (d b)) → Tail n (fun k => ∑ b ∈ range m, c b k) (∑ b ∈ range m, d b)
  --> hc : ∀ b < m + 1, Tail n (c b) (d b)
  --> ⊢ Tail n (fun k => ∑ b ∈ range (m + 1), c b k) (∑ b ∈ range (m + 1), d b)
  | succ m ih => simpa only [sum_range_succ] using (ih fun b hb => hc b (Nat.lt_succ_of_lt hb)).add (hc m m.lt_succ_self)

theorem congr (hc : Tail n c r) (e : ∀ k, n ≤ k → d k = c k) (hs : s = r) : Tail n d s := by
  rwa [Tail, hs, sum_congr rfl fun k hk => congrArg (· ^ 2) (e k (mem_Ico.1 hk).1)]

end Tail

end

end QSK.Kern
end

section -- Ref.Rows
/-! Rows and occupation numbers. -/

namespace QSK.Kern

noncomputable section

open Finset Numerics Boson

abbrev Occ := Fin sb_K →₀ ℕ

def st (i : ℕ) : Occ := Finsupp.equivFunOnFinite.symm (sb_occ i ·)

def step (k : ℕ) : Occ := Finsupp.equivFunOnFinite.symm fun l => if k = l + 1 then 1 else 0

open Classical in
def idx (n : Occ) : ℕ := if h : ∃ i < sb_N, st i = n then h.choose else sb_N

/-- Only the first `k` modes are occupied. -/
def Top (n : Occ) (k : ℕ) : Prop := k ≤ sb_K ∧ ∀ l, n l ≠ 0 → l < k

variable {i j k l f g a : ℕ} {m n : Occ}

theorem st_apply (i : ℕ) (l : Fin sb_K) : st i l = sb_occ i l := rfl

theorem step_apply (k : ℕ) (l : Fin sb_K) : step k l = if k = l + 1 then 1 else 0 := rfl

theorem step_zero : step 0 = 0 := Finsupp.ext fun _ => rfl

theorem step_succ (k : Fin sb_K) : step (k + 1) = .single k 1 := by
  ext l
  --> l : Fin sb_K  ⊢ (step (↑k + 1)) l = (fun₀ | k => 1) l
  simp only [step_apply, Finsupp.single_apply, Nat.add_right_cancel_iff, Fin.val_inj]

theorem degree_st (i : ℕ) : (st i).degree = sb_quanta i := by
  rw [Finsupp.degree_eq_sum, sb_quanta, sum_range]
  --> ⊢ ∑ i_1, (st i) i_1 = ∑ i_1, sb_occ i ↑i_1
  rfl

theorem exists_parent {l : Fin sb_K} (hl : n l ≠ 0) : ∃ m, n = m + step (l + 1) :=
  exists_add_of_le (step_succ l ▸ Finsupp.single_le_iff.2 (Nat.pos_of_ne_zero hl)) |>.imp fun _ e => e.trans (add_comm ..)

theorem fact_step (i : ℕ) (hk : k ≤ sb_K) :
    (fact (st i + step k))⁻¹ = sb_inv i / (if k = 0 then 1 else sb_occ i (k - 1) + 1 : ℕ) := by
  have : sb_inv i = (fact (st i))⁻¹ := by rw [sb_inv, one_div, prod_range]; /-> ⊢ (∏ i_1, sb_factorial (sb_occ i ↑i_1))⁻¹ = (fact (st i))⁻¹ -/ rfl
  cases k with
  --> hk : 0 ≤ sb_K  ⊢ (fact (st i + step 0))⁻¹ = sb_inv i / ↑(if 0 = 0 then 1 else sb_occ i (0 - 1) + 1)
  | zero => simp [this, step_zero]
  --> hk : k + 1 ≤ sb_K
  --> ⊢ (fact (st i + step (k + 1)))⁻¹ = sb_inv i / ↑(if k + 1 = 0 then 1 else sb_occ i (k + 1 - 1) + 1)
  | succ k => rw [step_succ ⟨k, hk⟩, fact_succ, mul_inv, this, if_neg k.succ_ne_zero, Nat.cast_succ]; /-> ⊢ (fact (st i))⁻¹ * (↑((st i) ⟨k, hk⟩) + 1)⁻¹ = (fact (st i))⁻¹ / (↑(sb_occ i (k + 1 - 1)) + 1) -/ rfl

theorem Top.le (hm : Top m j) (hk : k ≤ sb_K) (e : m + step j = n + step k) : k ≤ j := by
  cases k with
  --> hk : 0 ≤ sb_K;  e : m + step j = n + step 0  ⊢ 0 ≤ j
  | zero => omega
  | succ k =>
    --> hk : k + 1 ≤ sb_K;  e : m + step j = n + step (k + 1)  ⊢ k + 1 ≤ j
    have h1 := congr($e ⟨k, hk⟩)
    --> h1 : (m + step j) ⟨k, hk⟩ = (n + step (k + 1)) ⟨k, hk⟩
    have h2 := hm.2 ⟨k, hk⟩
    --> h2 : m ⟨k, hk⟩ ≠ 0 → ↑⟨k, hk⟩ < j
    simp only [Finsupp.add_apply, step_apply, if_true] at h1 h2
    --> h2 : m ⟨k, hk⟩ ≠ 0 → k < j;  h1 : (m ⟨k, hk⟩ + if j = k + 1 then 1 else 0) = n ⟨k, hk⟩ + 1
    split_ifs at h1 <;> omega

/-- Every state comes from another by adding its last quantum. -/
theorem exists_top (n : Occ) : ∃ m k, Top m k ∧ n = m + step k := by
  obtain ⟨k, hk⟩ : ∃ k, Top n k := ⟨_, le_rfl, fun l _ => l.2⟩
  induction k with
  --> hk : Top n 0
  | zero => exact ⟨n, 0, hk, by rw [step_zero, add_zero]⟩
  | succ k ih =>
    --> ih : Top n k → ∃ m k, Top m k ∧ n = m + step k;  hk : Top n (k + 1)
    by_cases h : n ⟨k, hk.1⟩ = 0
    --> h : n ⟨k, ⋯⟩ = 0
    · refine ih ⟨Nat.le_of_lt hk.1, fun l hl => (Nat.le_of_lt_succ (hk.2 l hl)).lt_of_ne ?_⟩
      --> l : Fin sb_K;  hl : n l ≠ 0  ⊢ ↑l ≠ k
      rintro rfl
      --> ih : Top n ↑l → ∃ m k, Top m k ∧ n = m + step k;  hk : Top n (↑l + 1);  h : n ⟨↑l, ⋯⟩ = 0  ⊢ False
      exact hl h
    --> h : ¬n ⟨k, ⋯⟩ = 0
    · obtain ⟨m, e⟩ := exists_parent h
      --> m : Occ;  e : n = m + step (↑⟨k, ⋯⟩ + 1)
      exact ⟨m, _, ⟨hk.1, fun l hl => hk.2 l (by rw [e, Finsupp.add_apply]; omega)⟩, e⟩

theorem inv_eq (i : ℕ) : (fact (st i))⁻¹ = sb_inv i := by simpa [step_zero] using fact_step i sb_K.zero_le

theorem lt_rows (ha : a < sb_len f i) : i < sb_rows f := (ite_ne_right_iff.1 (Nat.ne_zero_of_lt ha)).1

theorem len_eq_zero (hi : sb_rows f ≤ i) : sb_len f i = 0 := if_neg hi.not_gt

theorem lens_eq (hi : i < sb_rows f) : sb_lens (sb_base f + i) = sb_len f i ∧ sb_start (sb_base f + i) = sb_at f i :=
  ⟨(if_pos hi).symm, rfl⟩

variable (h : Ref.Facts)

include h

theorem zero_lt_N : 0 < sb_N := h.2.1.1

theorem child_zero (hi : i ≤ sb_N) : sb_child i 0 = i := by
  obtain rfl | hi := hi.eq_or_lt
  --> hi : sb_N ≤ sb_N  ⊢ sb_child sb_N 0 = sb_N
  exacts [h.2.1.2.2.1 0 (by omega), (h.2.1.2.2.2 i hi).1]

theorem quanta_le (hi : i < sb_N) : sb_quanta i ≤ 40 := (h.2.1.2.2.2 i hi).2.1

theorem st_child (hi : i < sb_N) (hk : k ≤ sb_K) (hc : sb_child i k ≠ sb_N) :
    sb_child i k < sb_N ∧ st (sb_child i k) = st i + step k := by
  cases k with
  --> hk : 0 ≤ sb_K;  hc : sb_child i 0 ≠ sb_N  ⊢ sb_child i 0 < sb_N ∧ st (sb_child i 0) = st i + step 0
  | zero => rwa [child_zero h hi.le, step_zero, add_zero, and_iff_left rfl]
  | succ k =>
    --> hk : k + 1 ≤ sb_K;  hc : sb_child i (k + 1) ≠ sb_N
    --> ⊢ sb_child i (k + 1) < sb_N ∧ st (sb_child i (k + 1)) = st i + step (k + 1)
    refine (((h.2.1.2.2.2 i hi).2.2.2.2.2.2.2 k hk).resolve_left hc).imp_right fun e => Finsupp.ext fun l => ?_
    --> e : ∀ l < sb_K, sb_occ (sb_child i (k + 1)) l = sb_occ i l + if k = l then 1 else 0;  l : Fin sb_K
    --> ⊢ (st (sb_child i (k + 1))) l = (st i + step (k + 1)) l
    simp only [Finsupp.add_apply, st_apply, step_apply, e l l.2, Nat.add_right_cancel_iff]

theorem st_par (hi : i < sb_N) {l : Fin sb_K} (hl : st i l ≠ 0) :
    l < sb_top i ∧ sb_par i l < sb_N ∧ sb_child (sb_par i l) (l + 1) = i ∧ st i = st (sb_par i l) + step (l + 1) := by
  obtain ⟨h1, h2, h3⟩ := ((h.2.1.2.2.2 i hi).2.2.2.2.2.2.1 l l.2).resolve_left hl
  --> h1 : ↑l < sb_top i;  h2 : sb_par i ↑l < sb_N;  h3 : sb_child (sb_par i ↑l) (↑l + 1) = i
  exact ⟨h1, h2, h3, by rw [← (st_child h h2 l.2 (h3.trans_ne hi.ne)).2, h3]⟩

theorem top_iff (hi : i < sb_N) : Top (st i) k ↔ k ≤ sb_K ∧ sb_top i ≤ k := by
  refine and_congr_right fun _ => ⟨fun H => ?_, fun H l hl => (st_par h hi hl).1.trans_le H⟩
  --> x✝ : k ≤ sb_K;  H : ∀ (l : Fin sb_K), (st i) l ≠ 0 → ↑l < k  ⊢ sb_top i ≤ k
  obtain ⟨-, -, h1, -, -, rfl | ⟨h2, h3⟩, -⟩ := h.2.1.2.2.2 i hi
  --> hi : 0 < sb_N;  H : ∀ (l : Fin sb_K), (st 0) l ≠ 0 → ↑l < k;  h1 : sb_top 0 ≤ sb_K  ⊢ sb_top 0 ≤ k
  exacts [h.2.1.2.1.trans_le k.zero_le, Nat.le_of_pred_lt (H ⟨sb_top i - 1, by omega⟩ h3)]

theorem st_up (hi : i < sb_N) : sb_up i < sb_N ∧ Top (st (sb_up i)) (sb_top i) ∧ st (sb_up i) + step (sb_top i) = st i := by
  obtain ⟨-, -, h1, h2, h3, -⟩ := h.2.1.2.2.2 i hi
  --> h1 : sb_top i ≤ sb_K;  h2 : sb_up i < sb_N;  h3 : sb_child (sb_up i) (sb_top i) = i
  have e := (st_child h h2 h1 (h3.trans_ne hi.ne)).2
  --> e : st (sb_child (sb_up i) (sb_top i)) = st (sb_up i) + step (sb_top i)
  rw [h3] at e
  --> e : st i = st (sb_up i) + step (sb_top i)
  exact ⟨h2, ⟨h1, fun l hl => (st_par h hi (by rw [e, Finsupp.add_apply]; omega)).1⟩, e.symm⟩

theorem st_zero : st 0 = 0 := Finsupp.ext fun _ => by_contra fun hl =>
  Nat.not_lt_zero _ (h.2.1.2.1 ▸ (st_par h (zero_lt_N h) hl).1)

theorem st_inj (hi : i < sb_N) (hj : j < sb_N) (e : st i = st j) : i = j := by
  induction hd : (st i).degree using Nat.strong_induction_on generalizing i j with | _ d ih
  --> d : ℕ
  --> ih : ∀ m < d, ∀ {i j : ℕ}, i < sb_N → j < sb_N → st i = st j → Finsupp.degree (st i) = m → i = j
  --> hd : Finsupp.degree (st i) = d
  by_cases! H : ∃ l, st i l ≠ 0
  --> H : ∃ l, (st i) l ≠ 0
  · obtain ⟨l, hl⟩ := H
    --> l : Fin sb_K;  hl : (st i) l ≠ 0
    obtain ⟨-, h1, h2, h3⟩ := st_par h hi hl
    --> h1 : sb_par i ↑l < sb_N;  h2 : sb_child (sb_par i ↑l) (↑l + 1) = i
    --> h3 : st i = st (sb_par i ↑l) + step (↑l + 1)
    obtain ⟨-, h4, h5, h6⟩ := st_par h hj (e ▸ hl)
    --> h4 : sb_par j ↑l < sb_N;  h5 : sb_child (sb_par j ↑l) (↑l + 1) = j
    --> h6 : st j = st (sb_par j ↑l) + step (↑l + 1)
    rw [← h2, ih _ (by simp [← hd, h3, step_succ]) h1 h4 (add_right_cancel (h3.symm.trans (e.trans h6))) rfl, h5]
  --> H : ∀ (l : Fin sb_K), (st i) l = 0
  · have (i) (hi : i < sb_N) (H : ∀ l, st i l = 0) : i = 0 := by
      obtain ⟨-, -, h1, -, -, h2, -⟩ := h.2.1.2.2.2 i hi
      --> h1 : sb_top i ≤ sb_K;  h2 : i = 0 ∨ 0 < sb_top i ∧ sb_occ i (sb_top i - 1) ≠ 0
      exact h2.resolve_right fun h3 => h3.2 (H ⟨_, by omega⟩)
    rw [this i hi H, this j hj (e ▸ H)]

theorem idx_st (hi : i < sb_N) : idx (st i) = i :=
  have H : ∃ j < sb_N, st j = st i := ⟨i, hi, rfl⟩
  (dif_pos H).trans (st_inj h H.choose_spec.1 hi H.choose_spec.2)

omit h in
theorem st_idx (hn : idx n ≠ sb_N) : idx n < sb_N ∧ st (idx n) = n := by
  unfold idx at *
  --> hn : (if h : ∃ i < sb_N, st i = n then h.choose else sb_N) ≠ sb_N
  --> ⊢ (if h : ∃ i < sb_N, st i = n then h.choose else sb_N) < sb_N ∧ st (if h : ∃ i < sb_N, st i = n then h.choose else sb_N) = n
  split_ifs at * with H
  --> H : ∃ i < sb_N, st i = n;  hn : H.choose ≠ sb_N  ⊢ H.choose < sb_N ∧ st H.choose = n
  exacts [H.choose_spec, absurd rfl hn]

omit h in
theorem idx_le (n : Occ) : idx n ≤ sb_N := (eq_or_ne _ _).elim Eq.le fun hn => (st_idx hn).1.le

theorem child_idx (n : Occ) (hk : k ≤ sb_K) : sb_child (idx n) k = idx (n + step k) := by
  by_cases hc : sb_child (idx n) k = sb_N
  --> hc : sb_child (idx n) k = sb_N
  · cases k with
    --> hk : 0 ≤ sb_K;  hc : sb_child (idx n) 0 = sb_N  ⊢ sb_child (idx n) 0 = idx (n + step 0)
    | zero => rw [step_zero, add_zero, child_zero h (idx_le n)]
    | succ k =>
      --> hk : k + 1 ≤ sb_K;  hc : sb_child (idx n) (k + 1) = sb_N
      --> ⊢ sb_child (idx n) (k + 1) = idx (n + step (k + 1))
      by_contra H
      --> H : ¬sb_child (idx n) (k + 1) = idx (n + step (k + 1))  ⊢ False
      obtain ⟨h1, h2⟩ := st_idx (hc ▸ Ne.symm H)
      --> h1 : idx (n + step (k + 1)) < sb_N;  h2 : st (idx (n + step (k + 1))) = n + step (k + 1)
      obtain ⟨-, h3, h4, h5⟩ := st_par h h1 (l := ⟨k, hk⟩) (by simp [h2, step_apply])
      --> h3 : sb_par (idx (n + step (k + 1))) ↑⟨k, hk⟩ < sb_N
      --> h4 : sb_child (sb_par (idx (n + step (k + 1))) ↑⟨k, hk⟩) (↑⟨k, hk⟩ + 1) = idx (n + step (k + 1))
      --> h5 : st (idx (n + step (k + 1))) = st (sb_par (idx (n + step (k + 1))) ↑⟨k, hk⟩) + step (↑⟨k, hk⟩ + 1)
      rw [← idx_st h h3, ← add_right_cancel (h2.symm.trans h5)] at h4
      --> h4 : sb_child (idx n) (↑⟨k, hk⟩ + 1) = idx (n + step (k + 1))
      exact H h4
  --> hc : ¬sb_child (idx n) k = sb_N
  · obtain ⟨h1, h2⟩ := st_idx (n := n) fun e => hc (by rw [e, h.2.1.2.2.1 k (by omega)])
    --> h1 : idx n < sb_N;  h2 : st (idx n) = n
    obtain ⟨h3, h4⟩ := st_child h h1 hk hc
    --> h3 : sb_child (idx n) k < sb_N;  h4 : st (sb_child (idx n) k) = st (idx n) + step k
    rw [← idx_st h h3, h4, h2]

theorem child_eq (hi : i < sb_N) (hk : k ≤ sb_K) : sb_child i k = idx (st i + step k) := by
  rw [← child_idx h _ hk, idx_st h hi]

theorem child_par (hi : i < sb_N) (hk : k ≤ sb_K) {l : Fin sb_K} (hl : st i l ≠ 0) :
    sb_child (sb_par i l) k = idx (st i + step k - step (l + 1)) := by
  obtain ⟨-, h1, -, h2⟩ := st_par h hi hl
  --> h1 : sb_par i ↑l < sb_N;  h2 : st i = st (sb_par i ↑l) + step (↑l + 1)
  rw [h2, add_right_comm, add_tsub_cancel_right, child_eq h h1 hk]

theorem ulp_pos : 0 < sb_ulp := h.2.2.1.1.1

theorem K_le : sb_K ≤ 28 := h.2.2.2.2.1.1

variable (hf : f < sb_F)

include hf

theorem rows_le : sb_rows f ≤ sb_N := (h.2.2.1.2.1 f hf).1

theorem relation : (sb_alpha f ≤ 1 ∧ 0 < sb_need f f) ∧ sb_src f < sb_F ∧ sb_odd (sb_src f) + sb_odd f = 1 ∧ sb_reach f ≤ sb_N ∧
    sb_rows f ≤ sb_reach f ∧ sb_rows (sb_src f) ≤ sb_reach f ∧ ∀ l < sb_F, sb_need f l = sb_need l f ∧ sb_need f l ≤ 4 ∧
    (sb_uses f l = 0 ∨ sb_odd l = sb_odd f ∧ sb_rows l ≤ sb_reach f) := h.2.2.2.1.2.2.2.2.2.2.2 f hf

theorem checked (hi : i < sb_rows f) : sb_len f i ≤ sb_len f 0 ∧ (sb_base f + i < sb_slots ∧ sb_fam (sb_base f + i) = f) ∧
    sb_at f i + sb_len f i ≤ sb_total ∧ (∀ a < sb_len f i, sb_owner (sb_at f i + a) = sb_base f + i) ∧
    ∀ l < sb_K, sb_occ i l = 0 ∨ sb_len f i ≤ sb_len f (sb_child (sb_par i l) l) :=
  (h.2.2.1.2.2 i (hi.trans_le (rows_le h hf)) f hf).resolve_left hi.not_ge

theorem slot (hi : i < sb_rows f) : sb_base f + i < sb_slots ∧ sb_fam (sb_base f + i) = f := (checked h hf hi).2.1

theorem owner (ha : a < sb_len f i) : sb_at f i + a < sb_total ∧ sb_owner (sb_at f i + a) = sb_base f + i :=
  (checked h hf (lt_rows ha)).2.2.imp (Nat.add_lt_add_left ha _).trans_le (·.1 a ha)

theorem len_le_len_zero (i : ℕ) : sb_len f i ≤ sb_len f 0 := le_of_not_gt fun H => H.not_ge (checked h hf (lt_rows H)).1

theorem len_le (i : ℕ) : sb_len f i ≤ 240 := (len_le_len_zero h hf i).trans (h.2.2.1.2.1 f hf).2

theorem handle (hi : i < sb_rows f) :
    nm_row f i % 256 = sb_len f i ∧ nm_row f i / 0x100000000 = sb_at f i ∧ nm_row f i % 0x100000000 / 256 = sb_base f + i := by
  have := (slot h hf hi).1.trans_le h.2.2.1.1.2
  --> this : sb_base f + i < 16777216
  have := len_le h hf i
  --> this : sb_len f i ≤ 240
  rw [nm_row, if_pos hi]
  --> ⊢ (sb_at f i * 4294967296 + (sb_base f + i) * 256 + sb_len f i) % 256 = sb_len f i ∧ (sb_at f i * 4294967296 + (sb_base f + i) * 256 + sb_len f i) / 4294967296 = sb_at f i ∧ (sb_at f i * 4294967296 + (sb_base f + i) * 256 + sb_len f i) % 4294967296 / 256 = sb_base f + i
  omega

theorem row_mod (i : ℕ) : nm_row f i % 256 = sb_len f i := by
  by_cases hi : i < sb_rows f
  --> hi : i < sb_rows f
  · exact (handle h hf hi).1
  --> hi : ¬i < sb_rows f
  · rw [nm_row, sb_len, if_neg hi, if_neg hi]

theorem kids_slot (hi : i < sb_rows f) (k : ℕ) : nm_kids (sb_base f + i) k = nm_row f (sb_child i k) := by
  simp only [nm_kids, slot h hf hi, Nat.add_sub_cancel_left]

/-- Later modes have shorter rows. -/
theorem len_anti (n : Occ) (hj : j ≤ k) (hk : k ≤ sb_K) :
    sb_len f (idx (n + step k)) ≤ sb_len f (idx (n + step j)) := by
  induction k, hj using Nat.le_induction with
  --> hk : j ≤ sb_K  ⊢ sb_len f (idx (n + step j)) ≤ sb_len f (idx (n + step j))
  | base => rfl
  | succ k _ ih =>
    --> ih : k ≤ sb_K → sb_len f (idx (n + step k)) ≤ sb_len f (idx (n + step j));  hk : k + 1 ≤ sb_K
    --> ⊢ sb_len f (idx (n + step (k + 1))) ≤ sb_len f (idx (n + step j))
    refine le_trans (le_of_not_gt fun H => H.not_ge ?_) (ih (by omega))
    --> H : sb_len f (idx (n + step k)) < sb_len f (idx (n + step (k + 1)))
    --> ⊢ sb_len f (idx (n + step (k + 1))) ≤ sb_len f (idx (n + step k))
    obtain ⟨h1, h2⟩ := st_idx ((lt_rows H).trans_le (rows_le h hf)).ne
    --> h1 : idx (n + step (k + 1)) < sb_N;  h2 : st (idx (n + step (k + 1))) = n + step (k + 1)
    have hl : st (idx (n + step (k + 1))) ⟨k, hk⟩ ≠ 0 := by simp [h2, step_apply]
    obtain ⟨-, h3, -, h5⟩ := st_par h h1 hl
    --> h3 : sb_par (idx (n + step (k + 1))) ↑⟨k, hk⟩ < sb_N
    --> h5 : st (idx (n + step (k + 1))) = st (sb_par (idx (n + step (k + 1))) ↑⟨k, hk⟩) + step (↑⟨k, hk⟩ + 1)
    have := ((checked h hf (lt_rows H)).2.2.2.2 k hk).resolve_left hl
    --> this : sb_len f (idx (n + step (k + 1))) ≤ sb_len f (sb_child (sb_par (idx (n + step (k + 1))) k) k)
    rwa [child_eq h h3 (by omega), ← add_right_cancel (h2.symm.trans h5)] at this

theorem len_step (n : Occ) (hk : k ≤ sb_K) : sb_len f (idx (n + step k)) ≤ sb_len f (idx n) := by
  simpa only [step_zero, add_zero] using len_anti h hf n k.zero_le hk

theorem len_sub {j l : Fin sb_K} (hj : n j ≠ 0) (hl : n l ≠ 0) (H : j ≤ l) :
    sb_len f (idx (n - step (j + 1))) ≤ sb_len f (idx (n - step (l + 1))) := by
  obtain rfl | e := eq_or_ne l j
  --> hj : n l ≠ 0;  H : l ≤ l  ⊢ sb_len f (idx (n - step (↑l + 1))) ≤ sb_len f (idx (n - step (↑l + 1)))
  · rfl
  --> e : l ≠ j
  obtain ⟨n, rfl⟩ := exists_parent hl
  --> hj : (n + step (↑l + 1)) j ≠ 0;  hl : (n + step (↑l + 1)) l ≠ 0
  --> ⊢ sb_len f (idx (n + step (↑l + 1) - step (↑j + 1))) ≤ sb_len f (idx (n + step (↑l + 1) - step (↑l + 1)))
  obtain ⟨n, rfl⟩ := exists_parent (n := n) (l := j) (by simpa [step_succ, e] using hj)
  --> hj : (n + step (↑j + 1) + step (↑l + 1)) j ≠ 0;  hl : (n + step (↑j + 1) + step (↑l + 1)) l ≠ 0
  --> ⊢ sb_len f (idx (n + step (↑j + 1) + step (↑l + 1) - step (↑j + 1))) ≤ sb_len f (idx (n + step (↑j + 1) + step (↑l + 1) - step (↑l + 1)))
  rw [add_tsub_cancel_right, add_right_comm, add_tsub_cancel_right]
  --> ⊢ sb_len f (idx (n + step (↑l + 1))) ≤ sb_len f (idx (n + step (↑j + 1)))
  exact len_anti h hf n (Nat.succ_le_succ H) l.2

theorem len_parent (hm : Top m k) {l : Fin sb_K} (hl : (m + step k) l ≠ 0) :
    sb_len f (idx (m + step k - step (l + 1))) ≤ sb_len f (idx m) := by
  obtain rfl | H := eq_or_ne k (l + 1)
  --> hm : Top m (↑l + 1);  hl : (m + step (↑l + 1)) l ≠ 0
  --> ⊢ sb_len f (idx (m + step (↑l + 1) - step (↑l + 1))) ≤ sb_len f (idx m)
  · rw [add_tsub_cancel_right]
  --> H : k ≠ ↑l + 1
  replace hl : m l ≠ 0 := by simpa [step_apply, H] using hl
  obtain ⟨n, rfl⟩ := exists_parent hl
  --> n : Occ;  hm : Top (n + step (↑l + 1)) k;  hl : (n + step (↑l + 1)) l ≠ 0
  --> ⊢ sb_len f (idx (n + step (↑l + 1) + step k - step (↑l + 1))) ≤ sb_len f (idx (n + step (↑l + 1)))
  rw [add_right_comm, add_tsub_cancel_right]
  --> ⊢ sb_len f (idx (n + step k)) ≤ sb_len f (idx (n + step (↑l + 1)))
  exact len_anti h hf n (hm.2 l hl) hm.1

end

end QSK.Kern
end

section -- Ref.Act
/-! The entries of `(op - W) x` and of `-B x`, and the functions that compute them in real numbers. -/

namespace QSK.Kern

noncomputable section

open Polynomial Finset Numerics

variable {j t f i p k a : ℕ} {m : Occ}

def row (f i : ℕ) : ℝ[X] := poly (sb_len f i - 1) fun a => (sb_fix (sb_at f i + a) - 0x4000000000000000) * sb_ulp

theorem co_row (a f i : ℕ) : co a (row f i) = sb_x f i a := by simp only [row, co_poly, sb_x, Nat.lt_sub_iff_add_lt]

theorem x_eq_zero (ha : sb_len f i ≤ a + 1) : sb_x f i a = 0 := if_neg ha.not_gt

theorem deg_row' (f i : ℕ) : Deg (sb_len f i - 1) (row f i) := deg_poly _ _

theorem deg_row (f i : ℕ) : Deg (sb_len f i) (row f i) := (deg_row' f i).mono (Nat.sub_le ..)

theorem deg_dev (f i : ℕ) : Deg (sb_len f i) (A * row f i) := by
  by_cases H : sb_len f i = 0
  --> H : sb_len f i = 0
  · rw [((deg_row f i).mono H.le).eq_zero, mul_zero]
    --> ⊢ Deg (sb_len f i) 0
    exact .zero
  --> H : ¬sb_len f i = 0
  · exact (deg_row' f i).A.mono (by omega)

theorem row_eq_zero (hi : sb_rows f ≤ i) : row f i = 0 := (len_eq_zero hi ▸ deg_row f i).eq_zero

def couple (t f : ℕ) (n : Occ) (k : ℕ) : ℝ[X] := -sb_v k • if t = 0 then A * row f (idx n) else row f (idx n)

def edge (t f : ℕ) (n : Occ) (k : ℕ) : ℝ[X] :=
  couple t f n k + if t = 0 then ∑ l : Fin sb_K, sb_Om k l • row f (idx (n + step (l + 1))) else 0

def pauli (f : ℕ) (n : Occ) : ℝ[X] :=
  poly (sb_len f (idx n)) fun a => (-1) ^ (sb_odd f + n.degree + a) * co a (row f (idx n))

def act (t f : ℕ) (n : Occ) : ℝ[X] := ∑ l, (n l : ℝ) • edge t f (n - step (l + 1)) l +
  (∑ l : Fin sb_K, couple t f (n + step (l + 1)) l - if t = 0 then pauli f n else 0)

/-- The entries of `oper t (vec g)`. -/
def full (g : ℕ) (n : Occ) : ℕ → ℝ[X]
  | 0 => row g (idx n)
  | 1 => act 0 g n + scalar 0 * row g (idx n)
  | 2 => A * row g (idx n)
  | _ => 0 - act 1 g n

def mixed (g i : ℕ) : ℝ[X] := ∑ l ∈ range sb_F, sb_M g l • row l i

theorem Conv_eq (hj : j < 2) : nm_Conv j f i a = co a (scalar j * row f i) := by
  simp only [nm_Conv, nm_One, if_pos hj, ← co_row, (deg_row' f i).one]

theorem Conv_eq_zero (H : sb_len f i = 0) : nm_Conv j f i a = 0 := by rw [nm_Conv, H, Nat.zero_sub, sum_range_zero]

theorem Value_zero : nm_Value 0 f i a = co a (A * row f i) := by
  simp only [nm_Value, if_true, Nat.sub_zero, Nat.one_mul, ← co_row, ← co_A, (deg_dev f i).cut]

theorem Value_succ : nm_Value (j + 1) f i a = nm_Conv (j + 1) f i a := by
  rw [nm_Value, if_neg j.succ_ne_zero, Nat.sub_eq_zero_of_le j.succ_pos, Nat.zero_mul]
  --> ⊢ (if sb_len f i ≤ 0 then 0 else nm_Conv (j + 1) f i a) = nm_Conv (j + 1) f i a
  exact ite_eq_right_iff.2 fun H => (Conv_eq_zero (Nat.le_zero.1 H)).symm

theorem Act_succ : nm_Act (j + 1) f p k a = ∑ l ∈ range sb_K, -sb_v l *
    (nm_occ p k l * nm_Conv (j + 1) f (if k = l + 1 then p else sb_child (sb_par p l) k) a +
      nm_Conv (j + 1) f (sb_child (sb_child p k) (l + 1)) a) := sum_congr rfl fun l _ => by
  --> ⊢ (if nm_occ p k l = 0 then 0 else ↑(nm_occ p k l) * nm_Edge (j + 1) f (if k = l + 1 then p else sb_child (sb_par p l) k) l a) - sb_v l * nm_Value (j + 1) f (sb_child (sb_child p k) (l + 1)) a = -sb_v l * (↑(nm_occ p k l) * nm_Conv (j + 1) f (if k = l + 1 then p else sb_child (sb_par p l) k) a + nm_Conv (j + 1) f (sb_child (sb_child p k) (l + 1)) a)
  rw [ite_eq_right_iff.2 fun H : nm_occ p k l = 0 => by rw [H, Nat.cast_zero, zero_mul], nm_Edge,
    if_neg (c := _ ∧ _) (j.succ_ne_zero ·.1), sum_range_zero, Value_succ, Value_succ]
  --> ⊢ ↑(nm_occ p k l) * (0 - sb_v l * …) - sb_v l * … = -sb_v l * (↑(nm_occ p k l) * nm_Conv (j + 1) f (if k = l + 1 then p else sb_child (sb_par p l) k) a + nm_Conv (j + 1) f (sb_child (sb_child p k) (l + 1)) a)
  ring1

theorem deg_couple (n : Occ) : Deg (sb_len f (idx n)) (couple t f n k) := .smul (.ite (deg_dev _ _) (deg_row _ _)) _

variable (h : Ref.Facts) (hf : f < sb_F)

include h hf

theorem deg_edge (n : Occ) : Deg (sb_len f (idx n)) (edge t f n k) :=
  (deg_couple n).add (.ite (.sum fun l _ => ((deg_row _ _).mono (len_step h hf n l.2)).smul _) .zero)

theorem deg_lower (n : Occ) :
    Deg (sb_len f (idx n)) (∑ l : Fin sb_K, couple t f (n + step (l + 1)) l - if t = 0 then pauli f n else 0) :=
  .sub (.sum fun l _ => (deg_couple _).mono (len_step h hf n l.2)) (.ite (deg_poly _ _) .zero)

theorem deg_act (hm : Top m k) : Deg (sb_len f (idx m)) (act t f (m + step k)) := by
  refine .add (.sum fun l _ => .smul' fun hl => (deg_edge h hf _).mono ?_) ((deg_lower h hf _).mono (len_step h hf m hm.1))
  --> l : Fin sb_K;  x✝ : l ∈ univ;  hl : ↑((m + step k) l) ≠ 0
  --> ⊢ sb_len f (idx (m + step k - step (↑l + 1))) ≤ sb_len f (idx m)
  exact len_parent h hf hm (Nat.cast_ne_zero.1 hl)

theorem row_of_notMem (n : Occ) (hn : n ∉ (range (sb_rows f)).image st) : row f (idx n) = 0 :=
  row_eq_zero <| le_of_not_gt fun H => hn (mem_image.2 ⟨_, mem_range.2 H, (st_idx (H.trans_le (rows_le h hf)).ne).2⟩)

theorem Edge_eq : nm_Edge j f (idx m) k a =
    (if j = 0 then ∑ l : Fin sb_K, sb_Om k l * sb_x f (idx (m + step (l + 1))) a else 0) - sb_v k * nm_Value j f (idx m) a := by
  rw [nm_Edge, ite_and, sub_left_inj]
  --> ⊢ ∑ l ∈ range (if j = 0 then if a < sb_len f (idx m) then sb_K else 0 else 0), sb_Om k l * sb_x f (sb_child (idx m) (l + 1)) a = if j = 0 then … else 0
  split_ifs with _ H
  --> _ : j = 0;  H : a < sb_len f (idx m)
  --> ⊢ ∑ x ∈ range sb_K, sb_Om k x * sb_x f (sb_child (idx m) (x + 1)) a = …
  · exact (sum_range _).trans (sum_congr rfl fun l _ => by rw [child_idx h m l.2])
  --> _ : j = 0;  H : ¬a < sb_len f (idx m)
  --> ⊢ ∑ x ∈ range 0, sb_Om k x * sb_x f (sb_child (idx m) (x + 1)) a = …
  · exact (sum_eq_zero fun l _ => mul_eq_zero_of_right _ (x_eq_zero ((len_step h hf m l.2).trans (Nat.le_succ_of_le (not_lt.1 H))))).symm
  --> _ : ¬j = 0  ⊢ ∑ x ∈ range 0, sb_Om k x * sb_x f (sb_child (idx m) (x + 1)) a = 0
  · rfl

omit hf in
theorem Act_eq (hp : p < sb_N) (hk : k ≤ sb_K) (e : st p + step k = m) : nm_Act j f p k a =
    ∑ l, m l * nm_Edge j f (idx (m - step (l + 1))) l a - ∑ l : Fin sb_K, sb_v l * nm_Value j f (idx (m + step (l + 1))) a := by
  rw [nm_Act, sum_range, ← sum_sub_distrib, child_eq h hp hk, ← e]
  --> ⊢ ∑ i, ((if nm_occ p k ↑i = 0 then 0 else ↑(nm_occ p k ↑i) * nm_Edge j f (if k = ↑i + 1 then p else sb_child (sb_par p ↑i) k) (↑i) a) - sb_v ↑i * nm_Value j f (sb_child (idx (st p + step k)) (↑i + 1)) a) = ∑ x, (↑((st p + step k) x) * nm_Edge j f (idx (st p + step k - step (↑x + 1))) (↑x) a - sb_v ↑x * nm_Value j f (idx (st p + step k + step (↑x + 1))) a)
  refine sum_congr rfl fun l _ => ?_
  --> l : Fin sb_K;  x✝ : l ∈ univ
  --> ⊢ (if nm_occ p k ↑l = 0 then 0 else ↑(nm_occ p k ↑l) * nm_Edge j f (if k = ↑l + 1 then p else sb_child (sb_par p ↑l) k) (↑l) a) - sb_v ↑l * nm_Value j f (sb_child (idx (st p + step k)) (↑l + 1)) a = ↑((st p + step k) l) * nm_Edge j f (idx (st p + step k - step (↑l + 1))) (↑l) a - sb_v ↑l * nm_Value j f (idx (st p + step k + step (↑l + 1))) a
  rw [child_idx h _ l.2, sub_left_inj]
  --> ⊢ (if nm_occ p k ↑l = 0 then 0 else ↑(nm_occ p k ↑l) * nm_Edge j f (if k = ↑l + 1 then p else sb_child (sb_par p ↑l) k) (↑l) a) = ↑((st p + step k) l) * nm_Edge j f (idx (st p + step k - step (↑l + 1))) (↑l) a
  refine ite_eq_iff'.2 ⟨fun H => (mul_eq_zero_of_left (Nat.cast_eq_zero.2 H) _).symm, fun H => congr(_ * nm_Edge j f $(?_) l a)⟩
  --> H : ¬nm_occ p k ↑l = 0
  --> ⊢ (if k = ↑l + 1 then p else sb_child (sb_par p ↑l) k) = idx (st p + step k - step (↑l + 1))
  split_ifs with hl
  --> hl : k = ↑l + 1  ⊢ p = idx (st p + step k - step (↑l + 1))
  · rw [hl, add_tsub_cancel_right, idx_st h hp]
  --> hl : ¬k = ↑l + 1  ⊢ sb_child (sb_par p ↑l) k = idx (st p + step k - step (↑l + 1))
  · exact child_par h hp hk (by rwa [nm_occ, if_neg hl] at H)

theorem co_pauli : co a (pauli f m) =
    if sb_len f (idx m) ≤ a then 0 else (-1) ^ (sb_odd f + sb_quanta (idx m) + a) * sb_x f (idx m) a := by
  simp only [pauli, co_poly, ← not_lt, ite_not, co_row, ← degree_st]
  --> ⊢ (if a < sb_len f (idx m) then (-1) ^ (sb_odd f + Finsupp.degree m + a) * sb_x f (idx m) a else 0) = if a < sb_len f (idx m) then (-1) ^ (sb_odd f + Finsupp.degree (st (idx m)) + a) * sb_x f (idx m) a else 0
  exact ite_congr rfl (fun ha => by rw [(st_idx ((lt_rows ha).trans_le (rows_le h hf)).ne).2]) fun _ => rfl

theorem Act_zero (hp : p < sb_N) (hk : k ≤ sb_K) (e : st p + step k = m) : nm_Act 0 f p k a - co a (pauli f m) = co a (act 0 f m) := by
  simp only [Act_eq h hp hk e, Edge_eq h hf, Value_zero, act, edge, couple, if_true, co_add, co_sub, co_sum, co_smul, co_row, neg_mul,
    neg_add_eq_sub, sum_neg_distrib]
  ring1

theorem Act_one (hp : p < sb_N) (hk : k ≤ sb_K) (e : st p + step k = m) : nm_Act 1 f p k a = co a (scalar 1 * act 1 f m) := by
  simp only [Act_eq h hp hk e, Edge_eq h hf, Value_succ, Nat.zero_add, Conv_eq one_lt_two, act, edge, couple, one_ne_zero, if_false, add_zero, sub_zero,
    zero_sub, mul_add, mul_sum, mul_smul_comm, co_add, co_sum, co_smul, neg_mul, sum_neg_distrib, ← sub_eq_add_neg]

theorem tail_Conv (hj : j < 2) (ha : a ≤ 480) (i : ℕ) : Tail a (nm_Conv j f i) (nm_Conv (j + 2) f i a) := .sum fun b hb => by
  --> ⊢ Tail a (fun k => nm_One j k b * if j < 2 then sb_x f i b else |sb_x f i b|) (nm_One (j + 2) a b * if j + 2 < 2 then sb_x f i b else |sb_x f i b|)
  have h0 := Nat.not_lt.2 (Nat.le_add_left 2 j)
  --> h0 : ¬j + 2 < 2
  simp only [if_pos hj, if_neg h0, mul_comm (nm_One ..)]
  --> ⊢ Tail a (fun k => sb_x f i b * nm_One j k b) (|sb_x f i b| * nm_One (j + 2) a b)
  refine .mul ⟨(abs_nonneg _).trans_eq (if_neg h0).symm, ?_⟩ _
  --> ⊢ ∑ k ∈ Ico a 480, nm_One j k b ^ 2 ≤ (if j + 2 < 2 then sb_one (j + 2) a b else |(↑(nm_one (4 * a + (j + 2)) b) / 9223372036854775808 - 1) * nm_range (j + 2)|) ^ 2
  induction ha using Nat.decreasingInduction with
  --> ⊢ ∑ k ∈ Ico 480 480, nm_One j k b ^ 2 ≤ (if j + 2 < 2 then sb_one (j + 2) 480 b else |(↑(nm_one (4 * 480 + (j + 2)) b) / 9223372036854775808 - 1) * nm_range (j + 2)|) ^ 2
  | self => rw [Ico_self, sum_empty]; /-> ⊢ 0 ≤ (if j + 2 < 2 then sb_one (j + 2) 480 b else |(↑(nm_one (4 * 480 + (j + 2)) b) / 9223372036854775808 - 1) * nm_range (j + 2)|) ^ 2 -/ exact sq_nonneg _
  | of_succ a ha ih =>
    --> ha : a < 480
    --> ih : ∑ k ∈ Ico (a + 1) 480, nm_One j k b ^ 2 ≤ (if j + 2 < 2 then sb_one (j + 2) (a + 1) b else |(↑(nm_one (4 * (a + 1) + (j + 2)) b) / 9223372036854775808 - 1) * nm_range (j + 2)|) ^ 2
    grw [sum_eq_sum_Ico_succ_bot ha, ih, nm_One.eq_1 j, if_pos hj]
    --> ⊢ sb_one j a b ^ 2 + (if j + 2 < 2 then sb_one (j + 2) (a + 1) b else |(↑(nm_one (4 * (a + 1) + (j + 2)) b) / 9223372036854775808 - 1) * nm_range (j + 2)|) ^ 2 ≤ …
    exact (h.2.2.2.2.2.1.2.1 a ha b ((Nat.lt_of_lt_pred hb).trans_le (len_le h hf i)) j (hj.trans (by decide))).2.resolve_left
      (Nat.le_of_lt_succ hj).not_gt

theorem tail_Act (ha : a ≤ 480) : Tail a (nm_Act 1 f p k) (-nm_Act 3 f p k a) := by
  have H := tail_Conv h hf one_lt_two ha
  --> H : ∀ (i : ℕ), Tail a (nm_Conv 1 f i) (nm_Conv (1 + 2) f i a)
  refine (Tail.sum fun l _ => (((H _).mul _).add (H _)).mul _).congr (fun _ _ => Act_succ) ?_
  --> ⊢ -nm_Act 3 f p k a = ∑ b ∈ range sb_K, |(-sb_v b)| * (|↑(nm_occ p k b)| * nm_Conv (1 + 2) f (if k = b + 1 then p else sb_child (sb_par p b) k) a + nm_Conv (1 + 2) f (sb_child (sb_child p k) (b + 1)) a)
  rw [Act_succ, ← sum_neg_distrib]
  --> ⊢ ∑ x ∈ range sb_K, -(-sb_v x * (↑(nm_occ p k x) * nm_Conv (2 + 1) f (if k = x + 1 then p else sb_child (sb_par p x) k) a + nm_Conv (2 + 1) f (sb_child (sb_child p k) (x + 1)) a)) = …
  exact sum_congr rfl fun l hl => by rw [abs_neg, abs_of_pos (h.1.1 l (mem_range.1 hl)).2.1, Nat.abs_cast, neg_mul, neg_neg]

end

end QSK.Kern
end

section -- Ref.Near
/-! Fixed-point arithmetic, in which zero means failure. -/

namespace QSK.Word

noncomputable section

open Polynomial Finset Numerics Kern Boson

variable {k a n y c m x z v w neg : ℕ} {r r' ε ε' δ η C R : ℝ} {P Q : ℝ[X]}

def Near (y : ℕ) (r ε : ℝ) : Prop := y ≠ 0 → |y - r| ≤ ε

theorem abs_le_of_eq (H : |r| ≤ ε) (hr : r' = r) (he : ε ≤ ε') : |r'| ≤ ε' := hr ▸ H.trans he

theorem abs_div_sub (x n : ℕ) : |(x / n : ℕ) - (x / n : ℝ)| ≤ 1 := by
  rw [← Nat.floor_div_eq_div (K := ℝ)]
  exact Nat.abs_floor_sub_le (div_nonneg x.cast_nonneg n.cast_nonneg)

theorem abs_tsub_sub (hr : 0 ≤ r) (H : |x - z - r| ≤ ε) : |(x - z : ℕ) - r| ≤ ε := by
  obtain h | h := le_total z x
  --> h : z ≤ x
  · rwa [Nat.cast_sub h]
  --> h : x ≤ z
  rw [Nat.sub_eq_zero_of_le h, Nat.cast_zero, zero_sub, abs_neg, abs_of_nonneg hr]
  --> ⊢ r ≤ ε
  linear_combination neg_le_of_abs_le H + (Nat.cast_le (α := ℝ)).2 h

theorem abs_high_sub (e : y = c / 0x100000000 * (x / 0x100000000) + c / 0x100000000 * (x % 0x100000000) / 0x100000000 +
    c % 0x100000000 * (x / 0x100000000) / 0x100000000) : |y - (c * x / 2 ^ 64 : ℝ)| ≤ 3 := by
  have h1 (x : ℕ) : (x : ℝ) = 0x100000000 * (x / 0x100000000 : ℕ) + (x % 0x100000000 : ℕ) := mod_cast (x.div_add_mod _).symm
  have h2 (x : ℕ) : |((x % 0x100000000 : ℕ) / 0x100000000 : ℝ)| ≤ 1 := by
    simpa only [Nat.mod_div_self, Nat.cast_zero, zero_sub, abs_neg, Nat.cast_ofNat] using abs_div_sub (x % 0x100000000) 0x100000000
  refine abs_le_of_eq (abs_sub_le' (abs_add_le' (abs_div_sub (c / 0x100000000 * (x % 0x100000000)) 0x100000000)
    (abs_div_sub (c % 0x100000000 * (x / 0x100000000)) 0x100000000)) (abs_mul_le (h2 c) (h2 x))) ?_ (by norm_num1)
  --> ⊢ ↑y - ↑c * ↑x / 2 ^ 64 = ↑(c / 4294967296 * (x % 4294967296) / 4294967296) - ↑(c / 4294967296 * (x % 4294967296)) / ↑4294967296 + (↑(c % 4294967296 * (x / 4294967296) / 4294967296) - ↑(c % 4294967296 * (x / 4294967296)) / ↑4294967296) - ↑(c % 4294967296) / 4294967296 * (↑(x % 4294967296) / 4294967296)
  rw [h1 c, h1 x, e, Nat.cast_add, Nat.cast_add, Nat.cast_mul, Nat.cast_mul, Nat.cast_mul, Nat.cast_ofNat]
  --> ⊢ ↑(c / 4294967296) * ↑(x / 4294967296) + … + … - (4294967296 * ↑(c / 4294967296) + ↑(c % 4294967296)) * (4294967296 * ↑(x / 4294967296) + ↑(x % 4294967296)) / 2 ^ 64 = ↑(c / 4294967296 * (x % 4294967296) / 4294967296) - ↑(c / 4294967296) * ↑(x % 4294967296) / 4294967296 + (↑(c % 4294967296 * (x / 4294967296) / 4294967296) - ↑(c % 4294967296) * ↑(x / 4294967296) / 4294967296) - …
  ring1

theorem sum_blocks {J B R : ℕ} (c : ℕ → ℝ) (H : R ≤ B * J) :
    ∑ j ∈ range J, ∑ i ∈ range (min B (R - B * j)), c (B * j + i) = ∑ i ∈ range R, c i := by
  conv_rhs => rw [← min_eq_right H]
  --> ⊢ ∑ j ∈ range J, ∑ i ∈ range (min B (R - B * j)), c (B * j + i) = ∑ i ∈ range (min (B * J) R), c i
  clear H
  induction J with
  --> ⊢ ∑ j ∈ range 0, ∑ i ∈ range (min B (R - B * j)), c (B * j + i) = ∑ i ∈ range (min (B * 0) R), c i
  | zero => simp
  | succ J ih =>
    --> ih : ∑ j ∈ range J, ∑ i ∈ range (min B (R - B * j)), c (B * j + i) = ∑ i ∈ range (min (B * J) R), c i
    --> ⊢ ∑ j ∈ range (J + 1), ∑ i ∈ range (min B (R - B * j)), c (B * j + i) = ∑ i ∈ range (min (B * (J + 1)) R), c i
    rw [sum_range_succ, ih, mul_add_one, show min (B * J + B) R = min (B * J) R + min B (R - B * J) by omega, sum_range_add]
    --> ⊢ ∑ i ∈ range (min (B * J) R), c i + ∑ i ∈ range (min B (R - B * J)), c (B * J + i) = ∑ x ∈ range (min (B * J) R), c x + ∑ x ∈ range (min B (R - B * J)), c (min (B * J) R + x)
    exact congrArg _ (sum_congr rfl fun i hi => by rw [min_eq_left (by rw [mem_range] at hi; /-> i : ℕ;  hi : i < min B (R - B * J)  ⊢ B * J ≤ R -/ omega)])

theorem divmod {u : ℕ} (hu : u < n) (t : ℕ) : (t * n + u) / n = t ∧ (t * n + u) % n = u :=
  (Nat.div_mod_unique (Nat.zero_lt_of_lt hu)).2 ⟨by rw [Nat.add_comm, Nat.mul_comm], hu⟩

namespace Near

theorem zero : Near 0 r ε := (absurd rfl ·)

theorem mono (hy : Near y r ε) (hr : r' = r) (he : ε ≤ ε') : Near y r' ε' := fun H => hr ▸ (hy H).trans he

theorem of_eq (hr : y = r) (he : 0 ≤ ε) : Near y r ε := fun _ => by rwa [hr, sub_self, abs_zero]

theorem ite {p : Prop} [Decidable p] (hx : p → Near x r ε) (hy : ¬p → Near y r ε) : Near (if p then x else y) r ε :=
  iteInduction (motive := (Near · r ε)) hx hy

theorem add (hy : Near y r ε) (hc : |c - 2 ^ 64 * C| ≤ δ) (hx : |x - z - R| ≤ η) :
    Near (gr_add y c m x z) (r + C * m * R) (ε + 3 + δ + |C| * m * η) := by
  unfold gr_add
  --> ⊢ Near (have size := max x z - min x z; have shift := fun d => have h := c / 4294967296 * (d / 4294967296) + c / 4294967296 * (d % 4294967296) / 4294967296 + c % 4294967296 * (d / 4294967296) / 4294967296; if 18446744073709551615 - y < h then 0 else if x < z then y - h else y + h; if y = 0 ∨ 18446744073709551615 / m ≤ size then 0 else shift (m * size)) (r + C * ↑m * R) (ε + 3 + δ + |C| * ↑m * η)
  extract_lets d shift
  --> d : ℕ;  shift : ℕ → ℕ
  --> ⊢ Near (if y = 0 ∨ 18446744073709551615 / m ≤ d then 0 else shift (m * d)) (r + C * ↑m * R) (ε + 3 + δ + |C| * ↑m * η)
  refine ite (fun _ => zero) fun H => ?_
  --> H : ¬(y = 0 ∨ 18446744073709551615 / m ≤ d)
  --> ⊢ Near (shift (m * d)) (r + C * ↑m * R) (ε + 3 + δ + |C| * ↑m * η)
  unfold shift
  --> ⊢ Near (have h := c / 4294967296 * (m * d / 4294967296) + c / 4294967296 * (m * d % 4294967296) / 4294967296 + c % 4294967296 * (m * d / 4294967296) / 4294967296; if 18446744073709551615 - y < h then 0 else if x < z then y - h else y + h) (r + C * ↑m * R) (ε + 3 + δ + |C| * ↑m * η)
  extract_lets n
  --> n : ℕ
  --> ⊢ Near (if 18446744073709551615 - y < n then 0 else if x < z then y - n else y + n) (r + C * ↑m * R) (ε + 3 + δ + |C| * ↑m * η)
  have h1 : |((m * d : ℕ) / 2 ^ 64 : ℝ)| ≤ 1 := by
    rw [abs_of_nonneg (by positivity), div_le_one (by positivity)]
    --> ⊢ ↑(m * d) ≤ 2 ^ 64
    exact_mod_cast (Nat.mul_le_mul_left m (le_of_not_ge (H ∘ .inr))).trans ((Nat.mul_div_le ..).trans (Nat.le_succ _))
  have key {s : ℝ} (hs : |s| = 1) (e : x - z = s * d) : |y + s * n - (r + C * m * R)| ≤ ε + 3 + δ + |C| * m * η :=
    abs_le_of_eq (abs_add_le' (abs_add_le' (hy (H ∘ .inl)) (abs_mul_le hs.le (abs_add_le' (abs_high_sub (y := n) rfl) (abs_mul_le hc h1))))
      (abs_mul_le (abs_mul_le (le_refl |C|) (Nat.abs_cast m).le) hx)) (by rw [e, Nat.cast_mul]; ring1) (le_of_eq (by ring1))
  refine ite (fun _ => zero) fun _ => ite (fun h2 h3 => ?_) fun h2 _ => ?_
  --> x✝ : ¬18446744073709551615 - y < n;  h2 : x < z;  h3 : y - n ≠ 0
  --> ⊢ |↑(y - n) - (r + C * ↑m * R)| ≤ ε + 3 + δ + |C| * ↑m * η
  · rw [Nat.cast_sub (Nat.lt_of_sub_ne_zero h3).le, sub_eq_add_neg (y : ℝ), ← neg_one_mul]
    --> ⊢ |↑y + -1 * ↑n - (r + C * ↑m * R)| ≤ ε + 3 + δ + |C| * ↑m * η
    exact key (by rw [abs_neg, abs_one]) (by rw [Nat.cast_sub min_le_max, max_eq_right h2.le, min_eq_left h2.le]; /-> ⊢ ↑x - ↑z = -1 * (↑z - ↑x) -/ ring1)
  --> x✝¹ : ¬18446744073709551615 - y < n;  h2 : ¬x < z;  x✝ : y + n ≠ 0
  --> ⊢ |↑(y + n) - (r + C * ↑m * R)| ≤ ε + 3 + δ + |C| * ↑m * η
  · rw [Nat.cast_add, ← one_mul (n : ℝ)]
    --> ⊢ |↑y + 1 * ↑n - (r + C * ↑m * R)| ≤ ε + 3 + δ + |C| * ↑m * η
    exact key abs_one (by rw [Nat.cast_sub min_le_max, max_eq_left (not_lt.1 h2), min_eq_right (not_lt.1 h2), one_mul])

theorem add' (hy : Near y r ε) (hc : |c - 2 ^ 64 * C| ≤ 1) : Near (gr_add y c m x z) (r + C * m * (x - z)) (ε + 4) :=
  (hy.add hc (abs_eq_zero.2 (sub_self _)).le).mono rfl (le_of_eq (by ring1))

theorem signed (hy : Near y r ε) (C : ℝ) (hx : Near x (2 ^ 62 + R) η) (hc : 0 ≤ C ∧ |c - 2 ^ 64 * C| ≤ 1) :
    Near (gr_signed y neg c m x) (r + C * m * ((-1) ^ neg * R)) (ε + 3 + 1 + C * m * η) := by
  rw [gr_signed, neg_one_pow_eq_pow_mod_two, ← congr($(abs_of_nonneg hc.1) * m * η)]
  --> ⊢ Near (if x = 0 then 0 else if neg % 2 = 0 then gr_add y c m x 4611686018427387904 else gr_add y c m 4611686018427387904 x) (r + C * ↑m * ((-1) ^ (neg % 2) * R)) (ε + 3 + 1 + |C| * ↑m * η)
  refine ite (fun _ => zero) fun H => ite (fun e => hy.add hc.2 ?_) fun e => hy.add hc.2 ?_
  --> H : ¬x = 0;  e : neg % 2 = 0  ⊢ |↑x - ↑4611686018427387904 - (-1) ^ (neg % 2) * R| ≤ η
  · exact abs_le_of_eq (hx H) (by rw [e, Nat.cast_ofNat]; ring1) le_rfl
  --> H : ¬x = 0;  e : ¬neg % 2 = 0  ⊢ |↑4611686018427387904 - ↑x - (-1) ^ (neg % 2) * R| ≤ η
  · exact abs_le_of_eq ((abs_neg _).trans_le (hx H)) (by rw [Nat.mod_two_ne_zero.1 e, Nat.cast_ofNat]; ring1) le_rfl

end Near

theorem co_mul (hP : Deg m P) (hQ : Deg n Q) (k : ℕ) : co k (Q * P) = ∑ a ∈ Ico (k + 1 - n) (min m (k + n)),
    co a P * (co (sb_dist k a) Q + if a = 0 ∨ n ≤ k + a then 0 else co (k + a) Q) := by
  rw [hP.co_mul]
  --> ⊢ ∑ b ∈ range m, sb_wt b (((co (k + b)) Q + (co (sb_dist k b)) Q) / 2) * (co b) P = …
  refine (sum_subset_zero_on_sdiff (fun a ha => mem_range.2 ((mem_Ico.1 ha).2.trans_le (min_le_left ..))) (fun a ha => ?_) fun a _ => ?_).symm
  --> a : ℕ;  ha : a ∈ range m \ Ico (k + 1 - n) (min m (k + n))
  --> ⊢ sb_wt a (((co (k + a)) Q + (co (sb_dist k a)) Q) / 2) * (co a) P = 0
  · rw [mem_sdiff, mem_Ico, mem_range] at ha
    --> ha : a < m ∧ ¬(k + 1 - n ≤ a ∧ a < min m (k + n))
    rw [hQ _ (by omega), hQ _ (by unfold sb_dist; omega), wt_eq]
    --> ⊢ wt a * ((0 + 0) / 2) * (co a) P = 0
    ring1
  --> a : ℕ;  x✝ : a ∈ Ico (k + 1 - n) (min m (k + n))
  --> ⊢ … = sb_wt a (((co (k + a)) Q + (co (sb_dist k a)) Q) / 2) * (co a) P
  rw [ite_or, hQ.cut, sb_wt]
  --> ⊢ (co a) P * ((co (sb_dist k a)) Q + if a = 0 then 0 else (co (k + a)) Q) = (if a = 0 then … / 2 else ((co (k + a)) Q + (co (sb_dist k a)) Q) / 2 + ((co (k + a)) Q + (co (sb_dist k a)) Q) / 2) * (co a) P
  obtain rfl | H := eq_or_ne a 0
  --> x✝ : 0 ∈ Ico (k + 1 - n) (min m (k + n))
  --> ⊢ (co 0) P * ((co (sb_dist k 0)) Q + if 0 = 0 then 0 else (co (k + 0)) Q) = (if 0 = 0 then ((co (k + 0)) Q + (co (sb_dist k 0)) Q) / 2 else ((co (k + 0)) Q + (co (sb_dist k 0)) Q) / 2 + ((co (k + 0)) Q + (co (sb_dist k 0)) Q) / 2) * (co 0) P
  · rw [if_pos rfl, if_pos rfl, sb_dist, Nat.zero_sub, Nat.sub_zero]
    --> ⊢ (co 0) P * ((co (k + 0)) Q + 0) = ((co (k + 0)) Q + (co (k + 0)) Q) / 2 * (co 0) P
    ring1
  --> H : a ≠ 0
  · rw [if_neg H, if_neg H]
    --> ⊢ (co a) P * ((co (sb_dist k a)) Q + (co (k + a)) Q) = (… + …) * (co a) P
    ring1

theorem window (ha : a ∈ Ico (k + 1 - n) (min m (k + n))) : a < m ∧ sb_dist k a < n ∧ n ≠ 0 := by
  rw [mem_Ico] at ha
  --> ha : k + 1 - n ≤ a ∧ a < min m (k + n)
  unfold sb_dist
  --> ⊢ a < m ∧ k - a + (a - k) < n ∧ n ≠ 0
  omega

theorem window_shift (hn : n ≠ 0) (e : m = k + 1 - n) (f : ℕ → ℕ) (c z a : ℕ) :
    f (z + (max (k - m) a - min (k - m) a)) + (if n - k ≤ a ∨ a = 0 then c else f (z + (k - m) + a)) =
      f (z + sb_dist k (m + a)) + if m + a = 0 ∨ n ≤ k + (m + a) then c else f (z + (k + (m + a))) :=
  congrArg₂ (fun x y => f (z + x) + y) (by unfold sb_dist; omega) (ite_congr (propext (by omega)) (fun _ => rfl) fun _ => congrArg f (by omega))

/-- The handle `v` points to the coefficients of `P`. -/
def Exact (v : ℕ) (P : ℝ[X]) : Prop := Deg (v % 256) P ∧ ∀ a < v % 256, gr_Word (v / 0x10000000 + a) = co a P

/-- Its words are those of `r * P`. -/
def Close (v : ℕ) (r : ℝ) (P : ℝ[X]) : Prop :=
  Deg (v % 256) P ∧ ∀ a < v % 256, |gr_word (v / 0x10000000 + a) - (2 ^ 62 + r * co a P : ℝ)| ≤ (v / 65536 % 4096 : ℕ)

theorem word_lt (z : ℕ) : gr_word z < 0x8000000000000000 := by
  unfold gr_word
  --> ⊢ (have t := z / sb_total; have u := z % sb_total; have s := sb_owner u; have f := sb_fam s; have p := gr_pow (64 - gr_log (min t 1) s); have y := if t = 0 then gr_add 4611686018427387904 2305843009213693952 p (sb_fix u) 4611686018427387904 else if t = 2 then gr_low u else gr_upper p f (s - sb_base f) (sb_start s) (sb_lens s) (u - sb_start s); if y < 9223372036854775808 then y else 0) < 9223372036854775808
  extract_lets
  --> ⊢ (if y✝ < 9223372036854775808 then y✝ else 0) < 9223372036854775808
  exact iteInduction (motive := (· < _)) id fun _ => by decide

theorem abs_term_sub (hx : x < 0x8000000000000000) (hz : z < 0x10000000000000000) (hy : |y - (x * z / 2 ^ 64 : ℝ)| ≤ 3)
    (h1 : |x - (2 ^ 62 + r)| ≤ ε) (h2 : |z - (2 ^ 63 + R)| ≤ 2 * η) (he : ε ≤ 4096) (hη : η ≤ 4096) :
    |((y + 0x4000000000000000 - (x / 2 + z / 4)) / 64 : ℕ) - 2 ^ 55 - r * R / 2 ^ 70| ≤ (ε + η + 144) / 128 := by
  replace hx : (x : ℝ) ≤ 2 ^ 63 := mod_cast hx.le
  replace hz : (z : ℝ) ≤ 2 ^ 64 := mod_cast hz.le
  have h3 : |(x - 2 ^ 62 : ℝ)| ≤ 2 ^ 62 := abs_le.2 ⟨by linear_combination x.cast_nonneg (α := ℝ), by linear_combination hx⟩
  have h4 : |(z - 2 ^ 63 : ℝ)| ≤ 2 ^ 63 := abs_le.2 ⟨by linear_combination z.cast_nonneg (α := ℝ), by linear_combination hz⟩
  have h5 : |(y + 0x4000000000000000 - (x / 2 + z / 4) : ℕ) - (2 ^ 61 + (x - 2 ^ 62) * (z - 2 ^ 63) / 2 ^ 64 : ℝ)| ≤ 5 := by
    refine abs_tsub_sub (by linear_combination neg_le_of_abs_le (abs_mul_le h3 h4) / 2 ^ 64)
      (abs_le_of_eq (abs_sub_le' hy (abs_add_le' (abs_div_sub x 2) (abs_div_sub z 4))) ?_ (by norm_num1))
    --> ⊢ ↑(y + 4611686018427387904) - ↑(x / 2 + z / 4) - … = ↑y - ↑x * ↑z / 2 ^ 64 - (↑(x / 2) - ↑x / ↑2 + (↑(z / 4) - ↑z / ↑4))
    simp only [Nat.cast_add, Nat.cast_ofNat]
    --> ⊢ ↑y + 4611686018427387904 - (↑(x / 2) + ↑(z / 4)) - … = ↑y - ↑x * ↑z / 2 ^ 64 - (↑(x / 2) - ↑x / 2 + (↑(z / 4) - ↑z / 4))
    ring1
  generalize y + _ - _ = n at h5 ⊢
  --> n : ℕ;  h5 : |↑n - (2 ^ 61 + (↑x - 2 ^ 62) * (↑z - 2 ^ 63) / 2 ^ 64)| ≤ 5
  --> ⊢ |↑(n / 64) - 2 ^ 55 - r * R / 2 ^ 70| ≤ (ε + η + 144) / 128
  have h6 := abs_sub_le' (abs_add_le' (abs_mul_le h3 h2) (abs_mul_le h1 h4)) (abs_mul_le (h1.trans he) h2)
  --> h6 : |(↑x - 2 ^ 62) * (↑z - (2 ^ 63 + R)) + (↑x - (2 ^ 62 + r)) * (↑z - 2 ^ 63) - (↑x - (2 ^ 62 + r)) * (↑z - (2 ^ 63 + R))| ≤ 2 ^ 62 * (2 * η) + ε * 2 ^ 63 + 4096 * (2 * η)
  have h7 (j : ℕ) : |(1 / 2 ^ j : ℝ)| ≤ 1 / 2 ^ j := (abs_of_nonneg (by positivity)).le
  exact abs_le_of_eq (abs_add_le' (abs_add_le' (abs_div_sub n 64) (abs_mul_le h5 (h7 6))) (abs_mul_le h6 (h7 70)))
    (by rw [Nat.cast_ofNat]; ring1) (by linear_combination hη / 2 ^ 57)

theorem Near.dot {s s' : ℝ} (hy : Near y r ε) (hc : |c - 2 ^ 64 * C| ≤ δ) (hv : Close v s P) (hw : Close w s' Q) :
    Near (gr_dot y c v w k) (r + C * s * s' / 2 ^ 65 * co k (Q * P))
      (ε + 3 + δ + |C| * ((v % 256 : ℕ) * ((v / 65536 % 4096 + w / 65536 % 4096 : ℕ) / 4 + 36))) := by
  unfold gr_dot
  extract_lets lo n x z d m term total
  --> lo n x z d m : ℕ;  term : ℕ → ℕ → ℕ;  total : ℕ
  --> ⊢ Near (gr_add y c 32 total (36028797018963968 * n)) … …
  have he (v : ℕ) : (v / 65536 % 4096 : ℕ) ≤ (4096 : ℝ) := mod_cast (Nat.mod_lt _ (by decide)).le
  refine (hy.add hc (R := s * s' / 2 ^ 70 * co k (Q * P))
    (η := (v % 256 : ℕ) * (((v / 65536 % 4096 : ℕ) + (w / 65536 % 4096 : ℕ) + 144) / 128)) ?_).mono
    (by rw [Nat.cast_ofNat]; ring1) (le_of_eq (by rw [Nat.cast_ofNat, Nat.cast_add]; /-> ⊢ ε + 3 + δ + |C| * 32 * (↑(v % 256) * ((↑(v / 65536 % 4096) + ↑(w / 65536 % 4096) + 144) / 128)) = ε + 3 + δ + |C| * (↑(v % 256) * ((↑(v / 65536 % 4096) + ↑(w / 65536 % 4096)) / 4 + 36)) -/ ring1))
  --> ⊢ |↑total - ↑(36028797018963968 * n) - s * s' / 2 ^ 70 * (co k) (Q * P)| ≤ ↑(v % 256) * ((↑(v / 65536 % 4096) + ↑(w / 65536 % 4096) + 144) / 128)
  rw [mul_comm _ n, ← card_range n, ← smul_eq_mul, ← sum_const, Nat.cast_sum, Nat.cast_sum,
    co_mul hv.1 hw.1, sum_Ico_eq_sum_range, mul_sum, ← sum_sub_distrib, ← sum_sub_distrib, ← nsmul_eq_mul]
  --> ⊢ |∑ x_1 ∈ range n, (↑(term (gr_word (x + x_1)) (gr_word (z + (max d x_1 - min d x_1)) + if m ≤ x_1 ∨ x_1 = 0 then 4611686018427387904 else gr_word (z + d + x_1))) - ↑36028797018963968 - s * s' / 2 ^ 70 * ((co (k + 1 - w % 256 + x_1)) P * ((co (sb_dist k (k + 1 - w % 256 + x_1))) Q + if k + 1 - w % 256 + x_1 = 0 ∨ w % 256 ≤ k + (k + 1 - w % 256 + x_1) then 0 else (co (k + (k + 1 - w % 256 + x_1))) Q)))| ≤ (v % 256) • …
  refine (abs_sum_le_sum_abs ..).trans <| (sum_le_card_nsmul _ _ _ fun b hb => ?_).trans <|
    nsmul_le_nsmul_left (by positivity) ((card_range _).trans_le ((Nat.sub_le ..).trans (min_le_left ..)))
  --> b : ℕ;  hb : b ∈ range n
  --> ⊢ |↑(term (gr_word (x + b)) (gr_word (z + (max d b - min d b)) + if m ≤ b ∨ b = 0 then 4611686018427387904 else gr_word (z + d + b))) - ↑36028797018963968 - s * s' / 2 ^ 70 * ((co (k + 1 - w % 256 + b)) P * ((co (sb_dist k (k + 1 - w % 256 + b))) Q + if k + 1 - w % 256 + b = 0 ∨ w % 256 ≤ k + (k + 1 - w % 256 + b) then 0 else (co (k + (k + 1 - w % 256 + b))) Q))| ≤ … / 128
  obtain ⟨h1, h2, h3⟩ := window (mem_Ico.2 ⟨lo.le_add_right b, Nat.add_lt_of_lt_sub' (mem_range.1 hb)⟩)
  --> h1 : lo + b < v % 256;  h2 : sb_dist k (lo + b) < w % 256;  h3 : w % 256 ≠ 0
  rw [window_shift (m := lo) h3 rfl, Nat.add_assoc, show k + 1 - w % 256 = lo from rfl]
  --> ⊢ |↑(term (gr_word (v / 268435456 + (lo + b))) (gr_word (z + sb_dist k (lo + b)) + if lo + b = 0 ∨ w % 256 ≤ k + (lo + b) then 4611686018427387904 else gr_word (z + (k + (lo + b))))) - ↑36028797018963968 - s * s' / 2 ^ 70 * ((co (lo + b)) P * ((co (sb_dist k (lo + b))) Q + if lo + b = 0 ∨ w % 256 ≤ k + (lo + b) then 0 else (co (k + (lo + b))) Q))| ≤ …
  generalize lo + b = a at h1 h2 ⊢
  --> a : ℕ;  h1 : a < v % 256;  h2 : sb_dist k a < w % 256
  --> ⊢ |↑(term (gr_word (v / 268435456 + a)) (gr_word (z + sb_dist k a) + if a = 0 ∨ w % 256 ≤ k + a then 4611686018427387904 else gr_word (z + (k + a)))) - ↑36028797018963968 - s * s' / 2 ^ 70 * ((co a) P * ((co (sb_dist k a)) Q + if a = 0 ∨ w % 256 ≤ k + a then 0 else (co (k + a)) Q))| ≤ …
  refine abs_le_of_eq (abs_term_sub (R := s' * (co (sb_dist k a) Q + if a = 0 ∨ w % 256 ≤ k + a then 0 else co (k + a) Q))
    (z := gr_word (z + sb_dist k a) + if a = 0 ∨ w % 256 ≤ k + a then 0x4000000000000000 else gr_word (z + (k + a))) (word_lt _)
    (Nat.add_lt_add (word_lt _) (iteInduction (motive := (· < 0x8000000000000000)) (fun _ => by decide) fun _ => word_lt _))
    (abs_high_sub rfl) (hv.2 a h1) ?_ (he v) (he w)) (by rw [Nat.cast_ofNat]; simp only [term]; ring1) le_rfl
  --> ⊢ |↑… - (2 ^ 63 + s' * …)| ≤ 2 * ↑(w / 65536 % 4096)
  rw [Nat.cast_add]
  --> ⊢ |↑(gr_word (z + sb_dist k a)) + ↑(if a = 0 ∨ w % 256 ≤ k + a then 4611686018427387904 else gr_word (z + (k + a))) - …| ≤ 2 * ↑(w / 65536 % 4096)
  split_ifs with H
  --> H : a = 0 ∨ w % 256 ≤ k + a
  --> ⊢ |↑(gr_word (z + sb_dist k a)) + ↑4611686018427387904 - (2 ^ 63 + s' * ((co (sb_dist k a)) Q + 0))| ≤ 2 * ↑(w / 65536 % 4096)
  · exact abs_le_of_eq (hw.2 _ h2) (by rw [Nat.cast_ofNat]; ring1) (le_mul_of_one_le_left (Nat.cast_nonneg _) one_le_two)
  --> H : ¬(a = 0 ∨ w % 256 ≤ k + a)
  --> ⊢ |↑(gr_word (z + sb_dist k a)) + ↑(gr_word (z + (k + a))) - (2 ^ 63 + s' * ((co (sb_dist k a)) Q + (co (k + a)) Q))| ≤ 2 * ↑(w / 65536 % 4096)
  · exact abs_le_of_eq (abs_add_le' (hw.2 _ h2) (hw.2 _ (not_le.1 (H ∘ .inr)))) (by ring1) (two_mul _).ge

theorem Exact.cache (hv : Exact (gr_row x) P) (H : gr_miss x = 0) (ha : a < gr_row x % 256) : gr_Cache (gr_pos x + a) = co a P := by
  have := sum_eq_zero_iff.1 ((ite_eq_iff.1 H).resolve_left (one_ne_zero ·.2)).2 a (mem_range.2 ha)
  --> this : sb_dist (gr_key (gr_pos x + a)) (gr_row x / 268435456 + a) = 0
  exact (congrArg gr_Word (by unfold sb_dist at this; omega)).trans (hv.2 a ha)

theorem Exact.dot (hv : Exact (gr_row x) P) (hw : Exact (gr_row z) Q) (k : ℕ) : gr_Dot x z k = co k (Q * P) := by
  unfold gr_Dot
  extract_lets n miss u u' term
  --> n miss u u' : ℕ;  term : ℕ → ℝ
  --> ⊢ ∑ a ∈ range (gr_count (gr_row x) (gr_row z) k), term (k + 1 - n + a) = (co k) (Q * P)
  rw [gr_count, ← sum_Ico_eq_sum_range, co_mul hv.1 hw.1]
  --> ⊢ ∑ k ∈ Ico (k + 1 - gr_row z % 256) (min (gr_row x % 256) (k + gr_row z % 256)), term k = ∑ a ∈ Ico (k + 1 - gr_row z % 256) (min (gr_row x % 256) (k + gr_row z % 256)), (co a) P * ((co (sb_dist k a)) Q + if a = 0 ∨ gr_row z % 256 ≤ k + a then 0 else (co (k + a)) Q)
  refine sum_congr rfl fun a ha => ?_
  --> a : ℕ;  ha : a ∈ Ico (k + 1 - gr_row z % 256) (min (gr_row x % 256) (k + gr_row z % 256))
  --> ⊢ term a = (co a) P * ((co (sb_dist k a)) Q + if a = 0 ∨ gr_row z % 256 ≤ k + a then 0 else (co (k + a)) Q)
  obtain ⟨h1, h2, -⟩ := window ha
  --> h1 : a < gr_row x % 256;  h2 : sb_dist k a < gr_row z % 256
  by_cases H : miss = 0
  --> H : miss = 0
  · obtain ⟨h3, h4⟩ := Nat.eq_zero_of_add_eq_zero H
    --> h3 : gr_miss x = 0;  h4 : gr_miss z = 0
    simp only [term, u, u', n, ite_not, if_pos H, hv.cache h3 h1, hw.cache h4 h2]
    --> ⊢ (if a = 0 ∨ gr_row z % 256 ≤ k + a then (co a) P * (co (sb_dist k a)) Q else (co a) P * ((co (sb_dist k a)) Q + gr_Cache (gr_pos z + (k + a)))) = …
    split_ifs with h5
    --> h5 : a = 0 ∨ gr_row z % 256 ≤ k + a
    --> ⊢ (co a) P * (co (sb_dist k a)) Q = (co a) P * ((co (sb_dist k a)) Q + 0)
    · rw [add_zero]
    --> h5 : ¬(a = 0 ∨ gr_row z % 256 ≤ k + a)  ⊢ … = (co a) P * ((co (sb_dist k a)) Q + (co (k + a)) Q)
    · rw [hw.cache h4 (not_le.1 (h5 ∘ .inr))]
  --> H : ¬miss = 0
  · simp only [term, u, u', n, ite_not, if_neg H, hv.2 _ h1, hw.2 _ h2]
    --> ⊢ (co a) P * ((co (sb_dist k a)) Q + if a = 0 ∨ gr_row z % 256 ≤ k + a then 0 else gr_Word (gr_row z / 268435456 + (k + a))) = …
    rw [ite_congr rfl (fun _ => rfl) fun h5 => hw.2 _ (not_le.1 (h5 ∘ Or.inr))]

end

end QSK.Word
end

section -- Ref.Words
/-! The words of `x`, `U x` and `b x`, where `op - W = U + Uᵀ` and `B = b + bᵀ`. -/

namespace QSK.Word

noncomputable section

open Polynomial Finset Numerics Kern Boson

variable {t f i j k a n y m s p b u : ℕ} {o : Occ} {c : ℕ → ℝ} {r ε : ℝ}

def tri (k l : ℕ) : ℝ := if k ≤ l then gr_Link k l else 0

def kids (f : ℕ) (o : Occ) (c : ℕ → ℝ) : ℝ[X] := ∑ l : Fin sb_K, c l • row f (idx (o + step (l + 1)))

def entry (f : ℕ) (o : Occ) : ℕ → ℝ[X]
  | 0 => row f (idx o)
  | 1 => ∑ k, (o k : ℝ) • kids f (o - step (k + 1)) (tri k) - A * kids f o sb_v - (1 / 2 : ℝ) • pauli f o
  | _ => kids f o sb_v

def Good (i v : ℕ) (P : ℝ[X]) : Prop :=
  Exact v P ∧ (v / 256 % 256 < 255 → Close v (2 ^ 124 / 2 ^ (v / 256 % 256 + gr_weight i % 64) / sb_ulp) P)

theorem hop_sum (n : ℕ) : gr_Hop n b i a = ∑ k ∈ range n, sb_occ i k * gr_Line (sb_K - k) (b + sb_par i k) k a := by
  induction n with rw [gr_Hop]
  --> ⊢ (if 0 = 0 then 0 else if sb_occ i (0 - 1) = 0 then gr_Hop (0 - 1) b i a else gr_Hop (0 - 1) b i a + ↑(sb_occ i (0 - 1)) * gr_Line (gr_K - (0 - 1)) (b + sb_par i (0 - 1)) (0 - 1) a) = ∑ k ∈ range 0, …
  | zero => rfl
  | succ n ih =>
    --> ih : gr_Hop n b i a = ∑ k ∈ range n, ↑(sb_occ i k) * gr_Line (sb_K - k) (b + sb_par i k) k a
    --> ⊢ (if n + 1 = 0 then 0 else if sb_occ i (n + 1 - 1) = 0 then gr_Hop (n + 1 - 1) b i a else gr_Hop (n + 1 - 1) b i a + ↑(sb_occ i (n + 1 - 1)) * gr_Line (gr_K - (n + 1 - 1)) (b + sb_par i (n + 1 - 1)) (n + 1 - 1) a) = ∑ k ∈ range (n + 1), …
    rw [if_neg n.succ_ne_zero, Nat.add_sub_cancel, sum_range_succ, ← ih]
    --> ⊢ (if sb_occ i n = 0 then gr_Hop n b i a else gr_Hop n b i a + ↑(sb_occ i n) * gr_Line (gr_K - n) (b + sb_par i n) n a) = gr_Hop n b i a + ↑(sb_occ i n) * gr_Line (sb_K - n) (b + sb_par i n) n a
    exact ite_eq_right_iff.2 fun e => by rw [e, Nat.cast_zero, zero_mul, add_zero]

theorem x_eq (f i a : ℕ) : sb_x f i a = if a + 1 < sb_len f i then (sb_fix (sb_at f i + a) - 0x4000000000000000) * sb_ulp else 0 := rfl

variable (h : Ref.Facts)

include h

theorem guesses : sb_K ≤ 28 ∧ (∀ k < sb_K + 1, ∀ l < sb_K, |gr_link k l - gr_Link k l * 0x2000000000000000| ≤ 1) ∧
    ∀ i < sb_N, gr_weight i ≤ 0xffffffffffffffff ∧ |gr_weight i - sb_inv i * 4 ^ (gr_weight i % 64 + 32)| ≤ 1024 := h.2.2.2.2.1

theorem Near.line (hy : Near y r ε) (hk : k ≤ sb_K) (hn : n ≤ sb_K) :
    Near (gr_line n y m s k a) (r + m * gr_Line n s k a / 8) (ε + 112) := by
  refine mono (ε := ε + 4 * n) ?_ rfl (by linear_combination 4 * (Nat.cast_le_ofNat (α := ℝ)).2 (hn.trans (guesses h).1))
  --> ⊢ Near (gr_line n y m s k a) (r + ↑m * gr_Line n s k a / 8) (ε + 4 * ↑n)
  induction n with (rw [gr_line, gr_Line]; refine ite (fun H => hy.mono (by rw [if_pos H]; ring1) (le_add_of_nonneg_right (by positivity))) fun H => ?_)
  --> hn : 0 ≤ sb_K;  H : ¬(0 = 0 ∨ nm_kids s (gr_K - (0 - 1)) % 256 ≤ a + 1)
  --> ⊢ Near (gr_add (gr_line (0 - 1) y m s k a) (gr_link k (gr_K - 0)) m (sb_fix (nm_kids s (gr_K - (0 - 1)) / 4294967296 + a)) 4611686018427387904) (r + (↑m * if 0 = 0 ∨ nm_kids s (gr_K - (0 - 1)) % 256 ≤ a + 1 then 0 else gr_Line (0 - 1) s k a + gr_Link k (gr_K - 0) * (↑(sb_fix (nm_kids s (gr_K - (0 - 1)) / 4294967296 + a)) - 4611686018427387904)) / 8) (ε + 4 * ↑0)
  | zero => exact absurd (.inl rfl) H
  | succ n ih =>
    --> ih : n ≤ sb_K → Near (gr_line n y m s k a) (r + ↑m * gr_Line n s k a / 8) (ε + 4 * ↑n)
    --> hn : n + 1 ≤ sb_K;  H : ¬(n + 1 = 0 ∨ nm_kids s (gr_K - (n + 1 - 1)) % 256 ≤ a + 1)
    --> ⊢ Near (gr_add (gr_line (n + 1 - 1) y m s k a) (gr_link k (gr_K - (n + 1))) m (sb_fix (nm_kids s (gr_K - (n + 1 - 1)) / 4294967296 + a)) 4611686018427387904) (r + (↑m * if n + 1 = 0 ∨ nm_kids s (gr_K - (n + 1 - 1)) % 256 ≤ a + 1 then 0 else gr_Line (n + 1 - 1) s k a + gr_Link k (gr_K - (n + 1)) * (↑(sb_fix (nm_kids s (gr_K - (n + 1 - 1)) / 4294967296 + a)) - 4611686018427387904)) / 8) (ε + 4 * ↑(n + 1))
    rw [if_neg H, Nat.add_sub_cancel, Nat.cast_succ]
    --> ⊢ Near (gr_add (gr_line n y m s k a) (gr_link k (gr_K - (n + 1))) m (sb_fix (nm_kids s (gr_K - n) / 4294967296 + a)) 4611686018427387904) (r + ↑m * (gr_Line n s k a + gr_Link k (gr_K - (n + 1)) * (↑(sb_fix (nm_kids s (gr_K - n) / 4294967296 + a)) - 4611686018427387904)) / 8) (ε + 4 * (↑n + 1))
    exact ((ih (Nat.le_of_lt hn)).add' (C := gr_Link k (gr_K - (n + 1)) / 8) (abs_le_of_eq ((guesses h).2.1 k (Nat.lt_succ_of_le hk)
      (gr_K - (n + 1)) (Nat.sub_lt_self n.succ_pos hn)) (by ring1) le_rfl)).mono (by ring1) (le_of_eq (by ring1))

theorem near_hop (hn : n ≤ sb_K) :
    Near (gr_hop n p b i a) (2 ^ 62 + p * gr_Hop n b i a / 8) (112 * (∑ l ∈ range n, min (sb_occ i l) 1 : ℕ)) := by
  induction n with rw [gr_hop, gr_Hop]
  --> hn : 0 ≤ sb_K  ⊢ (long)
  | zero => exact .of_eq (by norm_num) (by positivity)
  | succ n ih =>
    --> ih : n ≤ sb_K → Near (gr_hop n p b i a) (2 ^ 62 + ↑p * gr_Hop n b i a / 8) (112 * ↑(∑ l ∈ range n, min (sb_occ i l) 1))
    --> hn : n + 1 ≤ sb_K  ⊢ (long)
    simp only [n.succ_ne_zero, if_false, false_or, Nat.add_sub_cancel, sum_range_succ]
    --> ⊢ Near (if sb_occ i n = 0 then gr_hop n p b i a else gr_line (gr_K - n) (gr_hop n p b i a) (sb_occ i n * p) (b + sb_par i n) n a) (2 ^ 62 + (↑p * if sb_occ i n = 0 then gr_Hop n b i a else gr_Hop n b i a + ↑(sb_occ i n) * gr_Line (gr_K - n) (b + sb_par i n) n a) / 8) (112 * ↑(∑ l ∈ range n, min (sb_occ i l) 1 + min (sb_occ i n) 1))
    replace hn := Nat.le_of_lt hn
    --> hn : n ≤ sb_K
    split_ifs with H
    --> H : sb_occ i n = 0  ⊢ Near (gr_hop n p b i a) (2 ^ 62 + ↑p * gr_Hop n b i a / 8) …
    · rw [H]
      --> ⊢ Near (gr_hop n p b i a) (2 ^ 62 + ↑p * gr_Hop n b i a / 8) (112 * ↑(∑ l ∈ range n, min (sb_occ i l) 1 + min 0 1))
      exact ih hn
    --> H : ¬sb_occ i n = 0
    --> ⊢ Near (gr_line (gr_K - n) (gr_hop n p b i a) (sb_occ i n * p) (b + sb_par i n) n a) (2 ^ 62 + ↑p * (gr_Hop n b i a + …) / 8) …
    · rw [min_eq_right (Nat.one_le_iff_ne_zero.2 H), Nat.cast_succ]
      --> ⊢ Near … … (112 * (↑(∑ l ∈ range n, min (sb_occ i l) 1) + 1))
      exact ((ih hn).line h hn (Nat.sub_le gr_K n)).mono (by rw [Nat.cast_mul]; ring1) (mul_add_one ..).ge

variable (hf : f < sb_F)

include hf

theorem kids_eq (hi : idx o < sb_rows f) (hk : k ≤ sb_K) : nm_kids (sb_base f + idx o) k % 256 = sb_len f (idx (o + step k)) ∧
    (idx (o + step k) < sb_rows f → nm_kids (sb_base f + idx o) k / 0x100000000 = sb_at f (idx (o + step k))) := by
  rw [kids_slot h hf hi, child_idx h o hk]
  --> ⊢ nm_row f (idx (o + step k)) % 256 = sb_len f (idx (o + step k)) ∧ (idx (o + step k) < sb_rows f → nm_row f (idx (o + step k)) / 4294967296 = sb_at f (idx (o + step k)))
  exact ⟨row_mod h hf _, fun H => (handle h hf H).2.1⟩

theorem deg_kids (o : Occ) (hc : ∀ l, c l ≠ 0 → j ≤ l + 1) : Deg (sb_len f (idx (o + step j)) - 1) (kids f o c) :=
  .sum fun l _ => .smul' fun H => (deg_row' _ _).mono (Nat.sub_le_sub_right (len_anti h hf o (hc l H) l.2) 1)

theorem deg_entry (o : Occ) (ht : t < 3) : Deg (sb_len f (idx o) - (1 - t % 2)) (entry f o t) := by
  have H := deg_kids (c := sb_v) h hf o fun _ _ => Nat.zero_le _
  --> H : Deg (sb_len f (idx (o + step 0)) - 1) (kids f o sb_v)
  rw [step_zero, add_zero] at H
  --> H : Deg (sb_len f (idx o) - 1) (kids f o sb_v)
  obtain rfl | rfl | rfl : t = 0 ∨ t = 2 ∨ t = 1 := by omega
  --> ⊢ Deg (sb_len f (idx o) - (1 - 0 % 2)) (entry f o 0)
  · exact deg_row' f _
  --> ⊢ Deg (sb_len f (idx o) - (1 - 2 % 2)) (entry f o 2)
  · exact H
  --> ⊢ Deg (sb_len f (idx o) - (1 - 1 % 2)) (entry f o 1)
  refine .sub (.sub (.sum fun k _ => .smul' fun hk => ?_) ?_) ((deg_poly _ _).smul _)
  --> k : Fin sb_K;  x✝ : k ∈ univ;  hk : ↑(o k) ≠ 0
  --> ⊢ Deg (sb_len f (idx o) - (1 - 1 % 2)) (kids f (o - step (↑k + 1)) (tri ↑k))
  · obtain ⟨o, rfl⟩ := exists_parent (Nat.cast_ne_zero.1 hk)
    --> H : Deg (sb_len f (idx (o + step (↑k + 1))) - 1) (kids f (o + step (↑k + 1)) sb_v)
    --> hk : ↑((o + step (↑k + 1)) k) ≠ 0
    --> ⊢ Deg (sb_len f (idx (o + step (↑k + 1))) - (1 - 1 % 2)) (kids f (o + step (↑k + 1) - step (↑k + 1)) (tri ↑k))
    rw [add_tsub_cancel_right]
    --> ⊢ Deg (sb_len f (idx (o + step (↑k + 1))) - (1 - 1 % 2)) (kids f o (tri ↑k))
    exact (deg_kids h hf o fun l hl => Nat.succ_le_succ (ite_ne_right_iff.1 hl).1).mono (Nat.sub_le ..)
  --> ⊢ Deg (sb_len f (idx o) - (1 - 1 % 2)) (A * kids f o sb_v)
  obtain e | e := eq_or_ne (sb_len f (idx o) - 1) 0
  --> e : sb_len f (idx o) - 1 = 0
  · rw [(H.mono e.le).eq_zero, mul_zero]
    --> ⊢ Deg (sb_len f (idx o) - (1 - 1 % 2)) 0
    exact .zero
  --> e : sb_len f (idx o) - 1 ≠ 0
  · exact H.A.mono (by omega)

theorem line_eq (hi : idx o < sb_rows f) (e : j + n = sb_K) (hc : ∀ l, c l = if j ≤ l then gr_Link k l else 0) :
    co a (kids f o c) = sb_ulp * gr_Line n (sb_base f + idx o) k a := by
  trans ∑ l ∈ Ico j sb_K, gr_Link k l * co a (row f (idx (o + step (l + 1))))
  --> ⊢ (co a) (kids f o c) = ∑ l ∈ Ico j sb_K, gr_Link k l * (co a) (row f (idx (o + step (l + 1))))
  · rw [← Ico_filter_le_of_left_le j.zero_le, ← range_eq_Ico, sum_filter, sum_range]
    --> ⊢ (co a) (kids f o c) = ∑ i, if j ≤ ↑i then gr_Link k ↑i * (co a) (row f (idx (o + step (↑i + 1)))) else 0
    simp only [kids, co_sum, co_smul, hc, ite_mul, zero_mul]
  --> ⊢ ∑ l ∈ Ico j sb_K, gr_Link k l * (co a) (row f (idx (o + step (l + 1)))) = …
  clear hc
  induction n generalizing j with rw [gr_Line]
  --> e : j + 0 = sb_K
  --> ⊢ … = sb_ulp * if 0 = 0 ∨ nm_kids (sb_base f + idx o) (gr_K - (0 - 1)) % 256 ≤ a + 1 then 0 else gr_Line (0 - 1) (sb_base f + idx o) k a + gr_Link k (gr_K - 0) * (↑(sb_fix (nm_kids (sb_base f + idx o) (gr_K - (0 - 1)) / 4294967296 + a)) - 4611686018427387904)
  | zero => rw [if_pos (.inl rfl), Ico_eq_empty_of_le (a := j) e.ge, sum_empty, mul_zero]
  | succ n ih =>
    --> ih : ∀ {j : ℕ}, j + n = sb_K → ∑ l ∈ Ico j sb_K, gr_Link k l * (co a) (row f (idx (o + step (l + 1)))) = sb_ulp * gr_Line n (sb_base f + idx o) k a
    --> e : j + (n + 1) = sb_K
    --> ⊢ … = sb_ulp * if n + 1 = 0 ∨ nm_kids (sb_base f + idx o) (gr_K - (n + 1 - 1)) % 256 ≤ a + 1 then 0 else gr_Line (n + 1 - 1) (sb_base f + idx o) k a + gr_Link k (gr_K - (n + 1)) * (↑(sb_fix (nm_kids (sb_base f + idx o) (gr_K - (n + 1 - 1)) / 4294967296 + a)) - 4611686018427387904)
    obtain ⟨h1, h2, h3⟩ : gr_K - n = j + 1 ∧ gr_K - (n + 1) = j ∧ j < sb_K := by unfold gr_K; /-> ⊢ sb_K - n = j + 1 ∧ sb_K - (n + 1) = j ∧ j < sb_K -/ omega
    obtain ⟨h4, h5⟩ := kids_eq (k := j + 1) h hf hi h3
    --> h4 : nm_kids (sb_base f + idx o) (j + 1) % 256 = sb_len f (idx (o + step (j + 1)))
    --> h5 : idx (o + step (j + 1)) < sb_rows f → nm_kids (sb_base f + idx o) (j + 1) / 4294967296 = sb_at f (idx (o + step (j + 1)))
    rw [Nat.add_sub_cancel, h1, h2, h4]
    --> ⊢ … = sb_ulp * if n + 1 = 0 ∨ sb_len f (idx (o + step (j + 1))) ≤ a + 1 then 0 else gr_Line n (sb_base f + idx o) k a + gr_Link k j * (↑(sb_fix (nm_kids (sb_base f + idx o) (j + 1) / 4294967296 + a)) - 4611686018427387904)
    simp only [n.succ_ne_zero, false_or]
    --> ⊢ … = sb_ulp * if … then 0 else …
    split_ifs with H
    --> H : sb_len f (idx (o + step (j + 1))) ≤ a + 1
    --> ⊢ ∑ l ∈ Ico j sb_K, gr_Link k l * (co a) (row f (idx (o + step (l + 1)))) = sb_ulp * 0
    · refine (sum_eq_zero fun l hl => mul_eq_zero_of_right _ (deg_row' _ _ _ (Nat.sub_le_of_le_add ?_))).trans (mul_zero _).symm
      --> l : ℕ;  hl : l ∈ Ico j sb_K  ⊢ sb_len f (idx (o + step (l + 1))) ≤ a + 1
      exact (len_anti h hf o (Nat.succ_le_succ (mem_Ico.1 hl).1) (mem_Ico.1 hl).2).trans H
    --> H : ¬sb_len f (idx (o + step (j + 1))) ≤ a + 1
    --> ⊢ … = sb_ulp * (gr_Line n (sb_base f + idx o) k a + …)
    · rw [not_le] at H
      --> H : a + 1 < sb_len f (idx (o + step (j + 1)))
      rw [sum_eq_sum_Ico_succ_bot h3, ih ((Nat.add_right_comm ..).trans e), co_row, x_eq, if_pos H, h5 (lt_rows H)]
      --> ⊢ gr_Link k j * ((↑(sb_fix (sb_at f (idx (o + step (j + 1))) + a)) - 4611686018427387904) * sb_ulp) + sb_ulp * gr_Line n (sb_base f + idx o) k a = sb_ulp * (gr_Line n (sb_base f + idx o) k a + gr_Link k j * (↑(sb_fix (sb_at f (idx (o + step (j + 1))) + a)) - 4611686018427387904))
      ring1

theorem word_eq (ht : t < 3) (ha : a < sb_len f i) : gr_Word (t * sb_total + (sb_at f i + a)) = co a (entry f (st i) t) := by
  have hi := lt_rows ha
  --> hi : i < sb_rows f
  have hN := hi.trans_le (rows_le h hf)
  --> hN : i < sb_N
  have e := idx_st h hN
  --> e : idx (st i) = i
  have h1 (a) := line_eq (a := a) (c := sb_v) (k := gr_K) h hf (e.trans_lt hi) gr_K.zero_add fun l => ((if_pos l.zero_le).trans (if_pos rfl)).symm
  --> h1 : ∀ (a : ℕ), (co a) (kids f (st i) sb_v) = sb_ulp * gr_Line gr_K (sb_base f + idx (st i)) gr_K a
  rw [e] at h1
  --> h1 : ∀ (a : ℕ), (co a) (kids f (st i) sb_v) = sb_ulp * gr_Line gr_K (sb_base f + i) gr_K a
  simp only [gr_Word, divmod (owner h hf ha).1, owner h hf ha, slot h hf hi, lens_eq hi, Nat.add_sub_cancel_left]
  --> ⊢ (if t = 0 then sb_x f i a else if t = 2 then sb_ulp * gr_Line gr_K (sb_base f + i) gr_K a else sb_ulp * (gr_Hop (sb_top i) (sb_base f) i a - gr_Line gr_K (sb_base f + i) gr_K a + 0.4945 * (gr_Line gr_K (sb_base f + i) gr_K (a + 1) + gr_Line gr_K (sb_base f + i) gr_K (sb_dist a 1))) - (-1) ^ (sb_odd f + sb_quanta i + a) * sb_x f i a / 2) = (co a) (entry f (st i) t)
  obtain rfl | rfl | rfl : t = 0 ∨ t = 2 ∨ t = 1 := by omega
  --> ⊢ (if 0 = 0 then sb_x f i a else if 0 = 2 then … else …) = (co a) (entry f (st i) 0)
  · rw [if_pos rfl, entry, e, co_row]
  --> ⊢ (if 2 = 0 then sb_x f i a else if 2 = 2 then … else …) = (co a) (entry f (st i) 2)
  · exact (h1 a).symm
  --> ⊢ (if 1 = 0 then sb_x f i a else if 1 = 2 then … else …) = (co a) (entry f (st i) 1)
  have h2 : co a (∑ k, (st i k : ℝ) • kids f (st i - step (k + 1)) (tri k)) = sb_ulp * gr_Hop (sb_top i) (sb_base f) i a := by
    rw [hop_sum, sum_subset (range_mono (st_up h hN).2.1.1) fun k hk H => mul_eq_zero_of_ne_zero_imp_eq_zero fun h0 =>
      absurd (mem_range.2 (st_par (l := ⟨k, mem_range.1 hk⟩) h hN (Nat.cast_ne_zero.1 h0)).1) H, sum_range, mul_sum, co_sum]
    --> ⊢ ∑ i_1, (co a) (↑((st i) i_1) • kids f (st i - step (↑i_1 + 1)) (tri ↑i_1)) = ∑ i_1, sb_ulp * (↑(sb_occ i ↑i_1) * gr_Line (sb_K - ↑i_1) (sb_base f + sb_par i ↑i_1) (↑i_1) a)
    refine sum_congr rfl fun k _ => ?_
    --> k : Fin sb_K;  x✝ : k ∈ univ
    --> ⊢ (co a) (↑((st i) k) • kids f (st i - step (↑k + 1)) (tri ↑k)) = sb_ulp * (↑(sb_occ i ↑k) * gr_Line (sb_K - ↑k) (sb_base f + sb_par i ↑k) (↑k) a)
    rw [co_smul, mul_left_comm]
    --> ⊢ ↑((st i) k) * (co a) (kids f (st i - step (↑k + 1)) (tri ↑k)) = ↑(sb_occ i ↑k) * (sb_ulp * …)
    refine mul_eq_mul_left_iff.2 (or_iff_not_imp_right.2 fun h0 => ?_)
    --> h0 : ¬↑((st i) k) = 0  ⊢ … = sb_ulp * …
    obtain ⟨-, h3, -, h4⟩ := st_par h hN (Nat.cast_ne_zero.1 h0)
    --> h3 : sb_par i ↑k < sb_N;  h4 : st i = st (sb_par i ↑k) + step (↑k + 1)
    have := len_step (k := k + 1) h hf (st (sb_par i k)) k.2
    --> this : sb_len f (idx (st (sb_par i ↑k) + step (↑k + 1))) ≤ sb_len f (idx (st (sb_par i ↑k)))
    rw [← h4, e] at this
    --> this : sb_len f i ≤ sb_len f (idx (st (sb_par i ↑k)))
    rw [h4, add_tsub_cancel_right, line_eq (c := tri k) h hf (lt_rows (ha.trans_le this)) (Nat.add_sub_cancel' k.2.le) fun _ => rfl, idx_st h h3]
  rw [if_neg (by decide), if_neg (by decide), entry, co_sub, co_sub, h2, co_A, h1, h1, h1, co_smul, pauli, co_poly, e, if_pos ha, degree_st, co_row]
  --> ⊢ … = sb_ulp * gr_Hop (sb_top i) (sb_base f) i a - (sb_ulp * gr_Line gr_K (sb_base f + i) gr_K a - 0.4945 * (sb_ulp * gr_Line gr_K (sb_base f + i) gr_K (a + 1) + sb_ulp * gr_Line gr_K (sb_base f + i) gr_K (sb_dist a 1))) - 1 / 2 * ((-1) ^ (sb_odd f + sb_quanta i + a) * sb_x f i a)
  ring1

theorem near_low (hi : i < sb_rows f) (a : ℕ) : Near (if a < sb_len f i then gr_low (sb_at f i + a) else 0x4000000000000000)
    (2 ^ 62 + gr_pow (64 - gr_log 1 (sb_base f + i)) * gr_Line gr_K (sb_base f + i) gr_K a / 8) (0 + 112) := by
  refine .ite (fun ha => ?_) fun ha => .of_eq ?_ (by norm_num1)
  --> ha : a < sb_len f i  ⊢ Near (gr_low (sb_at f i + a)) … (0 + 112)
  · simp only [gr_low, owner h hf ha, lens_eq hi, Nat.add_sub_cancel_left]
    --> ⊢ Near (gr_line gr_K 4611686018427387904 … (sb_base f + i) gr_K a) (2 ^ 62 + ↑(gr_pow (64 - gr_log 1 (sb_base f + i))) * gr_Line gr_K (sb_base f + i) gr_K a / 8) (0 + 112)
    exact .line h (.of_eq (by norm_num1) le_rfl) le_rfl le_rfl
  --> ha : ¬a < sb_len f i  ⊢ ↑4611686018427387904 = 2 ^ 62 + …
  have e := idx_st h (hi.trans_le (rows_le h hf))
  --> e : idx (st i) = i
  have := (kids_eq h hf (e.trans_lt hi) (gr_K.sub_le (gr_K - 1))).1.trans_le (len_step h hf _ (Nat.sub_le ..))
  --> this : nm_kids (sb_base f + idx (st i)) (gr_K - (gr_K - 1)) % 256 ≤ sb_len f (idx (st i))
  rw [e] at this
  --> this : nm_kids (sb_base f + i) (gr_K - (gr_K - 1)) % 256 ≤ sb_len f i
  rw [gr_Line, if_pos (.inr (by omega))]
  --> ⊢ ↑4611686018427387904 = 2 ^ 62 + ↑(gr_pow (64 - gr_log 1 (sb_base f + i))) * 0 / 8
  norm_num

theorem near_word (ht : t < 3) (H : a < sb_len f i - (1 - t % 2)) : Near (gr_word (t * sb_total + (sb_at f i + a)))
    (2 ^ 62 + gr_pow (64 - gr_log (min t 1) (sb_base f + i)) * (gr_Word (t * sb_total + (sb_at f i + a)) / sb_ulp) / 8) (gr_eps t i) := by
  have ha := H.trans_le (Nat.sub_le ..)
  --> ha : a < sb_len f i
  have hi := lt_rows ha
  --> hi : i < sb_rows f
  have h0 := (ulp_pos h).ne'
  --> h0 : sb_ulp ≠ 0
  have h1 := near_low h hf hi
  --> h1 : ∀ (a : ℕ), Near (if a < sb_len f i then gr_low (sb_at f i + a) else 4611686018427387904) (2 ^ 62 + ↑(gr_pow (64 - gr_log 1 (sb_base f + i))) * gr_Line gr_K (sb_base f + i) gr_K a / 8) (0 + 112)
  simp only [gr_word, gr_Word, gr_eps, divmod (owner h hf ha).1, owner h hf ha, slot h hf hi, lens_eq hi, Nat.add_sub_cancel_left]
  refine .ite (fun _ => ?_) fun _ => .zero
  --> x✝ : (if t = 0 then gr_add 4611686018427387904 2305843009213693952 (gr_pow (64 - gr_log (min t 1) (sb_base f + i))) (sb_fix (sb_at f i + a)) 4611686018427387904 else if t = 2 then gr_low (sb_at f i + a) else gr_upper (gr_pow (64 - gr_log (min t 1) (sb_base f + i))) f i (sb_at f i) (sb_len f i) a) < 9223372036854775808
  --> ⊢ (long)
  obtain rfl | rfl | rfl : t = 0 ∨ t = 2 ∨ t = 1 := by clear * - ht; omega
  all_goals simp only [Nat.reduceEqDiff, if_true, if_false]
  --> ⊢ Near (gr_add 4611686018427387904 2305843009213693952 (gr_pow (64 - gr_log (min 0 1) (sb_base f + i))) (sb_fix (sb_at f i + a)) 4611686018427387904) (2 ^ 62 + ↑(gr_pow (64 - gr_log (min 0 1) (sb_base f + i))) * (sb_x f i a / sb_ulp) / 8) ↑4
  · rw [x_eq, if_pos (Nat.add_lt_of_lt_sub H), mul_div_cancel_right₀ _ h0]
    --> ⊢ Near … (2 ^ 62 + … * (↑(sb_fix (sb_at f i + a)) - 4611686018427387904) / 8) ↑4
    exact ((Near.of_eq rfl le_rfl).add' (C := 1 / 8) (by norm_num)).mono (by rw [Nat.cast_ofNat]; ring1) (by norm_num1)
  --> ht : 2 < 3;  H : a < sb_len f i - (1 - 2 % 2)
  --> x✝ : (if 2 = 0 then gr_add 4611686018427387904 2305843009213693952 (gr_pow (64 - gr_log (min 2 1) (sb_base f + i))) (sb_fix (sb_at f i + a)) 4611686018427387904 else if 2 = 2 then gr_low (sb_at f i + a) else gr_upper (gr_pow (64 - gr_log (min 2 1) (sb_base f + i))) f i (sb_at f i) (sb_len f i) a) < 9223372036854775808
  --> ⊢ Near (gr_low (sb_at f i + a)) (2 ^ 62 + ↑(gr_pow (64 - gr_log (min 2 1) (sb_base f + i))) * (sb_ulp * gr_Line gr_K (sb_base f + i) gr_K a / sb_ulp) / 8) ↑112
  · rw [mul_div_cancel_left₀ _ h0, ← if_pos ha (t := gr_low _)]
    --> ⊢ Near (if a < sb_len f i then gr_low (sb_at f i + a) else ?m.283) (2 ^ 62 + … * gr_Line gr_K (sb_base f + i) gr_K a / 8) ↑112
    exact (h1 a).mono rfl (by norm_num1)
  --> ht : 1 < 3;  H : a < sb_len f i - (1 - 1 % 2)
  --> x✝ : (if 1 = 0 then gr_add 4611686018427387904 2305843009213693952 (gr_pow (64 - gr_log (min 1 1) (sb_base f + i))) (sb_fix (sb_at f i + a)) 4611686018427387904 else if 1 = 2 then gr_low (sb_at f i + a) else gr_upper (gr_pow (64 - gr_log (min 1 1) (sb_base f + i))) f i (sb_at f i) (sb_len f i) a) < 9223372036854775808
  --> ⊢ (long)
  refine (((((near_hop h (st_up h (hi.trans_le (rows_le h hf))).2.1.1).signed (1 / 2) (h1 _) (by norm_num)).signed 0.24725 (h1 _) (by norm_num)).signed
    0.24725 (h1 _) (by norm_num)).signed (R := sb_x f i a / sb_ulp) (1 / 16) (.of_eq ?_ le_rfl) (by norm_num)).mono
    (by rw [min_self, sub_div, mul_div_cancel_left₀ _ h0]; ring1) ?_
  --> ⊢ ↑(if a + 1 < sb_len f i then sb_fix (sb_at f i + a) else 4611686018427387904) = 2 ^ 62 + sb_x f i a / sb_ulp
  · rw [x_eq, ite_div, mul_div_cancel_right₀ _ h0]
    --> ⊢ … = 2 ^ 62 + if a + 1 < sb_len f i then ↑(sb_fix (sb_at f i + a)) - 4611686018427387904 else 0 / sb_ulp
    split_ifs <;> ring1
  --> ⊢ 112 * ↑(∑ l ∈ range (sb_top i), min (sb_occ i l) 1) + 3 + 1 + 1 / 2 * ↑2 * (0 + 112) + 3 + 1 + 0.24725 * ↑2 * (0 + 112) + 3 + 1 + 0.24725 * ↑2 * (0 + 112) + 3 + 1 + 1 / 16 * ↑(gr_pow (64 - gr_log (min 1 1) (sb_base f + i))) * 0 ≤ ↑(112 * ∑ l ∈ range (sb_top i), min (sb_occ i l) 1 + 240)
  · rw [Nat.cast_add, Nat.cast_mul]
    --> ⊢ … ≤ ↑112 * ↑(∑ l ∈ range (sb_top i), min (sb_occ i l) 1) + ↑240
    linear_combination

theorem good (ht : t < 3) (hi : i < sb_rows f) : Good i (gr_row (t * sb_slots + sb_base f + i)) (entry f (st i) t) := by
  have hN := hi.trans_le (rows_le h hf)
  --> hN : i < sb_N
  have hd := deg_entry h hf (st i) ht
  --> hd : Deg (sb_len f (idx (st i)) - (1 - t % 2)) (entry f (st i) t)
  rw [idx_st h hN] at hd
  --> hd : Deg (sb_len f i - (1 - t % 2)) (entry f (st i) t)
  have he : gr_eps t i < 4096 := by
    have := sum_le_card_nsmul (range (sb_top i)) _ _ fun l _ => min_le_right (sb_occ i l) 1
    --> this : ∑ l ∈ range (sb_top i), min (sb_occ i l) 1 ≤ #(range (sb_top i)) • 1
    grw [card_range, smul_eq_mul, (st_up h hN).2.1.1.trans (guesses h).1] at this
    --> this : ∑ l ∈ range (sb_top i), min (sb_occ i l) 1 ≤ 28 * 1
    unfold gr_eps
    --> ⊢ (if t = 0 then 4 else if t = 2 then 112 else 112 * ∑ l ∈ range (sb_top i), min (sb_occ i l) 1 + 240) < 4096
    split_ifs <;> omega
  have e1 := divmod (((Nat.sub_le _ (1 - t % 2)).trans (len_le h hf i)).trans_lt (by decide : 240 < 256))
  --> e1 : ∀ (t_1 : ℕ), (t_1 * 256 + (sb_len f i - (1 - t % 2))) / 256 = t_1 ∧ (t_1 * 256 + (sb_len f i - (1 - t % 2))) % 256 = sb_len f i - (1 - t % 2)
  have e2 (x) := divmod (Nat.lt_succ_of_le (min_le_right x 255) : _ < 256)
  --> e2 : ∀ (x t : ℕ), (t * Nat.succ 255 + min x 255) / Nat.succ 255 = t ∧ (t * Nat.succ 255 + min x 255) % Nat.succ 255 = min x 255
  have e3 (x : ℕ) : x / 65536 = x / 256 / 256 ∧ x / 0x10000000 = x / 256 / 256 / 4096 := by simp only [Nat.div_div_eq_div_mul, and_self]
  rw [Nat.add_assoc]
  --> ⊢ Good i (gr_row (t * sb_slots + (sb_base f + i))) (entry f (st i) t)
  simp only [Good, Exact, Close, gr_row, divmod (slot h hf hi).1, slot h hf hi, lens_eq hi, Nat.add_sub_cancel_left, e1, e2, e3, divmod he,
    Nat.add_assoc (t * sb_total), hd, true_and, min_lt_iff, lt_irrefl, or_false]
  have hw (a) (ha : a < sb_len f i - (1 - t % 2)) := word_eq h hf ht (ha.trans_le (Nat.sub_le ..))
  --> hw : ∀ a < sb_len f i - (1 - t % 2), gr_Word (t * sb_total + (sb_at f i + a)) = (co a) (entry f (st i) t)
  --> ⊢ (long)
  refine ⟨hw, fun H a ha => ?_⟩
  --> H : gr_log (min t 1) (sb_base f + i) + 64 - gr_weight i % 64 + 255 * ∑ x ∈ range (sb_len f i - (1 - t % 2)), (1 - gr_word (t * sb_total + (sb_at f i + x))) < 255
  --> a : ℕ;  ha : a < sb_len f i - (1 - t % 2)
  --> ⊢ |↑(gr_word (t * sb_total + (sb_at f i + a))) - (2 ^ 62 + 2 ^ 124 / 2 ^ (min (gr_log (min t 1) (sb_base f + i) + 64 - gr_weight i % 64 + 255 * ∑ x ∈ range (sb_len f i - (1 - t % 2)), (1 - gr_word (t * sb_total + (sb_at f i + x)))) 255 + gr_weight i % 64) / sb_ulp * (co a) (entry f (st i) t))| ≤ ↑(gr_eps t i)
  have h0 := Nat.lt_one_iff.1 (Nat.lt_of_mul_lt_mul_left (c := 1) (Nat.lt_of_add_left_lt H))
  --> h0 : ∑ x ∈ range (sb_len f i - (1 - t % 2)), (1 - gr_word (t * sb_total + (sb_at f i + x))) = 0
  refine abs_le_of_eq (near_word h hf ht ha (Nat.one_le_iff_ne_zero.1 (Nat.le_of_sub_eq_zero (sum_eq_zero_iff.1 h0 a (mem_range.2 ha))))) ?_ le_rfl
  --> ⊢ … = ↑(gr_word (t * sb_total + (sb_at f i + a))) - (2 ^ 62 + ↑(gr_pow (64 - gr_log (min t 1) (sb_base f + i))) * (gr_Word (t * sb_total + (sb_at f i + a)) / sb_ulp) / 8)
  have h1 : gr_log (min t 1) (sb_base f + i) < 64 := Nat.mod_lt _ (by decide)
  rw [hw a ha, min_eq_left H.le, h0, Nat.mul_zero, Nat.add_zero]
  --> ⊢ … - (2 ^ 62 + 2 ^ 124 / 2 ^ (… + gr_weight i % 64) / sb_ulp * (co a) (entry f (st i) t)) = … - (2 ^ 62 + … * ((co a) (entry f (st i) t) / sb_ulp) / 8)
  clear * - h1
  generalize gr_log _ _ = e at h1 ⊢
  --> e : ℕ;  h1 : e < 64
  --> ⊢ … - (2 ^ 62 + 2 ^ 124 / 2 ^ (e + 64 - gr_weight i % 64 + gr_weight i % 64) / sb_ulp * (co a) (entry f (st i) t)) = … - (2 ^ 62 + ↑(gr_pow (64 - e)) * … / 8)
  rw [gr_pow, if_pos (by omega), Nat.sub_add_cancel (by omega), Nat.sub_sub, Nat.cast_pow, Nat.cast_ofNat, pow_sub₀ (n := e + 1) _ two_ne_zero h1]
  --> ⊢ … - (2 ^ 62 + 2 ^ 124 / 2 ^ (e + 64) / sb_ulp * (co a) (entry f (st i) t)) = … - (2 ^ 62 + 2 ^ 64 * (2 ^ (e + 1))⁻¹ * … / 8)
  ring1

end

end QSK.Word
end

section -- Ref.Dots
/-! Sums over the rows of products of entries. -/

namespace QSK.Word

noncomputable section

open Polynomial Finset Numerics Kern Boson

variable {t f g i k l n y b c d e v w x R : ℕ} {r ε : ℝ} {P Q : ℝ[X]} {F G : ℕ → ℝ[X]}

def err (v w k e : ℕ) : ℕ := if k < v % 256 + w % 256 then gr_error v w e else 0

/-- The `R` handles from `b` on point to the entries `F`. -/
def Holds (b R : ℕ) (F : ℕ → ℝ[X]) : Prop := ∀ i < R, i < sb_N ∧ Good i (gr_row (b + i)) (F i) ∧
  ∀ d l, i + l < R → (d < 3 → l < 32 ^ d) → gr_row (b + (i + l)) % 256 ≤ gr_peak d (b + i) % 256

def total (t f g : ℕ) : ℝ[X] := ∑ i ∈ range (min (sb_rows f) (sb_rows g)), sb_inv i • (entry g (st i) t * entry f (st i) 0)

abbrev Wanted (k t f g : ℕ) : Prop := if t = 0 then g ≤ f else (sb_odd f + sb_odd g + t / 2 + k) % 2 = 0

def approx (t f g : ℕ) : ℝ[X] :=
  poly (sb_len f 0 + sb_len g 0) fun k => if Wanted k t f g then gr_halves k t f g else co k (total t f g)

theorem div_pow_succ (hx : x ≤ 0xffffffffffffffff) (n : ℕ) : x / gr_pow (n + 1) = x / 2 ^ n := by
  rw [gr_pow]
  --> ⊢ (x / if 0 < n + 1 ∧ n + 1 < 65 then 2 ^ (n + 1 - 1) else 0) = x / 2 ^ n
  split_ifs with H
  --> H : 0 < n + 1 ∧ n + 1 < 65  ⊢ x / 2 ^ (n + 1 - 1) = x / 2 ^ n
  · rfl
  --> H : ¬(0 < n + 1 ∧ n + 1 < 65)  ⊢ x / 0 = x / 2 ^ n
  · rw [Nat.div_zero, Nat.div_eq_of_lt ((Nat.lt_succ_of_le hx).trans_le (Nat.pow_le_pow_right (i := 64) two_pos (by omega)))]

theorem le_most (H : l < n) : gr_row (b + l) % 256 ≤ gr_most n b % 256 := by
  have e (x v w : ℕ) := (divmod (max_lt (v.mod_lt (y := 256) (by decide)) (w.mod_lt (by decide))) x).2
  --> e : ∀ (x v w : ℕ), (x * 256 + max (v % 256) (w % 256)) % 256 = max (v % 256) (w % 256)
  induction H with (rw [gr_most, if_neg (Nat.succ_ne_zero _)]; refine le_of_le_of_eq ?_ (e ..).symm)
  --> ⊢ gr_row (b + l) % 256 ≤ max (gr_most (l.succ - 1) b % 256) (gr_row (b + (l.succ - 1)) % 256)
  | refl => exact le_max_right ..
  --> a✝ : l.succ.le m✝;  ih : gr_row (b + l) % 256 ≤ gr_most m✝ b % 256
  --> ⊢ gr_row (b + l) % 256 ≤ max (gr_most (m✝.succ - 1) b % 256) (gr_row (b + (m✝.succ - 1)) % 256)
  | step _ ih => exact le_max_of_le_left ih

theorem co_eq_zero (hP : Deg (v % 256) P) (hQ : Deg (w % 256) Q) (H : gr_count v w k = 0) : co k (Q * P) = 0 := by
  rw [co_mul hP hQ, Ico_eq_empty_of_le (Nat.le_of_sub_eq_zero H), sum_empty]

variable (h : Ref.Facts)

include h

theorem Near.conv (hy : Near y r ε) (hi : i < sb_N) (he : e < 256) (hv : Good i v P) (hw : Good i w Q) (H : gr_room v w e ≠ 0)
    (hvw : v % 256 ≤ w % 256) :
    Near (gr_dot y (gr_weight i / gr_pow (gr_room v w e)) v w k) (r + gr_scale e * sb_inv i * co k (Q * P)) (ε + gr_error v w e) := by
  obtain ⟨n, hn⟩ := Nat.exists_eq_add_one_of_ne_zero H
  --> n : ℕ;  hn : gr_room v w e = n + 1
  obtain ⟨h1, h2, h3⟩ : v / 256 % 256 < 255 ∧ w / 256 % 256 < 255 ∧ e = v / 256 % 256 + w / 256 % 256 + n + 1 := by
    unfold gr_room at hn
    --> hn : e - (v / 256 % 256 + w / 256 % 256) = n + 1
    omega
  obtain ⟨w1, w2⟩ := (guesses h).2.2 i hi
  --> w1 : gr_weight i ≤ 18446744073709551615
  --> w2 : |↑(gr_weight i) - sb_inv i * 4 ^ (gr_weight i % 64 + 32)| ≤ 1024
  have h0 : |(2 ^ n : ℝ)⁻¹| ≤ (2 ^ n)⁻¹ := (abs_of_nonneg (by positivity)).le
  have hS := Nat.add_lt_add ((v / 65536).mod_lt (y := 4096) (by decide)) ((w / 65536).mod_lt (y := 4096) (by decide))
  --> hS : v / 65536 % 4096 + w / 65536 % 4096 < 4096 + 4096
  refine (hy.dot (C := sb_inv i * 4 ^ (gr_weight i % 64) * (2 ^ n)⁻¹) (abs_le_of_eq (abs_add_le' (abs_div_sub (gr_weight i) (2 ^ n)) (abs_mul_le w2 h0))
    (by rw [hn, div_pow_succ w1, Nat.cast_pow, Nat.cast_ofNat]; ring1) le_rfl) (hv.2 h1) (hw.2 h2)).mono ?_ ?_
  --> ⊢ r + … = r + sb_inv i * 4 ^ (gr_weight i % 64) * (2 ^ n)⁻¹ * (2 ^ 124 / 2 ^ (v / 256 % 256 + gr_weight i % 64) / sb_ulp) * (2 ^ 124 / 2 ^ (w / 256 % 256 + gr_weight i % 64) / sb_ulp) / 2 ^ 65 * (co k) (Q * P)
  · rw [gr_scale, h3, show (4 : ℝ) = 2 * 2 by norm_num1, mul_pow]
    --> ⊢ r + 2 ^ 184 / 2 ^ (v / 256 % 256 + w / 256 % 256 + n + 1) / sb_ulp ^ 2 * sb_inv i * (co k) (Q * P) = r + sb_inv i * (2 ^ (gr_weight i % 64) * 2 ^ (gr_weight i % 64)) * (2 ^ n)⁻¹ * … * … / 2 ^ 65 * (co k) (Q * P)
    simp only [pow_add (2 : ℝ) _ (_ % _), pow_succ (2 : ℝ) (_ + n), pow_add (2 : ℝ) _ n]
    --> ⊢ r + 2 ^ 184 / (2 ^ (v / 256 % 256) * 2 ^ (w / 256 % 256) * 2 ^ n * 2) / sb_ulp ^ 2 * sb_inv i * (co k) (Q * P) = r + … * (2 ^ 124 / (2 ^ (v / 256 % 256) * 2 ^ (gr_weight i % 64)) / sb_ulp) * (2 ^ 124 / (2 ^ (w / 256 % 256) * 2 ^ (gr_weight i % 64)) / sb_ulp) / 2 ^ 65 * (co k) (Q * P)
    congr 2
    --> ⊢ 2 ^ 184 / (2 ^ (v / 256 % 256) * 2 ^ (w / 256 % 256) * 2 ^ n * 2) / sb_ulp ^ 2 * sb_inv i = sb_inv i * (2 ^ (gr_weight i % 64) * 2 ^ (gr_weight i % 64)) * (2 ^ n)⁻¹ * (2 ^ 124 / (2 ^ (v / 256 % 256) * 2 ^ (gr_weight i % 64)) / sb_ulp) * (2 ^ 124 / (2 ^ (w / 256 % 256) * 2 ^ (gr_weight i % 64)) / sb_ulp) / 2 ^ 65
    field_simp
  --> ⊢ ε + 3 + (1 + 1024 * (2 ^ n)⁻¹) + |sb_inv i * 4 ^ (gr_weight i % 64) * (2 ^ n)⁻¹| * (↑(v % 256) * (↑(v / 65536 % 4096 + w / 65536 % 4096) / 4 + 36)) ≤ ε + ↑(gr_error v w e)
  rw [gr_error, hn, min_eq_left hvw]
  --> ⊢ … ≤ ε + ↑(5 + (1024 + v % 256 * ((v / 65536 % 4096 + w / 65536 % 4096) / 4 + 37)) / gr_pow (n + 1))
  generalize v / 65536 % 4096 + _ = S at hS ⊢
  --> S : ℕ;  hS : S < 4096 + 4096
  --> ⊢ ε + 3 + (1 + 1024 * (2 ^ n)⁻¹) + … * (↑(v % 256) * (↑S / 4 + 36)) ≤ ε + ↑(5 + (1024 + v % 256 * (S / 4 + 37)) / gr_pow (n + 1))
  have h4 : 10001 * (S + 144) ≤ 40000 * (S / 4 + 37) ∧ S / 4 + 37 ≤ 4096 := by clear * - hS; omega
  have h5 : |sb_inv i * 4 ^ (gr_weight i % 64)| ≤ 1.0001 := abs_le_of_eq (abs_mul_le (abs_sub_le' ((Nat.abs_cast _).trans_le (Nat.cast_le.2 w1)) w2)
    (abs_of_nonneg (a := 1 / 2 ^ 64) (by positivity)).le) (by ring1) (by norm_num1)
  rw [div_pow_succ ((Nat.add_le_add_left (Nat.mul_le_mul (v.mod_lt (by decide)).le h4.2) _).trans (by decide))]
  --> ⊢ … ≤ ε + ↑(5 + (1024 + v % 256 * (S / 4 + 37)) / 2 ^ n)
  have h6 := neg_le_of_abs_le (abs_div_sub (1024 + v % 256 * (S / 4 + 37)) (2 ^ n))
  --> h6 : -1 ≤ ↑((1024 + v % 256 * (S / 4 + 37)) / 2 ^ n) - ↑(1024 + v % 256 * (S / 4 + 37)) / ↑(2 ^ n)
  have h7 := (Nat.cast_le (α := ℝ)).2 h4.1
  --> h7 : ↑(10001 * (S + 144)) ≤ ↑(40000 * (S / 4 + 37))
  grw [abs_mul_le h5 h0]
  --> ⊢ ε + 3 + (1 + 1024 * (2 ^ n)⁻¹) + 1.0001 * (2 ^ n)⁻¹ * (↑(v % 256) * (↑S / 4 + 36)) ≤ …
  simp only [Nat.cast_add, Nat.cast_mul, Nat.cast_ofNat, Nat.cast_pow] at h6 h7 ⊢
  --> h6 : -1 ≤ ↑((1024 + v % 256 * (S / 4 + 37)) / 2 ^ n) - (1024 + ↑(v % 256) * (↑(S / 4) + 37)) / 2 ^ n
  --> h7 : 10001 * (↑S + 144) ≤ 40000 * (↑(S / 4) + 37)
  --> ⊢ … ≤ ε + (5 + ↑((1024 + v % 256 * (S / 4 + 37)) / 2 ^ n))
  linear_combination h6 + ((v % 256 : ℕ) / 2 ^ n / 40000 : ℝ) * h7

theorem near_rows (he : e < 256) (hF : Holds b R F) (hG : Holds c R G) (hn : i + n ≤ R) :
    Near (gr_rows n i b c k e) (0x8000000000000000 + ∑ l ∈ range n, gr_scale e * sb_inv (i + l) * co k (G (i + l) * F (i + l)))
      (∑ l ∈ range n, err (gr_row (b + (i + l))) (gr_row (c + (i + l))) k e) := by
  induction n with rw [gr_rows]
  --> hn : i + 0 ≤ R  ⊢ (long)
  | zero => exact .of_eq (by rw [if_pos (.inl rfl), if_pos rfl, sum_range_zero, add_zero, Nat.cast_ofNat]) le_rfl
  | succ n ih =>
    --> ih : i + n ≤ R → Near (gr_rows n i b c k e) (9223372036854775808 + ∑ l ∈ range n, gr_scale e * sb_inv (i + l) * (co k) (G (i + l) * F (i + l))) (∑ l ∈ range n, ↑(err (gr_row (b + (i + l))) (gr_row (c + (i + l))) k e))
    --> hn : i + (n + 1) ≤ R  ⊢ (long)
    simp only [n.succ_ne_zero, if_false, false_or, Nat.add_sub_cancel, sum_range_succ, ← add_assoc (G := ℝ)]
    replace ih := ih (Nat.le_of_lt hn)
    --> ih : Near (gr_rows n i b c k e) (9223372036854775808 + ∑ l ∈ range n, gr_scale e * sb_inv (i + l) * (co k) (G (i + l) * F (i + l))) (∑ l ∈ range n, ↑(err (gr_row (b + (i + l))) (gr_row (c + (i + l))) k e))
    --> ⊢ (long)
    obtain ⟨hi, hv, -⟩ := hF (i + n) hn
    --> hi : i + n < sb_N;  hv : Good (i + n) (gr_row (b + (i + n))) (F (i + n))  ⊢ (long)
    obtain ⟨-, hw, -⟩ := hG (i + n) hn
    --> hw : Good (i + n) (gr_row (c + (i + n))) (G (i + n))  ⊢ (long)
    generalize gr_row (b + (i + n)) = v at hv ⊢
    --> v : ℕ;  hv : Good (i + n) v (F (i + n))  ⊢ (long)
    generalize gr_row (c + (i + n)) = w at hw ⊢
    --> w : ℕ;  hw : Good (i + n) w (G (i + n))  ⊢ (long)
    refine .ite (fun H => ih.mono ?_ (le_add_of_nonneg_right (Nat.cast_nonneg _))) fun H => .ite (fun _ => .zero) fun h0 => ?_
    --> H : v % 256 + w % 256 ≤ k + 1 ∨ v % 256 * (w % 256) = 0
    --> ⊢ 9223372036854775808 + … + gr_scale e * sb_inv (i + n) * (co k) (G (i + n) * F (i + n)) = 9223372036854775808 + ∑ l ∈ range n, gr_scale e * sb_inv (i + l) * (co k) (G (i + l) * F (i + l))
    · rw [co_eq_zero hv.1.1 hw.1.1 (by rw [Nat.mul_eq_zero] at H; unfold gr_count; omega), mul_zero, add_zero]
    --> H : ¬(v % 256 + w % 256 ≤ k + 1 ∨ v % 256 * (w % 256) = 0);  h0 : ¬gr_room v w e = 0
    --> ⊢ Near (if v % 256 ≤ w % 256 then gr_dot (gr_rows n i b c k e) (gr_weight (i + n) / gr_pow (gr_room v w e)) v w k else gr_dot (gr_rows n i b c k e) (gr_weight (i + n) / gr_pow (gr_room v w e)) w v k) (9223372036854775808 + … + gr_scale e * sb_inv (i + n) * (co k) (G (i + n) * F (i + n))) (∑ l ∈ range n, … + ↑(err v w k e))
    rw [err, if_pos (c := k < _) (by omega)]
    --> ⊢ Near … … (… + ↑(gr_error v w e))
    refine .ite (ih.conv h hi he hv hw h0) fun h1 => ?_
    --> h1 : ¬v % 256 ≤ w % 256  ⊢ Near (gr_dot (gr_rows n i b c k e) … w v k) … …
    have e1 : gr_room v w e = gr_room w v e := congrArg (e - ·) (Nat.add_comm ..)
    rw [gr_error, e1, min_comm, Nat.add_comm (_ % 4096), mul_comm (G (i + n))]
    --> ⊢ Near (gr_dot (gr_rows n i b c k e) (gr_weight (i + n) / gr_pow (gr_room w v e)) w v k) (… + gr_scale e * sb_inv (i + n) * (co k) (F (i + n) * G (i + n))) (… + ↑(5 + (1024 + min (w % 256) (v % 256) * ((w / 65536 % 4096 + v / 65536 % 4096) / 4 + 37)) / gr_pow (gr_room w v e)))
    exact ih.conv h hi he hw hv (e1 ▸ h0) (le_of_not_ge h1)

theorem abs_block_sub (he : e < 256) (hF : Holds b R F) (hG : Holds c R G) (hn : i + n ≤ R) (h0 : n ≠ 0) (hd : d < 3 → n ≤ 32 ^ d) :
    |gr_block d n i b c k e - ∑ l ∈ range n, gr_scale e * sb_inv (i + l) * co k (G (i + l) * F (i + l))| ≤
      ∑ l ∈ range n, (err (gr_row (b + (i + l))) (gr_row (c + (i + l))) k e : ℝ) := by
  induction d using Nat.strong_induction_on generalizing n i with | _ d ih
  --> ih : ∀ m < d, ∀ {i n : ℕ}, i + n ≤ R → n ≠ 0 → (m < 3 → n ≤ 32 ^ m) → |gr_block m n i b c k e - ∑ l ∈ range n, gr_scale e * sb_inv (i + l) * (co k) (G (i + l) * F (i + l))| ≤ ∑ l ∈ range n, ↑(err (gr_row (b + (i + l))) (gr_row (c + (i + l))) k e)
  obtain ⟨-, hv, v1⟩ := hF i (by omega)
  --> hv : Good i (gr_row (b + i)) (F i)
  --> v1 : ∀ (d l : ℕ), i + l < R → (d < 3 → l < 32 ^ d) → gr_row (b + (i + l)) % 256 ≤ gr_peak d (b + i) % 256
  obtain ⟨-, hw, w1⟩ := hG i (by omega)
  --> hw : Good i (gr_row (c + i)) (G i)
  --> w1 : ∀ (d l : ℕ), i + l < R → (d < 3 → l < 32 ^ d) → gr_row (c + (i + l)) % 256 ≤ gr_peak d (c + i) % 256
  unfold gr_block
  extract_lets v w y m
  --> v w y m : ℕ
  --> ⊢ |(if y = 9223372036854775808 then 0 else if y ≠ 0 then ↑y - 9223372036854775808 else if d = 0 then gr_scale e * sb_inv i * if v % 256 ≤ w % 256 then gr_Dot (b + i) (c + i) k else gr_Dot (c + i) (b + i) k else ∑ l ∈ range ((n - 1) / m + 1), gr_block (d - 1) (min m (n - m * l)) (i + m * l) b c k e) - …| ≤ …
  have H : Near y _ _ := .ite (fun H => .of_eq ?_ (sum_nonneg fun _ _ => Nat.cast_nonneg _)) fun _ =>
    .ite (fun _ => .zero) fun _ => near_rows (k := k) h he hF hG hn
  swap
  --> H : gr_count v w k = 0  ⊢ ↑9223372036854775808 = 9223372036854775808 + …
  · refine left_eq_add.2 (sum_eq_zero fun l hl => mul_eq_zero_of_right _ ?_)
    --> l : ℕ;  hl : l ∈ range n  ⊢ (co k) (G (i + l) * F (i + l)) = 0
    rw [mem_range] at hl
    --> hl : l < n
    have h1 := (Nat.add_lt_add_left hl i).trans_le hn
    --> h1 : i + l < R
    exact co_eq_zero ((hF _ h1).2.1.1.1.mono (v1 d l h1 (hl.trans_le ∘ hd))) ((hG _ h1).2.1.1.1.mono (w1 d l h1 (hl.trans_le ∘ hd))) H
  --> H : Near y (9223372036854775808 + ∑ l ∈ range n, gr_scale e * sb_inv (i + l) * (co k) (G (i + l) * F (i + l))) (∑ i_1 ∈ range n, ↑(err (gr_row (b + (i + i_1))) (gr_row (c + (i + i_1))) k e))
  clear_value y
  obtain h1 | rfl := ne_or_eq y 0
  --> h1 : y ≠ 0
  · refine abs_le_of_eq (H h1) ?_ le_rfl
    --> ⊢ … = ↑y - (9223372036854775808 + ∑ l ∈ range n, gr_scale e * sb_inv (i + l) * (co k) (G (i + l) * F (i + l)))
    rw [if_pos h1, ite_eq_right_iff.2 fun e => by rw [e, Nat.cast_ofNat, sub_self], sub_sub]
  --> H : Near 0 (9223372036854775808 + ∑ l ∈ range n, gr_scale e * sb_inv (i + l) * (co k) (G (i + l) * F (i + l))) (∑ i_1 ∈ range n, ↑(err (gr_row (b + (i + i_1))) (gr_row (c + (i + i_1))) k e))
  --> ⊢ |(if 0 = 9223372036854775808 then 0 else if 0 ≠ 0 then ↑0 - 9223372036854775808 else …) - …| ≤ …
  rw [if_neg (by decide), if_neg (by decide)]
  --> ⊢ |(if d = 0 then … else …) - …| ≤ …
  obtain rfl | h1 := eq_or_ne d 0
  --> ih : ∀ m < 0, ∀ {i n : ℕ}, i + n ≤ R → n ≠ 0 → (m < 3 → n ≤ 32 ^ m) → |gr_block m n i b c k e - ∑ l ∈ range n, gr_scale e * sb_inv (i + l) * (co k) (G (i + l) * F (i + l))| ≤ ∑ l ∈ range n, ↑(err (gr_row (b + (i + l))) (gr_row (c + (i + l))) k e)
  --> hd : 0 < 3 → n ≤ 32 ^ 0
  --> ⊢ |(if 0 = 0 then … else ∑ l ∈ range ((n - 1) / m + 1), gr_block (0 - 1) (min m (n - m * l)) (i + m * l) b c k e) - …| ≤ …
  · obtain rfl : n = 1 := by omega
    --> ⊢ |(if 0 = 0 then … else ∑ l ∈ range ((1 - 1) / m + 1), gr_block (0 - 1) (min m (1 - m * l)) (i + m * l) b c k e) - ∑ l ∈ range 1, …| ≤ ∑ l ∈ range 1, …
    rw [if_pos rfl, hv.1.dot hw.1, hw.1.dot hv.1, mul_comm (F i), ite_self, sum_range_one, Nat.add_zero, sub_self, abs_zero]
    --> ⊢ 0 ≤ ∑ l ∈ range 1, ↑(err (gr_row (b + (i + l))) (gr_row (c + (i + l))) k e)
    exact sum_nonneg fun _ _ => Nat.cast_nonneg _
  --> h1 : d ≠ 0
  have hm : 0 < m := Nat.pow_pos (by decide)
  have h2 : n ≤ _ := Nat.le_of_pred_lt (Nat.lt_mul_div_succ (n - 1) hm)
  --> h2 : n ≤ m * ((n - 1) / m + 1)
  rw [if_neg h1, ← sum_blocks _ h2, ← sum_blocks _ h2, ← sum_sub_distrib]
  --> ⊢ |∑ x ∈ range ((n - 1) / m + 1), (gr_block (d - 1) (min m (n - m * x)) (i + m * x) b c k e - ∑ i_1 ∈ range (min m (n - m * x)), gr_scale e * sb_inv (i + (m * x + i_1)) * (co k) (G (i + (m * x + i_1)) * F (i + (m * x + i_1))))| ≤ ∑ j ∈ range ((n - 1) / m + 1), ∑ i_1 ∈ range (min m (n - m * j)), ↑(err (gr_row (b + (i + (m * j + i_1)))) (gr_row (c + (i + (m * j + i_1)))) k e)
  refine (abs_sum_le_sum_abs ..).trans (sum_le_sum fun j hj => ?_)
  --> j : ℕ;  hj : j ∈ range ((n - 1) / m + 1)
  --> ⊢ |gr_block (d - 1) (min m (n - m * j)) (i + m * j) b c k e - ∑ i_1 ∈ range (min m (n - m * j)), gr_scale e * sb_inv (i + (m * j + i_1)) * (co k) (G (i + (m * j + i_1)) * F (i + (m * j + i_1)))| ≤ …
  have := (Nat.mul_le_mul_left m (mem_range_succ_iff.1 hj)).trans (Nat.mul_div_le ..)
  --> this : m * j ≤ n - 1
  simp only [← Nat.add_assoc i]
  --> ⊢ |… - ∑ x ∈ range (min m (n - m * j)), gr_scale e * sb_inv (i + m * j + x) * (co k) (G (i + m * j + x) * F (i + m * j + x))| ≤ ∑ x ∈ range (min m (n - m * j)), ↑(err (gr_row (b + (i + m * j + x))) (gr_row (c + (i + m * j + x))) k e)
  clear h2 hd
  exact ih (d - 1) (Nat.sub_one_lt h1) (by omega) (by omega) fun _ => min_le_left ..

variable (hf : f < sb_F)

include hf

theorem holds (ht : t < 3) (hR : R ≤ sb_rows f) : Holds (t * sb_slots + sb_base f) R fun i => entry f (st i) t := fun i hi => by
  --> ⊢ i < sb_N ∧ Good i (gr_row (t * sb_slots + sb_base f + i)) ((fun i => entry f (st i) t) i) ∧ ∀ (d l : ℕ), i + l < R → (d < 3 → l < 32 ^ d) → gr_row (t * sb_slots + sb_base f + (i + l)) % 256 ≤ gr_peak d (t * sb_slots + sb_base f + i) % 256
  replace hi := hi.trans_le hR
  --> hi : i < sb_rows f
  refine ⟨hi.trans_le (rows_le h hf), good h hf ht hi, fun d l hl hd => ?_⟩
  --> d l : ℕ;  hl : i + l < R;  hd : d < 3 → l < 32 ^ d
  simp only [gr_peak, Nat.add_assoc, divmod (slot h hf hi).1, slot h hf hi, Nat.add_sub_cancel_left]
  --> ⊢ gr_row (t * sb_slots + (sb_base f + (i + l))) % 256 ≤ (if d < 3 ∧ i % 32 ^ d = 0 then gr_most (min (32 ^ d) (sb_rows f - i)) (t * sb_slots + (sb_base f + i)) else 65535) % 256
  split_ifs with H
  --> H : d < 3 ∧ i % 32 ^ d = 0
  --> ⊢ gr_row (t * sb_slots + (sb_base f + (i + l))) % 256 ≤ gr_most (min (32 ^ d) (sb_rows f - i)) (t * sb_slots + (sb_base f + i)) % 256
  · simpa only [Nat.add_assoc] using le_most (b := t * sb_slots + sb_base f + i) (lt_min (hd H.1) (lt_tsub_iff_left.2 (hl.trans_le hR)))
  --> H : ¬(d < 3 ∧ i % 32 ^ d = 0)  ⊢ gr_row (t * sb_slots + (sb_base f + (i + l))) % 256 ≤ 65535 % 256
  · exact Nat.le_of_lt_succ (Nat.mod_lt _ (by decide))

variable (hg : g < sb_F)

include hg

theorem half_eq (H : Wanted k t f g) : gr_half k t f g = co k (approx t f g) := by
  rw [approx, co_poly, if_pos H]
  --> ⊢ gr_half k t f g = if k < sb_len f 0 + sb_len g 0 then gr_halves k t f g else 0
  split_ifs with hk
  --> hk : k < sb_len f 0 + sb_len g 0  ⊢ gr_half k t f g = gr_halves k t f g
  · exact if_pos (hk.trans_le (Nat.add_le_add (len_le h hf 0) (len_le h hg 0)))
  --> hk : ¬k < sb_len f 0 + sb_len g 0  ⊢ gr_half k t f g = 0
  · exact ite_eq_right_iff.2 fun _ => if_neg (hk ·.1)

theorem abs_approx_sub (ht : t < 3) (H : 2 * t - 1 < sb_need f g) {y : ℝ} (hy : y ∈ Set.Icc 0 1) (σ : Bool) :
    |(approx t f g - total t f g).eval (pt y σ)| ≤ gr_slop t f g / 2 := by
  have hF := holds h hf three_pos (min_le_left _ (sb_rows g))
  --> hF : Holds (0 * sb_slots + sb_base f) (min (sb_rows f) (sb_rows g)) fun i => entry f (st i) 0
  have hG := holds h hg ht (min_le_right (sb_rows f) _)
  --> hG : Holds (t * sb_slots + sb_base g) (min (sb_rows f) (sb_rows g)) fun i => entry g (st i) t
  rw [Nat.zero_mul, Nat.zero_add] at hF
  --> hF : Holds (sb_base f) (min (sb_rows f) (sb_rows g)) fun i => entry f (st i) 0
  have hs : 0 < gr_scale (gr_tol f g t) := div_pos (by positivity) (pow_pos (ulp_pos h) 2)
  have hd {f t} (hf : f < sb_F) (ht : t < 3) (o) := (deg_entry h hf o ht).mono ((Nat.sub_le ..).trans (len_le_len_zero h hf _))
  --> hd : ∀ {f t : ℕ}, f < sb_F → t < 3 → ∀ (o : Occ), Deg (sb_len f 0) (entry f o t)
  have h1 (k) (hk : k ∈ range (sb_len f 0 + sb_len g 0)) : |Problem.sign σ ^ k * sb_wt k (co k (approx t f g - total t f g))| ≤ 1 * (2 *
      ((∑ i ∈ range (min (sb_rows f) (sb_rows g)), err (gr_row (sb_base f + i)) (gr_row (t * sb_slots + sb_base g + i)) k (gr_tol f g t) : ℕ) /
        gr_scale (gr_tol f g t))) := by
    rw [wt_eq]
    --> ⊢ |Problem.sign σ ^ k * (wt k * (co k) (approx t f g - total t f g))| ≤ …
    refine abs_mul_le (by cases σ <;> simp [Problem.sign]) (abs_mul_le (by unfold wt; split_ifs <;> norm_num) ?_)
    --> ⊢ |(co k) (approx t f g - total t f g)| ≤ … / gr_scale (gr_tol f g t)
    rw [co_sub, approx, co_poly, if_pos (mem_range.1 hk), le_div_iff₀ hs, ← abs_of_pos hs, ← abs_mul]
    --> ⊢ |((if Wanted k t f g then gr_halves k t f g else (co k) (total t f g)) - (co k) (total t f g)) * gr_scale (gr_tol f g t)| ≤ …
    split_ifs with h2
    swap
    --> h2 : ¬Wanted k t f g  ⊢ |((co k) (total t f g) - (co k) (total t f g)) * gr_scale (gr_tol f g t)| ≤ …
    · rw [sub_self, zero_mul, abs_zero]
      --> ⊢ 0 ≤ ↑(∑ i ∈ range (min (sb_rows f) (sb_rows g)), err (gr_row (sb_base f + i)) (gr_row (t * sb_slots + sb_base g + i)) k (gr_tol f g t))
      exact Nat.cast_nonneg _
    --> h2 : Wanted k t f g  ⊢ |(gr_halves k t f g - (co k) (total t f g)) * gr_scale (gr_tol f g t)| ≤ …
    obtain h0 | h0 := eq_or_ne (min (sb_rows f) (sb_rows g)) 0
    --> h0 : min (sb_rows f) (sb_rows g) = 0
    · simp [gr_halves, total, h0]
    --> h0 : min (sb_rows f) (sb_rows g) ≠ 0
    refine abs_le_of_eq (abs_block_sub (k := k) (e := gr_tol f g t) (d := 3) h (Nat.mod_lt _ (by decide)) hF hG (Nat.zero_add _).le h0 nofun) ?_ ?_
    --> ⊢ … = gr_block 3 (min (sb_rows f) (sb_rows g)) 0 (sb_base f) (t * sb_slots + sb_base g) k (gr_tol f g t) - ∑ l ∈ range (min (sb_rows f) (sb_rows g)), gr_scale (gr_tol f g t) * sb_inv (0 + l) * (co k) (entry g (st (0 + l)) t * entry f (st (0 + l)) 0)
    · rw [gr_halves, if_pos ⟨mem_range.1 hk, h0, H, h2⟩, sub_mul, div_mul_cancel₀ _ hs.ne', total, co_sum, sum_mul]
      --> ⊢ … - ∑ i ∈ range (min (sb_rows f) (sb_rows g)), (co k) (sb_inv i • (entry g (st i) t * entry f (st i) 0)) * gr_scale (gr_tol f g t) = gr_block 3 (min (sb_rows f) (sb_rows g)) 0 (sb_base f) (t * sb_slots + sb_base g) k (gr_tol f g t) - …
      simp only [Nat.zero_add, co_smul, mul_rotate (gr_scale _)]
    --> ⊢ ∑ l ∈ range (min (sb_rows f) (sb_rows g)), ↑(err (gr_row (sb_base f + (0 + l))) (gr_row (t * sb_slots + sb_base g + (0 + l))) k (gr_tol f g t)) ≤ …
    · simp only [Nat.zero_add, Nat.cast_sum, le_refl]
  rw [Deg.expand (p := approx t f g - total t f g) ((deg_poly _ _).sub (.sum fun i _ => (((hd hg ht _).mul (hd hf three_pos _)).mono (Nat.add_comm ..).le).smul _)),
    eval_poly]
  --> ⊢ |Cheb.series 0 (sb_len f 0 + sb_len g 0) (fun k => Problem.sign σ ^ k * sb_wt k ((co k) (approx t f g - total t f g))) y| ≤ gr_slop t f g / 2
  refine (Cheb.abs_series_le hy ..).trans ((sum_le_sum h1).trans ?_)
  --> ⊢ ∑ i ∈ range (sb_len f 0 + sb_len g 0), 1 * (2 * (↑(∑ i_1 ∈ range (min (sb_rows f) (sb_rows g)), err (gr_row (sb_base f + i_1)) (gr_row (t * sb_slots + sb_base g + i_1)) i (gr_tol f g t)) / gr_scale (gr_tol f g t))) ≤ gr_slop t f g / 2
  rw [← mul_sum, ← mul_sum, ← sum_div, ← Nat.cast_sum, sum_comm, gr_slop, gr_errors, if_pos H, one_mul, mul_div_right_comm]
  --> ⊢ 2 * (↑(∑ y ∈ range (min (sb_rows f) (sb_rows g)), ∑ x ∈ range (sb_len f 0 + sb_len g 0), err (gr_row (sb_base f + y)) (gr_row (t * sb_slots + sb_base g + y)) x (gr_tol f g t)) / gr_scale (gr_tol f g t)) ≤ 4 / 2 * (↑(∑ i ∈ range (min (sb_rows f) (sb_rows g)), (fun v w => (v % 256 + w % 256) * gr_error v w (gr_tol f g t)) (gr_row (sb_base f + i)) (gr_row (t * sb_slots + sb_base g + i))) / gr_scale (gr_tol f g t))
  gcongr with i
  --> ⊢ 2 ≤ 4 / 2
  · norm_num1
  --> i : ℕ;  a✝ : i ∈ range (min (sb_rows f) (sb_rows g))
  --> ⊢ ∑ x ∈ range (sb_len f 0 + sb_len g 0), err (gr_row (sb_base f + i)) … x (gr_tol f g t) ≤ (fun v w => (v % 256 + w % 256) * gr_error v w (gr_tol f g t)) (gr_row (sb_base f + i)) (gr_row (t * sb_slots + sb_base g + i))
  unfold err
  --> ⊢ (∑ x ∈ range (sb_len f 0 + sb_len g 0), if x < gr_row (sb_base f + i) % 256 + gr_row (t * sb_slots + sb_base g + i) % 256 then gr_error (gr_row (sb_base f + i)) … (gr_tol f g t) else 0) ≤ …
  rw [← sum_filter, sum_const]
  --> ⊢ #({a ∈ range (sb_len f 0 + sb_len g 0) | a < …}) • … ≤ …
  exact Nat.mul_le_mul_right _ ((card_le_card fun k hk => mem_range.2 (mem_filter.1 hk).2).trans_eq (card_range _))

end

end QSK.Word
end

section -- Ref.Fixed
/-! The factors, terms and totals with which `sb_norm` is computed. -/

namespace QSK.Word

noncomputable section

open Finset Numerics Kern Boson

variable {j f g i p k l a n m x y z c S : ℕ} {r s t R ε η : ℝ} {o : Occ}

def Factor (y : ℕ) (r ε : ℝ) : Prop := y ≠ 0 → |(y - 2 ^ 63 : ℝ)| ≤ 2 ^ 63 ∧ |y - 2 ^ 63 - 2 ^ 63 * r| ≤ ε

theorem Factor.mono (hy : Factor y r ε) (he : ε ≤ η) : Factor y r η := fun H => (hy H).imp_right he.trans'

theorem Factor.half : Factor 0x8000000000000000 0 0 := fun _ => by norm_num

theorem abs_div_pow (H : |r| ≤ ε) (n : ℕ) : |r / 2 ^ n| ≤ ε / 2 ^ n := by grw [abs_div, abs_pow, abs_two, H]

theorem abs_cast_sub (x c : ℕ) : |(x - c : ℝ)| = (x - c + (c - x) : ℕ) := by
  wlog h : c ≤ x generalizing x c
  --> this : ∀ (x c : ℕ), c ≤ x → |↑x - ↑c| = ↑(x - c + (c - x));  h : ¬c ≤ x
  · rw [abs_sub_comm, Nat.add_comm, this c x (le_of_not_ge h)]
  --> h : c ≤ x
  rw [← Nat.cast_sub h, Nat.abs_cast, Nat.sub_eq_zero_of_le h, Nat.add_zero]

theorem cast_shift (H : S + m * (x - c) - m * (c - x) ≠ 0) : (S + m * (x - c) - m * (c - x) : ℕ) = (S + m * (x - c) : ℝ) := by
  have := congrArg (Nat.cast (R := ℝ)) ((Nat.sub_add_eq_max x c).trans ((max_comm ..).trans (Nat.sub_add_eq_max c x).symm))
  --> this : ↑(x - c + c) = ↑(c - x + x)
  simp only [Nat.cast_sub (Nat.lt_of_sub_ne_zero H).le, Nat.cast_add, Nat.cast_mul] at this ⊢
  --> this : ↑(x - c) + ↑c = ↑(c - x) + ↑x  ⊢ ↑S + ↑m * ↑(x - c) - ↑m * ↑(c - x) = ↑S + ↑m * (↑x - ↑c)
  linear_combination m * this

theorem factor (hx : n = 0 → |m * (x - c) - 2 ^ 63 * r| ≤ ε) : Factor (nm_factor n x c m) r ε := fun H => by
  --> ⊢ |↑(nm_factor n x c m) - 2 ^ 63| ≤ 2 ^ 63 ∧ |↑(nm_factor n x c m) - 2 ^ 63 - 2 ^ 63 * r| ≤ ε
  obtain ⟨h1, h2⟩ := ite_ne_right_iff.1 H
  --> h1 : n = 0 ∧ x - c + (c - x) ≤ 9223372036854775807 / m
  --> h2 : 9223372036854775808 + m * (x - c) - m * (c - x) ≠ 0
  rw [nm_factor, if_pos h1, cast_shift h2, show (0x8000000000000000 : ℕ) = (2 ^ 63 : ℝ) by norm_num1, add_sub_cancel_left]
  --> ⊢ |↑m * (↑x - ↑c)| ≤ 2 ^ 63 ∧ |↑m * (↑x - ↑c) - 2 ^ 63 * r| ≤ ε
  refine ⟨?_, hx h1.1⟩
  --> ⊢ |↑m * (↑x - ↑c)| ≤ 2 ^ 63
  rw [abs_mul, abs_cast_sub, Nat.abs_cast, ← Nat.cast_mul]
  --> ⊢ ↑(m * (x - c + (c - x))) ≤ 2 ^ 63
  exact (Nat.cast_le.2 ((Nat.mul_le_mul_left m h1.2).trans (Nat.mul_div_le ..))).trans (by norm_num1)

theorem ne_zero_of_sub (H : 1 - y = 0) : y ≠ 0 := Nat.one_le_iff_ne_zero.1 (Nat.le_of_sub_eq_zero H)

theorem Factor.term (hy : Factor y s (100 + 128 * η)) (H : y ≠ 0) (hc : nm_miss c r ≤ 9) :
    |nm_term c y - (2 ^ 56 + 2 ^ 56 * r * s)| ≤ 2 + |r| * η := by
  obtain ⟨h1, h2⟩ := hy H
  --> h1 : |↑y - 2 ^ 63| ≤ 2 ^ 63;  h2 : |↑y - 2 ^ 63 - 2 ^ 63 * s| ≤ 100 + 128 * η
  obtain ⟨h3, h4⟩ := max_le_iff.1 hc
  --> h3 : 9.1 * |r| ≤ 9;  h4 : |↑c - 9223372036854775808 * (1 + r)| ≤ 9
  have h5 : |(c - 2 ^ 63 : ℝ)| ≤ 2 ^ 63 := abs_le_of_eq (abs_add_le' h4 (abs_mul_le (abs_of_nonneg (a := 2 ^ 63) (by positivity)).le
    (le_refl |r|))) (by ring1) (by linear_combination 2 ^ 63 / 9.1 * h3)
  unfold nm_term
  --> ⊢ |↑(have h := c / 4294967296 * (y / 4294967296) + c / 4294967296 * (y % 4294967296) / 4294967296 + c % 4294967296 * (y / 4294967296) / 4294967296; (h / 2 + 4611686018427387904 - (c / 4 + y / 4)) / 32) - (2 ^ 56 + 2 ^ 56 * r * s)| ≤ 2 + |r| * η
  extract_lets n
  --> n : ℕ
  --> ⊢ |↑((n / 2 + 4611686018427387904 - (c / 4 + y / 4)) / 32) - (2 ^ 56 + 2 ^ 56 * r * s)| ≤ 2 + |r| * η
  have h6 : |(n / 2 + 0x4000000000000000 - (c / 4 + y / 4) : ℕ) - (2 ^ 61 + (c - 2 ^ 63) * (y - 2 ^ 63) / 2 ^ 65 : ℝ)| ≤ 5 :=
    abs_tsub_sub (by linear_combination neg_le_of_abs_le (abs_mul_le h5 h1) / 2 ^ 65) <| abs_le_of_eq
      (abs_sub_le' (abs_add_le' (abs_div_sub n 2) (abs_div_pow (abs_high_sub (y := n) rfl) 1)) (abs_add_le' (abs_div_sub c 4) (abs_div_sub y 4)))
      (by simp only [Nat.cast_add, Nat.cast_ofNat]; ring1) (by norm_num1)
  generalize n / 2 + _ - _ = x at h6 ⊢
  --> x : ℕ;  h6 : |↑x - (2 ^ 61 + (↑c - 2 ^ 63) * (↑y - 2 ^ 63) / 2 ^ 65)| ≤ 5
  --> ⊢ |↑(x / 32) - (2 ^ 56 + 2 ^ 56 * r * s)| ≤ 2 + |r| * η
  exact abs_le_of_eq (abs_add_le' (abs_add_le' (abs_div_sub x 32) (abs_div_pow h6 5))
    (abs_add_le' (abs_div_pow (abs_mul_le h4 h1) 70) (abs_div_pow (abs_mul_le (le_refl |r|) h2) 7)))
    (by rw [Nat.cast_ofNat]; ring1) (by linear_combination 100 / 128 / 9.1 * h3)

theorem Factor.term' (hy : Factor y s ε) (he : ε ≤ 100) (H : y ≠ 0) (hc : nm_miss c r ≤ 9) (e : 2 ^ 56 * r * s = R) :
    |nm_term c y - (2 ^ 56 + R)| ≤ 2 := by
  simpa only [e, mul_zero, add_zero] using (hy.mono (by rwa [mul_zero, add_zero])).term (η := 0) H hc

theorem Factor.abs (hy : Factor y r 0) (H : y ≠ 0) : Factor (max y (0xffffffffffffffff - y)) |r| 1 := fun _ => by
  --> ⊢ |↑(max y (18446744073709551615 - y)) - 2 ^ 63| ≤ 2 ^ 63 ∧ |↑(max y (18446744073709551615 - y)) - 2 ^ 63 - 2 ^ 63 * |r|| ≤ 1
  obtain ⟨h1, h2⟩ := hy H
  --> h1 : |↑y - 2 ^ 63| ≤ 2 ^ 63;  h2 : |↑y - 2 ^ 63 - 2 ^ 63 * r| ≤ 0
  have h3 := abs_le.1 h1
  --> h3 : -2 ^ 63 ≤ ↑y - 2 ^ 63 ∧ ↑y - 2 ^ 63 ≤ 2 ^ 63
  replace h2 := abs_nonpos_iff.1 h2
  --> h2 : ↑y - 2 ^ 63 - 2 ^ 63 * r = 0
  have h4 : |(0xffffffffffffffff - y : ℕ) - (2 ^ 64 - y : ℝ)| ≤ 1 := abs_tsub_sub (by linear_combination h3.2) (by norm_num)
  rw [Nat.cast_max, ← max_sub_sub_right, abs_eq_max_neg (a := r), mul_max_of_nonneg _ _ (by positivity)]
  --> ⊢ |max (↑y - 2 ^ 63) (↑(18446744073709551615 - y) - 2 ^ 63)| ≤ 2 ^ 63 ∧ |max (↑y - 2 ^ 63) (↑(18446744073709551615 - y) - 2 ^ 63) - max (2 ^ 63 * r) (2 ^ 63 * -r)| ≤ 1
  exact ⟨abs_le.2 ⟨le_max_of_le_left h3.1, max_le h3.2 (by grw [Nat.sub_le]; norm_num1)⟩, (abs_max_sub_max_le_max ..).trans
    (max_le (by rw [h2, abs_zero]; exact zero_le_one) (abs_le_of_eq h4 (by linear_combination -h2) le_rfl))⟩

theorem Factor.dev (hx : Factor x r 0) (hy : Factor y s 0) (hz : Factor z t 0) : Factor (nm_dev x y z) (r - 0.4945 * (s + t)) 100 := by
  refine factor fun H => ?_
  --> H : 1 - x + (1 - y) + (1 - z) = 0
  --> ⊢ |↑2 * (↑(x / 2 + (y / 4 + z / 4) / 1000 * 11) - ↑(y / 4 + z / 4 + 50728546202701266)) - 2 ^ 63 * (r - 0.4945 * (s + t))| ≤ 100
  simp only [Nat.add_eq_zero_iff] at H
  --> H : (1 - x = 0 ∧ 1 - y = 0) ∧ 1 - z = 0
  refine abs_le_of_eq (abs_sub_le' (abs_add_le' (abs_mul_le (Nat.abs_ofNat 2).le (abs_sub_le' (abs_div_sub x 2) (abs_div_sub (11 * 2 ^ 63) 2000)))
    (abs_mul_le (Nat.abs_ofNat 22).le (abs_div_sub (y / 4 + z / 4) 1000)))
    (abs_mul_le (abs_of_nonneg (a := 1.978) (by norm_num1)).le (abs_add_le' (abs_div_sub y 4) (abs_div_sub z 4)))) ?_ (by norm_num1)
  --> ⊢ … = OfNat.ofNat 2 * (↑(x / 2) - ↑x / ↑2 - (↑(11 * 2 ^ 63 / 2000) - ↑(11 * 2 ^ 63) / ↑2000)) + OfNat.ofNat 22 * (↑((y / 4 + z / 4) / 1000) - ↑(y / 4 + z / 4) / ↑1000) - 1.978 * (↑(y / 4) - ↑y / ↑4 + (↑(z / 4) - ↑z / ↑4))
  simp only [Nat.cast_add, Nat.cast_mul, Nat.cast_ofNat, Nat.reducePow, Nat.reduceMul, Nat.reduceDiv]
  --> ⊢ 2 * (↑(x / 2) + ↑((y / 4 + z / 4) / 1000) * 11 - (↑(y / 4) + ↑(z / 4) + 50728546202701266)) - 2 ^ 63 * (r - 0.4945 * (s + t)) = OfNat.ofNat 2 * (↑(x / 2) - ↑x / 2 - (50728546202701266 - 101457092405402533888 / 2000)) + OfNat.ofNat 22 * (↑((y / 4 + z / 4) / 1000) - (↑(y / 4) + ↑(z / 4)) / 1000) - 1.978 * (↑(y / 4) - ↑y / 4 + (↑(z / 4) - ↑z / 4))
  linear_combination abs_nonpos_iff.1 (hx (ne_zero_of_sub H.1.1)).2 -
    0.4945 * (abs_nonpos_iff.1 (hy (ne_zero_of_sub H.1.2)).2 + abs_nonpos_iff.1 (hz (ne_zero_of_sub H.2)).2)

theorem abs_terms_sub {x : ℕ → ℕ} {R : ℕ → ℝ} (H : ∀ b < n, |x b - (2 ^ 56 + s * R b)| ≤ 2) :
    |(∑ b ∈ range n, x b : ℕ) - (n * 2 ^ 56 + s * ∑ b ∈ range n, R b : ℝ)| ≤ n * 2 := by
  simpa only [Nat.cast_sum, sum_sub_distrib, sum_add_distrib, sum_const, card_range, nsmul_eq_mul, mul_sum] using
    (abs_sum_le_sum_abs ..).trans (sum_le_sum fun b hb => H b (mem_range.1 hb))

theorem Near.plus (hS : Near S r ε) (hx : S ≠ 0 → |x - (n * 2 ^ 56 + R)| ≤ η) : Near (nm_add S m x n) (r + m * R) (ε + m * η) :=
  ite (fun _ => zero) fun h1 h2 => abs_le_of_eq (abs_add_le' (hS h1) (abs_mul_le (Nat.abs_cast m).le (hx h1)))
    (by rw [cast_shift h2, Nat.cast_mul, Nat.cast_ofNat]; ring1) le_rfl

theorem Near.single (hS : Near S r ε) (hy : y ≠ 0 → |nm_term c y - (2 ^ 56 + R)| ≤ η) : Near (nm_single S c y) (r + R) (ε + η) :=
  ite (fun _ => zero) fun H => by
    --> ⊢ Near (nm_add S 1 (nm_term c y) 1) (r + R) (ε + η)
    simpa only [Nat.cast_one, one_mul, hy H, implies_true, true_imp_iff] using hS.plus (m := 1) (n := 1) (x := nm_term c y) (R := R) (η := η)

/-- A step that is skipped when it has nothing to add. -/
theorem Near.skip {P : Prop} [Decidable P] (hS : Near S r ε) (he : 0 ≤ η) (h0 : P → R = 0) (hx : ¬P → Near x (r + R) (ε + η)) :
    Near (if P then S else x) (r + R) (ε + η) := ite (fun H => hS.mono (add_eq_left.2 (h0 H)) (le_add_of_nonneg_right he)) hx

theorem width_spec (hn : n ≤ sb_K) : nm_width c a n ≤ sb_K ∧ (∀ l < nm_width c a n, n ≤ l → a < nm_kids c (l + 1) % 256) ∧
    (nm_width c a n < sb_K → nm_kids c (nm_width c a n + 1) % 256 ≤ a) := by
  induction hn using Nat.decreasingInduction with rw [nm_width, gr_K]
  | self => rw [if_neg (lt_irrefl _)]; /-> ⊢ sb_K ≤ sb_K ∧ (∀ l < sb_K, sb_K ≤ l → a < nm_kids c (l + 1) % 256) ∧ (sb_K < sb_K → nm_kids c (sb_K + 1) % 256 ≤ a) -/ exact ⟨le_rfl, fun _ H => (absurd · H.not_ge), (absurd rfl ·.ne)⟩
  | of_succ n hn ih =>
    --> hn : n < sb_K
    --> ih : nm_width c a (n + 1) ≤ sb_K ∧ (∀ l < nm_width c a (n + 1), n + 1 ≤ l → a < nm_kids c (l + 1) % 256) ∧ (nm_width c a (n + 1) < sb_K → nm_kids c (nm_width c a (n + 1) + 1) % 256 ≤ a)
    --> ⊢ (long)
    rw [if_pos hn]
    --> ⊢ (if nm_kids c (n + 1) % 256 ≤ a then n else nm_width c a (n + 1)) ≤ sb_K ∧ (∀ l < if nm_kids c (n + 1) % 256 ≤ a then n else nm_width c a (n + 1), n ≤ l → a < nm_kids c (l + 1) % 256) ∧ ((if nm_kids c (n + 1) % 256 ≤ a then n else nm_width c a (n + 1)) < sb_K → nm_kids c ((if nm_kids c (n + 1) % 256 ≤ a then n else nm_width c a (n + 1)) + 1) % 256 ≤ a)
    split_ifs with H
    --> H : nm_kids c (n + 1) % 256 ≤ a
    --> ⊢ n ≤ sb_K ∧ (∀ l < n, n ≤ l → a < nm_kids c (l + 1) % 256) ∧ (n < sb_K → nm_kids c (n + 1) % 256 ≤ a)
    · exact ⟨hn.le, fun _ H => (absurd · H.not_ge), fun _ => H⟩
    --> H : ¬nm_kids c (n + 1) % 256 ≤ a
    --> ⊢ nm_width c a (n + 1) ≤ sb_K ∧ (∀ l < nm_width c a (n + 1), n ≤ l → a < nm_kids c (l + 1) % 256) ∧ (nm_width c a (n + 1) < sb_K → nm_kids c (nm_width c a (n + 1) + 1) % 256 ≤ a)
    · exact ⟨ih.1, fun l h1 h2 => h2.eq_or_lt.elim (· ▸ not_le.1 H) (ih.2.1 l h1), ih.2.2⟩

variable (h : Ref.Facts)

include h

theorem sum_v_le : ∑ l ∈ range sb_K, |sb_v l| ≤ 1.3 := h.2.2.2.2.2.1.1

theorem miss_le (hk : k < sb_K) (hl : l < sb_K) : nm_miss (nm_v k) (-sb_v k / 6) ≤ 9 ∧ nm_miss (nm_Om k l) (sb_Om k l / 6) ≤ 9 :=
  h.2.2.2.2.2.1.2.2.1 k hk l hl

variable (hf : f < sb_F)

include hf

theorem scales : (0 < nm_scale f ∧ nm_mult f ≠ 0) ∧ nm_last f sb_F ≤ sb_F ∧ (sb_rows (sb_src f) = 0 ∨ nm_gain (sb_src f) = nm_gain f) ∧
    ∀ l < sb_F, (sb_uses f l = 0 ∨ l < nm_last f sb_F) ∧ nm_miss (nm_M f l) (sb_M f l * nm_scale f / nm_scale l / nm_mult f / 6) ≤ 9 :=
  h.2.2.2.2.2.1.2.2.2 f hf

theorem lt_width (hi : idx o < sb_rows f) :
    l < nm_width (sb_base f + idx o) a 0 ↔ l < sb_K ∧ a < sb_len f (idx (o + step (l + 1))) := by
  obtain ⟨h1, h2, h3⟩ := width_spec (c := sb_base f + idx o) (a := a) sb_K.zero_le
  --> h1 : nm_width (sb_base f + idx o) a 0 ≤ sb_K
  --> h2 : ∀ l < nm_width (sb_base f + idx o) a 0, 0 ≤ l → a < nm_kids (sb_base f + idx o) (l + 1) % 256
  --> h3 : nm_width (sb_base f + idx o) a 0 < sb_K → nm_kids (sb_base f + idx o) (nm_width (sb_base f + idx o) a 0 + 1) % 256 ≤ a
  have e {l} (hl : l < sb_K) : nm_kids (sb_base f + idx o) (l + 1) % 256 = sb_len f (idx (o + step (l + 1))) := by
    rw [kids_slot h hf hi, row_mod h hf, child_idx h o hl]
  refine ⟨fun H => ⟨H.trans_le h1, (h2 l H l.zero_le).trans_eq (e (H.trans_le h1))⟩, fun ⟨hl, ha⟩ => lt_of_not_ge fun H => ha.not_ge ?_⟩
  --> x✝ : l < sb_K ∧ a < sb_len f (idx (o + step (l + 1)));  hl : l < sb_K
  --> ha : a < sb_len f (idx (o + step (l + 1)));  H : nm_width (sb_base f + idx o) a 0 ≤ l
  --> ⊢ sb_len f (idx (o + step (l + 1))) ≤ a
  exact (len_anti h hf o (Nat.succ_le_succ H) hl).trans ((e (H.trans_lt hl)).ge.trans (h3 (H.trans_lt hl)))

theorem sum_width {F : ℕ → ℝ} (hi : idx o < sb_rows f) (H : ∀ l, sb_len f (idx (o + step (l + 1))) ≤ a → F l = 0) :
    ∑ l ∈ range (nm_width (sb_base f + idx o) a 0), F l = ∑ l : Fin sb_K, F l := by
  refine (sum_subset (fun l => ?_) fun l => ?_).trans (sum_range F) <;> rw [mem_range, mem_range, lt_width h hf hi]
  --> l : ℕ  ⊢ l < sb_K ∧ a < sb_len f (idx (o + step (l + 1))) → l < sb_K
  exacts [(·.1), fun h1 h2 => H l (le_of_not_gt (h2 ⟨h1, ·⟩))]

theorem factor_x (ha : a < sb_len f i) : Factor (nm_x (sb_at f i + a)) (nm_scale f * sb_x f i a) 0 := by
  simp only [nm_x, sb_x, owner h hf ha, lens_eq (lt_rows ha), slot h hf (lt_rows ha), Nat.add_sub_cancel_left]
  --> ⊢ Factor (if a + 1 < sb_len f i then nm_factor 0 (sb_fix (sb_at f i + a)) 4611686018427387904 (nm_gain f) else 9223372036854775808) (nm_scale f * if a + 1 < sb_len f i then (↑(sb_fix (sb_at f i + a)) - 4611686018427387904) * sb_ulp else 0) 0
  split_ifs
  --> h✝ : a + 1 < sb_len f i
  --> ⊢ Factor (nm_factor 0 (sb_fix (sb_at f i + a)) 4611686018427387904 (nm_gain f)) (nm_scale f * (… * sb_ulp)) 0
  · refine factor fun _ => abs_nonpos_iff.2 ?_
    --> x✝ : 0 = 0  ⊢ ↑(nm_gain f) * (↑(sb_fix (sb_at f i + a)) - ↑4611686018427387904) - 2 ^ 63 * … = 0
    rw [nm_scale, mul_comm _ sb_ulp, ← mul_assoc _ sb_ulp, div_mul_cancel₀ _ (ulp_pos h).ne', Nat.cast_ofNat]
    --> ⊢ ↑(nm_gain f) * … - 2 ^ 63 * (↑(nm_gain f) / 9223372036854775808 * (↑(sb_fix (sb_at f i + a)) - 4611686018427387904)) = 0
    ring1
  --> h✝ : ¬a + 1 < sb_len f i  ⊢ Factor 9223372036854775808 (nm_scale f * 0) 0
  · rw [mul_zero]
    --> ⊢ Factor 9223372036854775808 0 0
    exact .half

theorem x_ne_zero (H : nm_bad (nm_row f i) = 0) (ha : a < sb_len f i) : nm_x (sb_at f i + a) ≠ 0 := by
  simp only [nm_bad, nm_bads, handle h hf (lt_rows ha), lens_eq (lt_rows ha), if_neg (Nat.ne_zero_of_lt ha)] at H
  --> H : ∑ x ∈ range (sb_len f i), (1 - nm_x (sb_at f i + x)) = 0
  exact ne_zero_of_sub (sum_eq_zero_iff.1 H a (mem_range.2 ha))

theorem abs_conv_sub (hj : j < 4) (ha : a < 480) (hi : i < sb_rows f) (H : nm_bad (nm_row f i) = 0) :
    |nm_conv j (nm_row f i) a - ((sb_len f i - 1 : ℕ) * 2 ^ 56 + 2 ^ 56 * nm_scale f / nm_range j * nm_Conv j f i a : ℝ)| ≤
      (sb_len f i - 1 : ℕ) * 2 := by
  simp only [nm_conv, handle h hf hi]
  refine abs_terms_sub fun b hb => ?_
  --> b : ℕ;  hb : b < sb_len f i - 1  ⊢ (long)
  replace hb := Nat.lt_of_lt_pred hb
  --> hb : b < sb_len f i  ⊢ (long)
  have hx := factor_x h hf hb
  --> hx : Factor (nm_x (sb_at f i + b)) (nm_scale f * sb_x f i b) 0  ⊢ (long)
  have h0 := x_ne_zero h hf H hb
  --> h0 : nm_x (sb_at f i + b) ≠ 0  ⊢ (long)
  have hc := (h.2.2.2.2.2.1.2.1 a ha b (hb.trans_le (len_le h hf i)) j hj).1
  --> hc : nm_miss (nm_one (4 * a + j) b) (nm_One j a b / nm_range j) ≤ 9  ⊢ (long)
  split_ifs
  --> h✝ : j < 2  ⊢ (long)
  · rw [Nat.zero_sub, Nat.max_zero]
    exact hx.term' (by norm_num1) h0 hc (by ring1)
  --> h✝ : ¬j < 2  ⊢ (long)
  · exact (hx.abs h0).term' (by norm_num1) (fun e => h0 (Nat.max_eq_zero_iff.1 e).1) hc (by rw [abs_mul, abs_of_pos (scales h hf).1.1]; /-> ⊢ 2 ^ 56 * (nm_One j a b / nm_range j) * (nm_scale f * |sb_x f i b|) = 2 ^ 56 * nm_scale f / nm_range j * (nm_One j a b * |sb_x f i b|) -/ ring1)

theorem factor_devs (ha : a < sb_len f i) : Factor (nm_devs (sb_at f i + a)) (nm_scale f * nm_Value 0 f i a) 100 := by
  have H (b) : Factor (if b < sb_len f i then nm_x (sb_at f i + b) else 0x8000000000000000) (nm_scale f * sb_x f i b) 0 := by
    split_ifs with hb
    --> hb : b < sb_len f i  ⊢ Factor (nm_x (sb_at f i + b)) (nm_scale f * sb_x f i b) 0
    · exact factor_x h hf hb
    --> hb : ¬b < sb_len f i  ⊢ Factor 9223372036854775808 (nm_scale f * sb_x f i b) 0
    · rw [x_eq_zero (Nat.le_succ_of_le (not_lt.1 hb)), mul_zero]
      --> ⊢ Factor 9223372036854775808 0 0
      exact .half
  simp only [nm_devs, owner h hf ha, lens_eq (lt_rows ha), Nat.add_sub_cancel_left, Value_zero, co_A, co_row]
  --> ⊢ Factor (if ∑ x ∈ range (nm_count (sb_at f i + a)), (1 - nm_x (nm_kids (sb_base f + i) (x + 1) / 4294967296 + a)) = 0 then nm_dev (nm_x (sb_at f i + a)) (if a + 1 < sb_len f i then nm_x (sb_at f i + (a + 1)) else 9223372036854775808) (if sb_dist a 1 < sb_len f i then nm_x (sb_at f i + sb_dist a 1) else 9223372036854775808) else 0) (nm_scale f * (sb_x f i a - 0.4945 * (sb_x f i (a + 1) + sb_x f i (sb_dist a 1)))) 100
  rw [mul_sub, mul_left_comm, mul_add]
  --> ⊢ Factor … (nm_scale f * sb_x f i a - 0.4945 * (nm_scale f * sb_x f i (a + 1) + nm_scale f * sb_x f i (sb_dist a 1))) 100
  split
  --> h✝ : ∑ x ∈ range (nm_count (sb_at f i + a)), (1 - nm_x (nm_kids (sb_base f + i) (x + 1) / 4294967296 + a)) = 0
  --> ⊢ Factor (nm_dev (nm_x (sb_at f i + a)) … …) … 100
  exacts [(factor_x h hf ha).dev (H _) (H _), (absurd rfl ·)]

/-- Convolutions have larger errors. -/
def loss (j : ℕ) : ℕ := if j = 0 then 0 else 80

theorem factor_value (hj : j < 4 ∧ j ≠ 2) (ha : a < 480) (H : (1 - j) * a < sb_len f i) :
    Factor (nm_value j (nm_row f i) a) (nm_scale f * nm_Value j f i a) (100 + 128 * (6 * loss j)) := by
  have hi := lt_rows H
  --> hi : i < sb_rows f
  simp only [nm_value, loss, handle h hf hi]
  --> ⊢ Factor (if j = 0 then nm_devs (sb_at f i + a) else if j = 1 ∧ nm_first ≤ sb_base f + i ∧ sb_base f + i - nm_first < nm_sources ∧ a < 56 then nm_cache (sb_base f + i - nm_first) a else nm_image j (nm_row f i) a) (nm_scale f * nm_Value j f i a) (100 + 128 * (6 * ↑(if j = 0 then 0 else 80)))
  cases j with
  --> hj : 0 < 4 ∧ 0 ≠ 2;  H : (1 - 0) * a < sb_len f i
  --> ⊢ Factor (if 0 = 0 then nm_devs (sb_at f i + a) else if 0 = 1 ∧ … then … else nm_image 0 (nm_row f i) a) (nm_scale f * nm_Value 0 f i a) (100 + 128 * (6 * ↑(if 0 = 0 then 0 else 80)))
  | zero => exact (factor_devs h hf ((Nat.one_mul a).ge.trans_lt H)).mono (by norm_num)
  | succ j =>
    --> hj : j + 1 < 4 ∧ j + 1 ≠ 2;  H : (1 - (j + 1)) * a < sb_len f i
    --> ⊢ Factor (if j + 1 = 0 then nm_devs (sb_at f i + a) else if j + 1 = 1 ∧ … then … else nm_image (j + 1) (nm_row f i) a) (nm_scale f * nm_Value (j + 1) f i a) (100 + 128 * (6 * ↑(if j + 1 = 0 then 0 else 80)))
    rw [if_neg j.succ_ne_zero, if_neg j.succ_ne_zero, Value_succ, ite_eq_right_iff.2 fun e => by
      --> e : j + 1 = 1 ∧ nm_first ≤ sb_base f + i ∧ sb_base f + i - nm_first < nm_sources ∧ a < 56
      --> ⊢ nm_cache (sb_base f + i - nm_first) a = nm_image (j + 1) (nm_row f i) a
      simp only [nm_cache, Nat.add_sub_cancel' e.2.1, kids_slot h hf hi, child_zero h (hi.le.trans (rows_le h hf)), row_mod h hf,
        if_neg (Nat.ne_zero_of_lt H), e.1]]
    --> ⊢ Factor (nm_image (j + 1) (nm_row f i) a) (nm_scale f * nm_Conv (j + 1) f i a) (100 + 128 * (6 * ↑80))
    refine factor fun h0 => abs_le_of_eq (abs_mul_le (Nat.abs_ofNat 128).le (abs_conv_sub h hf hj.1 ha hi h0)) ?_ ?_
    --> h0 : nm_bad (nm_row f i) = 0
    --> ⊢ ↑128 * (↑(nm_conv (j + 1) (nm_row f i) a) - ↑((nm_row f i % 256 - 1) * 72057594037927936)) - 2 ^ 63 * … = OfNat.ofNat 128 * (↑(nm_conv (j + 1) (nm_row f i) a) - (↑(sb_len f i - 1) * 2 ^ 56 + 2 ^ 56 * nm_scale f / nm_range (j + 1) * nm_Conv (j + 1) f i a))
    · rw [nm_range, if_neg j.succ_ne_zero, if_neg hj.2, row_mod h hf, Nat.cast_mul, Nat.cast_ofNat, Nat.cast_ofNat]
      --> ⊢ 128 * (↑(nm_conv (j + 1) (nm_row f i) a) - ↑(sb_len f i - 1) * 72057594037927936) - … = OfNat.ofNat 128 * (↑(nm_conv (j + 1) (nm_row f i) a) - (↑(sb_len f i - 1) * 2 ^ 56 + 2 ^ 56 * nm_scale f / 1 * nm_Conv (j + 1) f i a))
      ring1
    --> h0 : nm_bad (nm_row f i) = 0  ⊢ OfNat.ofNat 128 * (↑(sb_len f i - 1) * 2) ≤ 100 + 128 * (6 * ↑80)
    · grw [Nat.sub_le, len_le h hf]
      --> ⊢ OfNat.ofNat 128 * (↑240 * 2) ≤ 100 + 128 * (6 * ↑80)
      norm_num1

theorem abs_couple_sub (hj : j < 4 ∧ j ≠ 2) (ha : a < 480) (H : (1 - j) * a < sb_len f i) (hl : l < sb_K) (h0 : nm_value j (nm_row f i) a ≠ 0) :
    |nm_term (nm_v l) (nm_value j (nm_row f i) a) - (2 ^ 56 + -nm_unit f * (sb_v l * nm_Value j f i a))| ≤ 2 + |sb_v l| * loss j :=
  abs_le_of_eq ((factor_value h hf hj ha H).term h0 (miss_le h hl hl).1) (by rw [nm_unit]; /-> ⊢ ↑(nm_term (nm_v l) (nm_value j (nm_row f i) a)) - (2 ^ 56 + -(72057594037927936 * nm_scale f / 6) * (sb_v l * nm_Value j f i a)) = ↑(nm_term (nm_v l) (nm_value j (nm_row f i) a)) - (2 ^ 56 + 2 ^ 56 * (-sb_v l / 6) * (nm_scale f * nm_Value j f i a)) -/ ring1)
    (le_of_eq (by rw [abs_div, abs_neg, Nat.abs_ofNat]; /-> ⊢ 2 + |sb_v l| / 6 * (6 * ↑(loss j)) = 2 + |sb_v l| * ↑(loss j) -/ ring1))

end

end QSK.Word
end

section -- Ref.Raise
/-! The loops over the parents and children of a state add `nm_Act` to a total. -/

namespace QSK.Word

noncomputable section

open Finset Numerics Kern Boson

variable {j f i p k l a b n m L S : ℕ} {r ε : ℝ} {o : Occ}

def cost (j : ℕ) : ℕ := if j = 0 then 58 else 106

/-- `T` in `nm_raise`. -/
def earlier (l z j a S b p k : ℕ) : ℕ := if l ≤ z % 64 ∨ nm_kids (b + z / 64 / 64) k % 256 ≤ (1 - j) * a then S else
  nm_raise (z % 64) (z / 64 % 64) (nm_kids (b + z / 64 / 64) k) j a S b p k

/-- The two halves of `act` in `nm_piece`. -/
def raised (j v a S p k : ℕ) : ℕ :=
  if k = 0 ∨ v % 256 ≤ (1 - j) * a then S else nm_raise (k - 1) (nm_occ p k (k - 1)) v j a S (v % 0x100000000 / 256 - p) p k

def lowered (j w a S : ℕ) : ℕ :=
  if w % 256 ≤ (1 - j) * a then S else nm_lower (nm_width (w % 0x100000000 / 256) ((1 - j) * a) 0) j a S (w % 0x100000000 / 256)

theorem le_cost (j : ℕ) : 56 + 1.3 * (loss j : ℝ) ≤ 2 * cost j := by unfold loss cost; /-> ⊢ 56 + 1.3 * ↑(if j = 0 then 0 else 80) ≤ 2 * ↑(if j = 0 then 58 else 106) -/ split <;> norm_num1

theorem mode_succ : nm_mode p (n + 1) = if sb_occ p n = 0 then nm_mode p n else (sb_par p n * 64 + sb_occ p n) * 64 + n :=
  (nm_scan.eq_1 ..).trans (if_neg n.succ_ne_zero)

theorem sum_occ_le (hn : n ≤ sb_K) : ∑ l ∈ range n, sb_occ p l ≤ sb_quanta p := sum_le_sum_of_subset (range_mono hn)

theorem Edge_eq_zero (H : sb_len f i ≤ (1 - j) * a) : nm_Edge j f i l a = 0 := by
  rw [nm_Edge, nm_Value, if_pos H, if_neg fun e => H.not_gt (by rw [e.1, Nat.one_mul]; exact e.2), sum_range_zero, mul_zero, sub_zero]

theorem Value_eq_zero (H : sb_len f i = 0) : nm_Value j f i a = 0 := if_pos (H.trans_le (Nat.zero_le _))

theorem Act_eq_zero (H : ∀ i, sb_len f i = 0) : nm_Act j f p k a = 0 := sum_eq_zero fun l _ => by
  --> ⊢ (if nm_occ p k l = 0 then 0 else ↑(nm_occ p k l) * nm_Edge j f (if k = l + 1 then p else sb_child (sb_par p l) k) l a) - sb_v l * nm_Value j f (sb_child (sb_child p k) (l + 1)) a = 0
  rw [Edge_eq_zero ((H _).trans_le (Nat.zero_le _)), Value_eq_zero (H _), mul_zero, mul_zero, ite_self, sub_zero]

variable (h : Ref.Facts) (hf : f < sb_F) (hj : j < 4 ∧ j ≠ 2) (ha : a < 480)

include h hf hj ha

theorem Near.edge (hT : Near (earlier l (nm_mode p l) j a S b p k) r ε) (hl : l < sb_K) (H : (1 - j) * a < sb_len f (idx o)) :
    Near (nm_raise l m (nm_row f (idx o)) j a S b p k) (r + m * (nm_unit f * nm_Edge j f (idx o) l a)) (ε + m * cost j) := by
  have hi := lt_rows H
  --> hi : idx o < sb_rows f
  have e1 (w) : (if j = 0 then nm_devs (w / 0x100000000 + a) else nm_value j w a) = nm_value j w a :=
    ite_eq_right_iff.2 fun e => (if_pos e).symm
  have e2 (n) (F : ℕ → ℕ) : (if n = 0 then 0 else (range n).sum F) = (range n).sum F := by cases n <;> rfl
  have e3 (c y) := (nm_term.eq_1 c y).symm
  --> e3 : ∀ (c y : ℕ), ((c / 4294967296 * (y / 4294967296) + c / 4294967296 * (y % 4294967296) / 4294967296 + c % 4294967296 * (y / 4294967296) / 4294967296) / 2 + 4611686018427387904 - (c / 4 + y / 4)) / 32 = nm_term c y
  rw [nm_raise]
  simp only [e1, e2, e3]
  refine ite (fun _ => zero) fun h0 => hT.plus fun _ => ?_
  --> h0 : ¬nm_value j (nm_row f (idx o)) a = 0;  x✝ : earlier l (nm_mode p l) j a S b p k ≠ 0
  --> ⊢ |↑(nm_term (nm_v l) (nm_value j (nm_row f (idx o)) a) + ∑ x ∈ range (if j = 0 then nm_count (nm_row f (idx o) / 4294967296 + a) else 0), nm_term (nm_Om l x) (nm_x (nm_kids (nm_row f (idx o) % 4294967296 / 256) (x + 1) / 4294967296 + a))) - (↑(1 + if j = 0 then nm_count (nm_row f (idx o) / 4294967296 + a) else 0) * 2 ^ 56 + nm_unit f * nm_Edge j f (idx o) l a)| ≤ ↑(cost j)
  clear e1 e2 e3
  have h1 := abs_couple_sub h hf hj ha H hl h0
  --> h1 : |↑(nm_term (nm_v l) (nm_value j (nm_row f (idx o)) a)) - (2 ^ 56 + -nm_unit f * (sb_v l * nm_Value j f (idx o) a))| ≤ 2 + |sb_v l| * ↑(loss j)
  have h2 := (single_le_sum (fun l _ => abs_nonneg (sb_v l)) (mem_range.2 hl)).trans (sum_v_le h)
  --> h2 : |sb_v l| ≤ 1.3
  obtain e | rfl := ne_or_eq j 0
  --> e : j ≠ 0
  · simp only [Edge_eq h hf, cost, loss, if_neg e, sum_range_zero, add_zero, Nat.cast_one, Nat.cast_ofNat] at h1 ⊢
    --> h1 : … ≤ 2 + |sb_v l| * 80
    --> ⊢ |↑(nm_term (nm_v l) (nm_value j (nm_row f (idx o)) a)) - (1 * 2 ^ 56 + nm_unit f * (0 - sb_v l * nm_Value j f (idx o) a))| ≤ 106
    exact abs_le_of_eq h1 (by ring1) (by linear_combination 80 * h2)
  --> hj : 0 < 4 ∧ 0 ≠ 2;  hT : Near (earlier l (nm_mode p l) 0 a S b p k) r ε
  --> H : (1 - 0) * a < sb_len f (idx o);  h0 : ¬nm_value 0 (nm_row f (idx o)) a = 0
  --> x✝ : earlier l (nm_mode p l) 0 a S b p k ≠ 0
  --> h1 : |↑(nm_term (nm_v l) (nm_value 0 (nm_row f (idx o)) a)) - (2 ^ 56 + -nm_unit f * (sb_v l * nm_Value 0 f (idx o) a))| ≤ 2 + |sb_v l| * ↑(loss 0)
  --> ⊢ |↑(nm_term (nm_v l) (nm_value 0 (nm_row f (idx o)) a) + ∑ x ∈ range (if 0 = 0 then … else 0), …) - (↑(1 + if 0 = 0 then … else 0) * 2 ^ 56 + nm_unit f * nm_Edge 0 f (idx o) l a)| ≤ ↑(cost 0)
  rw [Nat.one_mul] at H
  --> H : a < sb_len f (idx o)
  rw [nm_value, if_pos rfl, nm_devs] at h0
  replace h0 := sum_eq_zero_iff.1 (ite_ne_right_iff.1 h0).1
  --> h0 : ∀ i ∈ range (nm_count (nm_row f (idx o) / 4294967296 + a)), 1 - nm_x (nm_kids (sb_owner (nm_row f (idx o) / 4294967296 + a)) (i + 1) / 4294967296 + (nm_row f (idx o) / 4294967296 + a - sb_start (sb_owner (nm_row f (idx o) / 4294967296 + a)))) = 0
  simp only [Edge_eq h hf, cost, loss, if_true, nm_count, handle h hf hi, owner h hf H, lens_eq hi, Nat.add_sub_cancel_left, kids_slot h hf hi,
    Nat.cast_add, Nat.cast_one, Nat.cast_ofNat] at h0 h1 ⊢
  --> h0 : ∀ i ∈ range (nm_width (sb_base f + idx o) (a + 1) 0), 1 - nm_x (nm_row f (sb_child (idx o) (i + 1)) / 4294967296 + a) = 0
  --> h1 : … ≤ 2 + |sb_v l| * ↑0
  --> ⊢ |↑(nm_term (nm_v l) (nm_value 0 (nm_row f (idx o)) a)) + ↑(∑ x ∈ range (nm_width (sb_base f + idx o) (a + 1) 0), nm_term (nm_Om l x) (nm_x (nm_row f (sb_child (idx o) (x + 1)) / 4294967296 + a))) - ((1 + ↑(nm_width (sb_base f + idx o) (a + 1) 0)) * 2 ^ 56 + nm_unit f * (∑ l_1, sb_Om l ↑l_1 * sb_x f (idx (o + step (↑l_1 + 1))) a - sb_v l * nm_Value 0 f (idx o) a))| ≤ 58
  rw [← sum_width (F := fun d => sb_Om l d * sb_x f (idx (o + step (d + 1))) a) h hf hi fun _ e => mul_eq_zero_of_right _ (x_eq_zero e)]
  --> ⊢ |… - (… + nm_unit f * (∑ l_1 ∈ range (nm_width (sb_base f + idx o) (a + 1) 0), sb_Om l l_1 * sb_x f (idx (o + step (l_1 + 1))) a - sb_v l * nm_Value 0 f (idx o) a))| ≤ 58
  have h3 (d) := (lt_width (l := d) (a := a + 1) h hf hi).1
  --> h3 : ∀ d < nm_width (sb_base f + idx o) (a + 1) 0, d < sb_K ∧ a + 1 < sb_len f (idx (o + step (d + 1)))
  generalize nm_width .. = n at h0 h3 ⊢
  --> n : ℕ;  h0 : ∀ i ∈ range n, 1 - nm_x (nm_row f (sb_child (idx o) (i + 1)) / 4294967296 + a) = 0
  --> h3 : ∀ d < n, d < sb_K ∧ a + 1 < sb_len f (idx (o + step (d + 1)))
  --> ⊢ |… + ↑(∑ x ∈ range n, …) - ((1 + ↑n) * 2 ^ 56 + nm_unit f * (∑ l_1 ∈ range n, … - sb_v l * nm_Value 0 f (idx o) a))| ≤ 58
  have h4 := (Nat.cast_le_ofNat (α := ℝ)).2 ((le_of_not_gt fun e => (h3 _ e).1.false).trans (K_le h))
  --> h4 : ↑n ≤ 28
  refine abs_le_of_eq (abs_add_le' h1 (abs_terms_sub (n := n) (s := nm_unit f) (R := fun d => sb_Om l d * sb_x f (idx (o + step (d + 1))) a)
    (x := fun d => nm_term (nm_Om l d) (nm_x (nm_row f (sb_child (idx o) (d + 1)) / 0x100000000 + a))) fun d hd => ?_))
    (by ring1) (by linear_combination 2 * h4)
  --> d : ℕ;  hd : d < n
  --> ⊢ |↑(nm_term (nm_Om l d) (nm_x (nm_row f (sb_child (idx o) (d + 1)) / 4294967296 + a))) - (2 ^ 56 + nm_unit f * (sb_Om l d * sb_x f (idx (o + step (d + 1))) a))| ≤ 2
  replace h0 := ne_zero_of_sub (h0 d (mem_range.2 hd))
  --> h0 : nm_x (nm_row f (sb_child (idx o) (d + 1)) / 4294967296 + a) ≠ 0
  obtain ⟨h5, h6⟩ := h3 d hd
  --> h5 : d < sb_K;  h6 : a + 1 < sb_len f (idx (o + step (d + 1)))
  rw [child_idx h o h5, (handle h hf (lt_rows h6)).2.1] at h0 ⊢
  --> h0 : nm_x (sb_at f (idx (o + step (d + 1))) + a) ≠ 0
  --> ⊢ |↑(nm_term (nm_Om l d) (nm_x (sb_at f (idx (o + step (d + 1))) + a))) - …| ≤ 2
  exact (factor_x h hf (Nat.lt_of_succ_lt h6)).term' (by norm_num1) h0 (miss_le h hl h5).2 (by rw [nm_unit]; /-> ⊢ 2 ^ 56 * (sb_Om l d / 6) * (nm_scale f * sb_x f (idx (o + step (d + 1))) a) = 72057594037927936 * nm_scale f / 6 * … -/ ring1)

theorem Near.modes (hS : Near S r ε) (hp : (1 - j) * a < sb_len f p) (hk : k ≤ sb_K) (hL : L ≤ sb_K) (hn : n ≤ L) :
    Near (earlier L (nm_mode p n) j a S (sb_base f) p k)
      (r + ∑ l ∈ range n, sb_occ p l * (nm_unit f * nm_Edge j f (idx (st p + step k - step (l + 1))) l a))
      (ε + (∑ l ∈ range n, sb_occ p l : ℕ) * cost j) := by
  have hN := (lt_rows hp).trans_le (rows_le h hf)
  --> hN : p < sb_N
  have hK : sb_K < 64 := (K_le h).trans_lt (by decide)
  induction n generalizing L with
  --> hn : 0 ≤ L
  --> ⊢ Near (earlier L (nm_mode p 0) j a S (sb_base f) p k) (r + ∑ l ∈ range 0, …) (ε + ↑(∑ l ∈ range 0, sb_occ p l) * ↑(cost j))
  | zero => exact hS.skip (by positivity) (fun _ => rfl) (absurd (.inl (by rw [nm_mode, nm_scan]; /-> ⊢ L ≤ (if 0 = 0 then 63 else if sb_occ p (0 - 1) = 0 then nm_scan p (0 - 1) else (sb_par p (0 - 1) * 64 + sb_occ p (0 - 1)) * 64 + (0 - 1)) % 64 -/ exact Nat.le_of_lt_succ (hL.trans_lt hK))))
  | succ n ih =>
    --> ih : ∀ {L : ℕ}, L ≤ sb_K → n ≤ L → Near (earlier L (nm_mode p n) j a S (sb_base f) p k) (r + ∑ l ∈ range n, ↑(sb_occ p l) * (nm_unit f * nm_Edge j f (idx (st p + step k - step (l + 1))) l a)) (ε + ↑(∑ l ∈ range n, sb_occ p l) * ↑(cost j))
    --> hn : n + 1 ≤ L
    --> ⊢ Near (earlier L (nm_mode p (n + 1)) j a S (sb_base f) p k) (r + ∑ l ∈ range (n + 1), …) (ε + ↑(∑ l ∈ range (n + 1), sb_occ p l) * ↑(cost j))
    have h1 : n < sb_K := hn.trans hL
    rw [mode_succ]
    --> ⊢ Near (earlier L (if sb_occ p n = 0 then nm_mode p n else (sb_par p n * 64 + sb_occ p n) * 64 + n) j a S (sb_base f) p k) … …
    split_ifs with H
    --> H : sb_occ p n = 0  ⊢ Near (earlier L (nm_mode p n) j a S (sb_base f) p k) … …
    · rw [sum_range_succ, sum_range_succ, H, Nat.cast_zero, zero_mul, add_zero]
      --> ⊢ Near … (r + ∑ x ∈ range n, ↑(sb_occ p x) * (nm_unit f * nm_Edge j f (idx (st p + step k - step (x + 1))) x a)) (ε + ↑(∑ x ∈ range n, sb_occ p x + 0) * ↑(cost j))
      exact ih hL (Nat.le_of_lt hn)
    --> H : ¬sb_occ p n = 0
    --> ⊢ Near (earlier L ((sb_par p n * 64 + sb_occ p n) * 64 + n) j a S (sb_base f) p k) … …
    obtain ⟨-, h2, -, h3⟩ := st_par (l := ⟨n, h1⟩) h hN H
    --> h2 : sb_par p ↑⟨n, h1⟩ < sb_N;  h3 : st p = st (sb_par p ↑⟨n, h1⟩) + step (↑⟨n, h1⟩ + 1)
    have h4 := len_step (k := n + 1) h hf (st (sb_par p n)) h1
    --> h4 : sb_len f (idx (st (sb_par p n) + step (n + 1))) ≤ sb_len f (idx (st (sb_par p n)))
    rw [← h3, idx_st h hN, idx_st h h2] at h4
    --> h4 : sb_len f p ≤ sb_len f (sb_par p ↑⟨n, h1⟩)
    have h5 : sb_occ p n < 64 := ((single_le_sum (fun _ _ => Nat.zero_le _) (mem_range.2 h1)).trans (quanta_le h hN)).trans_lt (by decide)
    simp only [earlier, divmod (h1.trans hK), divmod h5, kids_slot h hf (lt_rows (hp.trans_le h4)), child_par (l := ⟨n, h1⟩) h hN hk H,
      row_mod h hf, Nat.not_le.2 hn, false_or]
    --> ⊢ Near (if sb_len f (idx (st p + step k - step (n + 1))) ≤ (1 - j) * a then S else nm_raise n (sb_occ p n) (nm_row f (idx (st p + step k - step (n + 1)))) j a S (sb_base f) p k) … …
    refine hS.skip (by positivity) (fun e => sum_eq_zero fun l hl => mul_eq_zero_of_ne_zero_imp_eq_zero fun h0 => ?_) fun e => ?_
    --> e : sb_len f (idx (st p + step k - step (n + 1))) ≤ (1 - j) * a;  l : ℕ;  hl : l ∈ range (n + 1)
    --> h0 : ↑(sb_occ p l) ≠ 0  ⊢ nm_unit f * nm_Edge j f (idx (st p + step k - step (l + 1))) l a = 0
    · rw [mem_range_succ_iff] at hl
      --> hl : l ≤ n
      exact mul_eq_zero_of_right _ <| Edge_eq_zero <| (len_sub (n := st p + step k) (j := ⟨l, hl.trans_lt h1⟩) (l := ⟨n, h1⟩) h hf
        (Nat.cast_ne_zero.1 h0 ∘ Nat.eq_zero_of_add_eq_zero_right) (H ∘ Nat.eq_zero_of_add_eq_zero_right) hl).trans e
    --> e : ¬sb_len f (idx (st p + step k - step (n + 1))) ≤ (1 - j) * a
    --> ⊢ Near (nm_raise n (sb_occ p n) … j a S (sb_base f) p k) … …
    · rw [sum_range_succ, sum_range_succ, Nat.cast_add, add_mul, ← add_assoc, ← add_assoc]
      --> ⊢ Near … (r + ∑ x ∈ range n, ↑(sb_occ p x) * (nm_unit f * nm_Edge j f (idx (st p + step k - step (x + 1))) x a) + ↑(sb_occ p n) * (nm_unit f * nm_Edge j f (idx (st p + step k - step (n + 1))) n a)) (ε + ↑(∑ x ∈ range n, sb_occ p x) * ↑(cost j) + ↑(sb_occ p n) * ↑(cost j))
      exact (ih h1.le le_rfl).edge h hf hj ha h1 (not_le.1 e)

theorem Near.raise (hS : Near S r ε) (hp : p < sb_N) (hk : Top (st p) k) : Near (raised j (nm_row f p) a S p k)
    (r + ∑ l, (st p + step k) l * (nm_unit f * nm_Edge j f (idx (st p + step k - step (l + 1))) l a))
    (ε + (sb_quanta p + 1) * nm_error j (nm_row f p)) := by
  rw [raised, row_mod h hf]
  --> ⊢ Near (if k = 0 ∨ sb_len f p ≤ (1 - j) * a then S else nm_raise (k - 1) (nm_occ p k (k - 1)) (nm_row f p) j a S (nm_row f p % 4294967296 / 256 - p) p k) … …
  refine hS.skip (by positivity) (fun e => sum_eq_zero fun l _ => mul_eq_zero_of_ne_zero_imp_eq_zero fun h0 => ?_) fun e => ?_
  --> e : k = 0 ∨ sb_len f p ≤ (1 - j) * a;  l : Fin sb_K;  x✝ : l ∈ univ;  h0 : ↑((st p + step k) l) ≠ 0
  --> ⊢ nm_unit f * nm_Edge j f (idx (st p + step k - step (↑l + 1))) (↑l) a = 0
  · rw [Nat.cast_ne_zero] at h0
    --> h0 : (st p + step k) l ≠ 0
    obtain rfl | e := e
    --> hk : Kern.Top (st p) 0;  h0 : (st p + step 0) l ≠ 0
    --> ⊢ nm_unit f * nm_Edge j f (idx (st p + step 0 - step (↑l + 1))) (↑l) a = 0
    · cases hk.2 l h0
    --> e : sb_len f p ≤ (1 - j) * a
    · rw [Edge_eq_zero ((len_parent h hf hk h0).trans ((idx_st h hp).symm ▸ e)), mul_zero]
  --> e : ¬(k = 0 ∨ sb_len f p ≤ (1 - j) * a)
  --> ⊢ Near (nm_raise (k - 1) (nm_occ p k (k - 1)) (nm_row f p) j a S (nm_row f p % 4294967296 / 256 - p) p k) … …
  obtain ⟨k, rfl⟩ := Nat.exists_eq_add_one_of_ne_zero (e ∘ .inl)
  --> hk : Kern.Top (st p) (k + 1);  e : ¬(k + 1 = 0 ∨ sb_len f p ≤ (1 - j) * a)
  --> ⊢ Near (nm_raise (k + 1 - 1) (nm_occ p (k + 1) (k + 1 - 1)) (nm_row f p) j a S (nm_row f p % 4294967296 / 256 - p) p (k + 1)) (r + ∑ l, ↑((st p + step (k + 1)) l) * (nm_unit f * nm_Edge j f (idx (st p + step (k + 1) - step (↑l + 1))) (↑l) a)) …
  replace e := not_le.1 (e ∘ .inr)
  --> e : (1 - j) * a < sb_len f p
  have H := (hS.modes h hf hj ha e hk.1 (Nat.le_of_lt hk.1) le_rfl).edge (o := st p) (m := sb_occ p k + 1) h hf hj ha hk.1
  --> H : (1 - j) * a < sb_len f (idx (st p)) → Near (nm_raise k (sb_occ p k + 1) (nm_row f (idx (st p))) j a S (sb_base f) p (k + 1)) (r + ∑ l ∈ range k, ↑(sb_occ p l) * (nm_unit f * nm_Edge j f (idx (st p + step (k + 1) - step (l + 1))) l a) + ↑(sb_occ p k + 1) * (nm_unit f * nm_Edge j f (idx (st p)) k a)) (ε + ↑(∑ l ∈ range k, sb_occ p l) * ↑(cost j) + ↑(sb_occ p k + 1) * ↑(cost j))
  rw [idx_st h hp] at H
  --> H : (1 - j) * a < sb_len f p → Near (nm_raise k (sb_occ p k + 1) (nm_row f p) j a S (sb_base f) p (k + 1)) (… + ↑(sb_occ p k + 1) * (nm_unit f * nm_Edge j f p k a)) …
  simp only [nm_error, nm_occ, handle h hf (lt_rows e), Nat.add_sub_cancel, if_true, if_neg (Nat.ne_zero_of_lt e)]
  --> ⊢ Near (nm_raise k (sb_occ p k + 1) (nm_row f p) j a S (sb_base f) p (k + 1)) … (ε + (↑(sb_quanta p) + 1) * ↑(if j = 0 then 58 else 106))
  refine (H e).mono ?_ ?_
  --> ⊢ r + … = r + ∑ l ∈ range k, ↑(sb_occ p l) * (nm_unit f * nm_Edge j f (idx (st p + step (k + 1) - step (l + 1))) l a) + ↑(sb_occ p k + 1) * (nm_unit f * nm_Edge j f p k a)
  · let F l := nm_occ p (k + 1) l * (nm_unit f * nm_Edge j f (idx (st p + step (k + 1) - step (l + 1))) l a)
    rw [add_assoc, add_right_inj]
    --> ⊢ ∑ l, ↑((st p + step (k + 1)) l) * (nm_unit f * nm_Edge j f (idx (st p + step (k + 1) - step (↑l + 1))) (↑l) a) = ∑ l ∈ range k, ↑(sb_occ p l) * (nm_unit f * nm_Edge j f (idx (st p + step (k + 1) - step (l + 1))) l a) + ↑(sb_occ p k + 1) * (nm_unit f * nm_Edge j f p k a)
    refine (sum_range F).symm.trans <| (sum_subset (range_mono hk.1) fun l h1 h2 => ?_).symm.trans <| (sum_range_succ ..).trans <|
      congrArg₂ _ (sum_congr rfl fun l hl => ?_) ?_ <;> simp only [F, nm_occ, Nat.add_right_cancel_iff]
    --> l : ℕ;  h1 : l ∈ range sb_K;  h2 : l ∉ range (k + 1)
    --> ⊢ ↑(sb_occ p l + if k = l then 1 else 0) * … = 0
    · rw [mem_range] at h1 h2
      --> h1 : l < sb_K;  h2 : ¬l < k + 1
      rw [if_neg (Nat.ne_of_lt (not_lt.1 h2)), show sb_occ p l = 0 from by_contra (h2 ∘ hk.2 ⟨l, h1⟩), Nat.cast_zero, zero_mul]
    --> l : ℕ;  hl : l ∈ range k
    --> ⊢ ↑(sb_occ p l + if k = l then 1 else 0) * … = ↑(sb_occ p l) * (nm_unit f * nm_Edge j f (idx (st p + step (k + 1) - step (l + 1))) l a)
    · rw [if_neg (mem_range.1 hl).ne', Nat.add_zero]
    --> ⊢ ↑(sb_occ p k + if True then 1 else 0) * (nm_unit f * nm_Edge j f (idx (st p + step (k + 1) - step (k + 1))) k a) = …
    · rw [if_true, add_tsub_cancel_right, idx_st h hp]
  --> ⊢ ε + ↑(∑ l ∈ range k, sb_occ p l) * ↑(cost j) + ↑(sb_occ p k + 1) * ↑(cost j) ≤ ε + …
  · grw [← sum_occ_le hk.1, sum_range_succ, Nat.cast_add, Nat.cast_add, ← cost.eq_1, Nat.cast_one]
    --> ⊢ … + (↑(sb_occ p k) + 1) * ↑(cost j) ≤ ε + (↑(∑ x ∈ range k, sb_occ p x) + ↑(sb_occ p k) + 1) * ↑(cost j)
    exact le_of_eq (by ring1)

theorem Near.children (hS : Near S r ε) (hi : idx o < sb_rows f) (hn : n ≤ nm_width (sb_base f + idx o) ((1 - j) * a) 0) :
    Near (nm_lower n j a S (sb_base f + idx o)) (r + ∑ l ∈ range n, -nm_unit f * (sb_v l * nm_Value j f (idx (o + step (l + 1))) a))
      (ε + ∑ l ∈ range n, (2 + |sb_v l| * loss j)) := by
  induction n with rw [nm_lower]
  --> hn : 0 ≤ nm_width (sb_base f + idx o) ((1 - j) * a) 0
  --> ⊢ Near (if 0 = 0 then S else nm_single (nm_lower (0 - 1) j a S (sb_base f + idx o)) (nm_v (0 - 1)) (nm_value j (nm_kids (sb_base f + idx o) 0) a)) (r + ∑ l ∈ range 0, …) (ε + ∑ l ∈ range 0, (2 + |sb_v l| * ↑(loss j)))
  | zero => exact hS.skip le_rfl (fun _ => rfl) (absurd rfl)
  | succ n ih =>
    --> ih : n ≤ nm_width (sb_base f + idx o) ((1 - j) * a) 0 → Near (nm_lower n j a S (sb_base f + idx o)) (r + ∑ l ∈ range n, -nm_unit f * (sb_v l * nm_Value j f (idx (o + step (l + 1))) a)) (ε + ∑ l ∈ range n, (2 + |sb_v l| * ↑(loss j)))
    --> hn : n + 1 ≤ nm_width (sb_base f + idx o) ((1 - j) * a) 0
    --> ⊢ Near (if n + 1 = 0 then S else nm_single (nm_lower (n + 1 - 1) j a S (sb_base f + idx o)) (nm_v (n + 1 - 1)) (nm_value j (nm_kids (sb_base f + idx o) (n + 1)) a)) (r + ∑ l ∈ range (n + 1), …) (ε + ∑ l ∈ range (n + 1), (2 + |sb_v l| * ↑(loss j)))
    obtain ⟨h1, h2⟩ := (lt_width h hf hi).1 hn
    --> h1 : n < sb_K;  h2 : (1 - j) * a < sb_len f (idx (o + step (n + 1)))
    rw [if_neg n.succ_ne_zero, sum_range_succ, sum_range_succ, ← add_assoc, ← add_assoc, kids_slot h hf hi, child_idx h o h1]
    --> ⊢ Near (nm_single … (nm_v (n + 1 - 1)) (nm_value j (nm_row f (idx (o + step n.succ))) a)) (r + ∑ x ∈ range n, -nm_unit f * (sb_v x * nm_Value j f (idx (o + step (x + 1))) a) + -nm_unit f * (sb_v n * nm_Value j f (idx (o + step (n + 1))) a)) (ε + ∑ x ∈ range n, (2 + |sb_v x| * ↑(loss j)) + (2 + |sb_v n| * ↑(loss j)))
    exact (ih (Nat.le_of_lt hn)).single (abs_couple_sub h hf hj ha h2 h1)

theorem Near.fall (hS : Near S r ε) (hp : sb_len f (idx o) ≤ sb_len f p) : Near (lowered j (nm_row f (idx o)) a S)
    (r + ∑ l : Fin sb_K, -nm_unit f * (sb_v l * nm_Value j f (idx (o + step (l + 1))) a)) (ε + 2 * nm_error j (nm_row f p)) := by
  rw [lowered, row_mod h hf]
  --> ⊢ Near (if sb_len f (idx o) ≤ (1 - j) * a then S else nm_lower (nm_width (nm_row f (idx o) % 4294967296 / 256) ((1 - j) * a) 0) j a S (nm_row f (idx o) % 4294967296 / 256)) … …
  have h0 (l) (H : sb_len f (idx (o + step (l + 1))) ≤ (1 - j) * a) : -nm_unit f * (sb_v l * nm_Value j f (idx (o + step (l + 1))) a) = 0 := by
    rw [nm_Value, if_pos H, mul_zero, mul_zero]
  refine hS.skip (by positivity) (fun e => sum_eq_zero fun l _ => h0 l ((len_step h hf o l.2).trans e)) fun e => ?_
  --> e : ¬sb_len f (idx o) ≤ (1 - j) * a  ⊢ Near (nm_lower … j a S …) … …
  rw [not_le] at e
  --> e : (1 - j) * a < sb_len f (idx o)
  have hi := lt_rows e
  --> hi : idx o < sb_rows f
  rw [(handle h hf hi).2.2, ← sum_width h hf hi h0, nm_error, row_mod h hf, if_neg (Nat.ne_zero_of_lt (e.trans_le hp)), ← cost.eq_1]
  --> ⊢ Near (nm_lower (nm_width (sb_base f + idx o) ((1 - j) * a) 0) j a S (sb_base f + idx o)) (r + ∑ l ∈ range (nm_width (sb_base f + idx o) ((1 - j) * a) 0), -nm_unit f * (sb_v l * nm_Value j f (idx (o + step (l + 1))) a)) (ε + 2 * ↑(cost j))
  refine (hS.children h hf hj ha hi le_rfl).mono rfl ?_
  --> ⊢ ε + ∑ l ∈ range (nm_width (sb_base f + idx o) ((1 - j) * a) 0), (2 + |sb_v l| * ↑(loss j)) ≤ ε + 2 * ↑(cost j)
  grw [sum_le_sum_of_subset_of_nonneg (fun l hl => mem_range.2 ((lt_width h hf hi).1 (mem_range.1 hl)).1) fun _ _ _ => by positivity,
    sum_add_distrib, ← sum_mul, sum_v_le h, sum_const, card_range, nsmul_eq_mul, K_le h, Nat.cast_ofNat]
  --> ⊢ ε + (28 * 2 + 1.3 * ↑(loss j)) ≤ ε + 2 * ↑(cost j)
  linear_combination le_cost j

theorem Near.act (hS : Near S r ε) (hp : p < sb_N) (hk : Top (st p) k) :
    Near (lowered j (nm_row f (sb_child p k)) a (raised j (nm_row f p) a S p k))
      (r + nm_unit f * nm_Act j f p k a) (ε + (sb_quanta p + 3) * nm_error j (nm_row f p)) := by
  rw [child_eq h hp hk.1]
  --> ⊢ Near (lowered j (nm_row f (idx (st p + step k))) a (raised j (nm_row f p) a S p k)) (r + nm_unit f * nm_Act j f p k a) …
  refine ((hS.raise h hf hj ha hp hk).fall (p := p) h hf hj ha ((len_step h hf _ hk.1).trans_eq (by rw [idx_st h hp]))).mono ?_ (le_of_eq (by ring1))
  --> ⊢ r + nm_unit f * nm_Act j f p k a = r + ∑ l, ↑((st p + step k) l) * (nm_unit f * nm_Edge j f (idx (st p + step k - step (↑l + 1))) (↑l) a) + ∑ l, -nm_unit f * (sb_v ↑l * nm_Value j f (idx (st p + step k + step (↑l + 1))) a)
  simp only [Act_eq h hp hk.1 rfl, mul_left_comm _ (nm_unit f), ← mul_sum]
  --> ⊢ r + nm_unit f * (∑ l, ↑((st p + step k) l) * … - ∑ l, sb_v ↑l * …) = r + nm_unit f * ∑ i, ↑((st p + step k) i) * nm_Edge j f (idx (st p + step k - step (↑i + 1))) (↑i) a + -nm_unit f * ∑ l, sb_v ↑l * nm_Value j f (idx (st p + step k + step (↑l + 1))) a
  ring1

end

end QSK.Word
end

section -- Ref.Total
/-! The other terms of a total, and the sum of the squares of the totals. -/

namespace QSK.Word

noncomputable section

open Finset Numerics Kern Boson

variable {j f g i p k l a n c q x z B S : ℕ} {r s ε : ℝ}

/-- `n` in `nm_piece`. -/
def uses (g i : ℕ) : ℕ := if i < sb_reach g then nm_last g sb_F else 0

theorem miss_sixth (n : ℕ) : nm_miss (if n % 2 = 0 then 0x6aaaaaaaaaaaaaab else 0x9555555555555555) (-(-1) ^ n / 6) ≤ 9 := by
  rw [neg_one_pow_eq_pow_mod_two]
  --> ⊢ nm_miss (if n % 2 = 0 then 7686143364045646507 else 10760600709663905109) (-(-1) ^ (n % 2) / 6) ≤ 9
  obtain e | e := n.mod_two_eq_zero_or_one <;> norm_num [e, nm_miss]

theorem le_longest (hl : l < n) : nm_used g l i % 256 ≤ nm_longest g i n := by
  induction hl with rw [nm_longest, if_neg (Nat.succ_ne_zero _), Nat.succ_sub_one]
  --> ⊢ nm_used g l i % 256 ≤ max (nm_longest g i l) (nm_used g l i % 256)
  | refl => exact le_max_right ..
  --> a✝ : l.succ.le m✝;  ih : nm_used g l i % 256 ≤ nm_longest g i m✝
  --> ⊢ nm_used g l i % 256 ≤ max (nm_longest g i m✝) (nm_used g m✝ i % 256)
  | step _ ih => exact le_max_of_le_left ih

theorem unit_mul (H : sb_rows f = 0 ∨ nm_gain f = nm_gain g) (r : ℝ) (h0 : (∀ i, sb_len f i = 0) → r = 0) : nm_unit g * r = nm_unit f * r :=
  mul_eq_mul_right_iff.2 <| H.symm.imp (fun e => by rw [nm_unit, nm_unit, nm_scale, nm_scale, e]) fun e => h0 fun i => len_eq_zero (e.trans_le i.zero_le)

theorem wt_sq_le (H : |r| ≤ s) : sb_wt n (r ^ 2) ≤ sb_wt n (s ^ 2) := by
  rw [wt_eq, wt_eq, ← sq_abs]
  --> ⊢ wt n * |r| ^ 2 ≤ wt n * s ^ 2
  exact mul_le_mul_of_nonneg_left (pow_le_pow_left₀ (abs_nonneg r) H 2) (iteInduction (fun _ => zero_le_one) fun _ => zero_le_two)

theorem Near.abs_le (hS : Near S (z + r) c) (H : S ≠ 0) : |r| ≤ (S - z + (z - S) + c : ℕ) :=
  abs_le_of_eq (abs_sub_le' (abs_cast_sub S z).le (hS H)) (by ring1) (Nat.cast_add ..).ge

theorem Near.slow (hS : Near S (z + r) c) : sb_wt n (r ^ 2) ≤ sb_wt n ((if S = 0 then r else (sb_dist S z + c : ℕ)) ^ 2) := by
  split_ifs with H
  --> H : S = 0  ⊢ sb_wt n (r ^ 2) ≤ sb_wt n (r ^ 2)
  exacts [le_rfl, wt_sq_le (hS.abs_le H)]

theorem Near.fast (hS : Near S (z + r) c) (hq : 0 < q) (H : x * x * (if n = 0 then 1 else 2) < B * B)
    (e : x = if S = 0 then B else min ((S - z + (z - S) + c) / q + 1) B) :
    sb_wt n (r ^ 2) ≤ (x * x * (if n = 0 then 1 else 2) : ℕ) * (q * q : ℕ) := by
  replace H := (Nat.mul_self_lt_mul_self_iff.1 ((Nat.le_mul_of_pos_right _ (by split <;> decide)).trans_lt H)).ne'
  --> H : B ≠ x
  obtain ⟨h0, e⟩ := (ite_eq_iff.1 e.symm).resolve_left (H ·.2)
  --> h0 : ¬S = 0;  e : min ((S - z + (z - S) + c) / q + 1) B = x
  replace e := ((min_eq_iff.1 e).resolve_right (H ·.1)).1
  --> e : (S - z + (z - S) + c) / q + 1 = x
  refine (wt_sq_le ((hS.abs_le h0).trans (Nat.cast_le.2 (Nat.lt_mul_div_succ _ hq).le))).trans_eq ?_
  --> ⊢ sb_wt n (↑(q * ((S - z + (z - S) + c) / q + 1)) ^ 2) = ↑(x * x * if n = 0 then 1 else 2) * ↑(q * q)
  simp only [e, wt_eq, wt, Nat.cast_mul, Nat.cast_ite, Nat.cast_one, Nat.cast_ofNat]
  --> ⊢ (if n = 0 then 1 else 2) * (↑q * ↑x) ^ 2 = (↑x * ↑x * if n = 0 then 1 else 2) * (↑q * ↑q)
  ring1

variable (h : Ref.Facts) (hf : f < sb_F)

include h hf

theorem Near.diagonal (hS : Near S r ε) (i j : ℕ) (hj : j < 4) (ha : a < 480) (hb : S ≠ 0 → nm_bad (nm_row f i) = 0) :
    Near (if nm_row f i % 256 = 0 then S else nm_add S 1 (nm_conv j (nm_row f i) a) (nm_row f i % 256 - 1))
      (r + nm_unit f * (6 / nm_range j * nm_Conv j f i a)) (ε + (2 * (nm_row f i % 256) : ℕ)) := by
  rw [row_mod h hf]
  --> ⊢ Near (if sb_len f i = 0 then S else nm_add S 1 (nm_conv j (nm_row f i) a) (sb_len f i - 1)) … (ε + ↑(2 * sb_len f i))
  refine hS.skip (Nat.cast_nonneg _) (fun e => by rw [Conv_eq_zero e, mul_zero, mul_zero]) fun e => ?_
  --> e : ¬sb_len f i = 0
  --> ⊢ Near (nm_add S 1 (nm_conv j (nm_row f i) a) (sb_len f i - 1)) … (ε + ↑(2 * sb_len f i))
  refine (hS.plus fun H => abs_conv_sub h hf hj ha (lt_rows (Nat.pos_of_ne_zero e)) (hb H)).mono (by rw [nm_unit, Nat.cast_one]; ring1) ?_
  --> ⊢ ε + ↑1 * (↑(sb_len f i - 1) * 2) ≤ ε + ↑(2 * sb_len f i)
  grw [Nat.sub_le, Nat.cast_one, one_mul, Nat.cast_mul, Nat.cast_ofNat, mul_comm]

theorem Near.flip (hS : Near S r ε) (i a n : ℕ) : Near (if nm_row f i % 256 ≤ a then S else
      nm_single S (if n % 2 = 0 then 0x6aaaaaaaaaaaaaab else 0x9555555555555555) (nm_x (nm_row f i / 0x100000000 + a)))
    (r + -nm_unit f * if sb_len f i ≤ a then 0 else (-1) ^ n * sb_x f i a) (ε + 2) := by
  rw [row_mod h hf]
  --> ⊢ Near (if sb_len f i ≤ a then S else …) … (ε + 2)
  refine hS.skip zero_le_two (fun e => mul_eq_zero_of_right _ (if_pos e)) fun e => hS.single ?_
  --> e : ¬sb_len f i ≤ a  ⊢ nm_x (nm_row f i / 4294967296 + a) ≠ 0 → |↑(nm_term … …) - (2 ^ 56 + …)| ≤ 2
  rw [if_neg e, (handle h hf (lt_rows (not_le.1 e))).2.1]
  --> ⊢ nm_x (sb_at f i + a) ≠ 0 → |↑(nm_term … (nm_x (sb_at f i + a))) - (2 ^ 56 + -nm_unit f * ((-1) ^ n * sb_x f i a))| ≤ 2
  exact fun H => (factor_x h hf (not_le.1 e)).term' (by norm_num1) H (miss_sixth n) (by rw [nm_unit]; /-> H : nm_x (sb_at f i + a) ≠ 0  ⊢ 2 ^ 56 * (-(-1) ^ n / 6) * (nm_scale f * sb_x f i a) = -(72057594037927936 * nm_scale f / 6) * ((-1) ^ n * sb_x f i a) -/ ring1)

theorem Near.source (hS : Near S r ε) (i a : ℕ) :
    Near (if nm_row f i % 256 ≤ a then S else nm_single S 0x9555555555555555 (nm_value 0 (nm_row f i) a))
      (r + nm_unit f * nm_Value 0 f i a) (ε + 2) := by
  rw [row_mod h hf]
  --> ⊢ Near (if sb_len f i ≤ a then S else …) (r + nm_unit f * nm_Value 0 f i a) (ε + 2)
  refine hS.skip zero_le_two (fun e => mul_eq_zero_of_right _ (Value_zero.trans (deg_dev f i a e))) fun e => hS.single ?_
  --> e : ¬sb_len f i ≤ a
  --> ⊢ nm_value 0 (nm_row f i) a ≠ 0 → |↑(nm_term 10760600709663905109 (nm_value 0 (nm_row f i) a)) - (2 ^ 56 + nm_unit f * nm_Value 0 f i a)| ≤ 2
  rw [nm_value, if_pos rfl, (handle h hf (lt_rows (not_le.1 e))).2.1]
  --> ⊢ nm_devs (sb_at f i + a) ≠ 0 → |↑(nm_term 10760600709663905109 (nm_devs (sb_at f i + a))) - …| ≤ 2
  have := miss_sixth 1
  --> this : nm_miss (if 1 % 2 = 0 then 7686143364045646507 else 10760600709663905109) (-(-1) ^ 1 / 6) ≤ 9
  rw [if_neg (by decide)] at this
  --> this : nm_miss 10760600709663905109 (-(-1) ^ 1 / 6) ≤ 9
  exact fun H => (factor_devs h hf (not_le.1 e)).term' le_rfl H this (by rw [nm_unit]; /-> H : nm_devs (sb_at f i + a) ≠ 0  ⊢ 2 ^ 56 * (-(-1) ^ 1 / 6) * (nm_scale f * nm_Value 0 f i a) = 72057594037927936 * nm_scale f / 6 * nm_Value 0 f i a -/ ring1)

theorem mix_eq_zero (H : nm_used g f i % 256 ≤ a) : sb_M g f * sb_x f i a = 0 := mul_eq_zero_of_ne_zero_imp_eq_zero fun e => by
  --> ⊢ sb_x f i a = 0
  rw [nm_used, if_neg fun H => e (if_pos H), row_mod h hf] at H
  --> H : sb_len f i ≤ a
  exact x_eq_zero (Nat.le_succ_of_le H)

/-- By `hS`, the total has already failed if one of the rows has. -/
theorem Near.mix (hn : n ≤ sb_F) (i a : ℕ) (hS : ∀ ε, (∑ l ∈ range n, nm_bad (nm_used f l i) = 0 → 0 ≤ ε) → Near S r (ε + c)) :
    Near (if nm_longest f i n ≤ a then S else nm_add S (nm_mult f)
        (∑ l ∈ range n, if nm_used f l i % 256 ≤ a then 0x100000000000000 else nm_term (nm_M f l) (nm_x (nm_used f l i / 0x100000000 + a))) n)
      (r + nm_unit f * ∑ l ∈ range n, sb_M f l * sb_x l i a) (c + nm_mult f * (2 * n) : ℕ) := by
  have h0 := (hS 0 fun _ => le_rfl).mono rfl (zero_add _).le
  --> h0 : Near S r ↑c
  rw [Nat.cast_add]
  --> ⊢ Near … … (↑c + ↑(nm_mult f * (2 * n)))
  refine h0.skip (Nat.cast_nonneg _) (fun e => mul_eq_zero_of_right _ (sum_eq_zero fun l hl =>
    mix_eq_zero h ((mem_range.1 hl).trans_le hn) ((le_longest (mem_range.1 hl)).trans e))) fun _ => ?_
  --> x✝ : ¬nm_longest f i n ≤ a  ⊢ Near (nm_add S (nm_mult f) … n) … (↑c + ↑(nm_mult f * (2 * n)))
  rw [← mul_div_cancel₀ (nm_unit f) (Nat.cast_ne_zero.2 (scales h hf).1.2), mul_assoc, Nat.mul_comm 2, Nat.cast_mul, Nat.cast_mul, Nat.cast_ofNat]
  --> ⊢ Near … (r + ↑(nm_mult f) * (nm_unit f / ↑(nm_mult f) * …)) (↑c + ↑(nm_mult f) * (↑n * 2))
  refine h0.plus fun H => abs_terms_sub fun l hl => ?_
  --> H : S ≠ 0;  l : ℕ;  hl : l < n
  --> ⊢ |↑(if nm_used f l i % 256 ≤ a then 72057594037927936 else …) - (2 ^ 56 + nm_unit f / ↑(nm_mult f) * (sb_M f l * sb_x l i a))| ≤ 2
  have hF := hl.trans_le hn
  --> hF : l < sb_F
  have hb : nm_bad (nm_used f l i) = 0 := by_contra fun e => (abs_nonneg _).not_gt <|
    (hS (-1 - c) (fun H => absurd (sum_eq_zero_iff.1 H l (mem_range.2 hl)) e) H).trans_lt ((sub_add_cancel ..).trans_lt neg_one_lt_zero)
  by_cases e : nm_used f l i % 256 ≤ a
  --> e : nm_used f l i % 256 ≤ a
  · rw [if_pos e, mix_eq_zero h hF e]
    --> ⊢ |↑72057594037927936 - (2 ^ 56 + nm_unit f / ↑(nm_mult f) * 0)| ≤ 2
    exact abs_le_of_eq abs_zero.le (by rw [Nat.cast_ofNat]; ring1) zero_le_two
  --> e : ¬nm_used f l i % 256 ≤ a
  rw [if_neg e]
  --> ⊢ |↑(nm_term (nm_M f l) …) - …| ≤ 2
  have : nm_used f l i = nm_row l i := if_neg fun H => e (by rw [nm_used, if_pos H]; /-> H : sb_uses f l = 0  ⊢ 0 % 256 ≤ a -/ exact a.zero_le)
  rw [this] at hb e ⊢
  --> hb : nm_bad (nm_row l i) = 0;  e : ¬nm_row l i % 256 ≤ a
  --> ⊢ |↑(nm_term (nm_M f l) (nm_x (nm_row l i / 4294967296 + a))) - …| ≤ 2
  rw [row_mod h hF, not_le] at e
  --> e : a < sb_len l i
  rw [(handle h hF (lt_rows e)).2.1, nm_unit]
  --> ⊢ |↑(nm_term (nm_M f l) (nm_x (sb_at l i + a))) - (2 ^ 56 + 72057594037927936 * nm_scale f / 6 / ↑(nm_mult f) * (sb_M f l * sb_x l i a))| ≤ 2
  refine (factor_x h hF e).term' (by norm_num1) (x_ne_zero h hF hb e) ((scales h hf).2.2.2 l hF).2 ?_
  --> ⊢ 2 ^ 56 * (sb_M f l * nm_scale f / nm_scale l / ↑(nm_mult f) / 6) * (nm_scale l * sb_x l i a) = …
  linear_combination 2 ^ 56 * sb_M f l * nm_scale f / nm_mult f / 6 * sb_x l i a * mul_inv_cancel₀ (scales h hF).1.1.ne'

theorem uses_le (i : ℕ) : uses f i ≤ sb_F := iteInduction (motive := (· ≤ _)) (fun _ => (scales h hf).2.1) fun _ => Nat.zero_le _

theorem co_mixed : co a (mixed f i) = ∑ l ∈ range (uses f i), sb_M f l * sb_x l i a := by
  simp only [mixed, co_sum, co_smul, co_row]
  --> ⊢ ∑ x ∈ range sb_F, sb_M f x * sb_x x i a = ∑ x ∈ range (uses f i), sb_M f x * sb_x x i a
  refine (sum_subset (range_mono (uses_le h hf i)) fun l hl H => mul_eq_zero_of_ne_zero_imp_eq_zero fun e => if_neg fun ha => H ?_).symm
  --> l : ℕ;  hl : l ∈ range sb_F;  H : l ∉ range (uses f i);  e : sb_M f l ≠ 0;  ha : a + 1 < sb_len l i
  --> ⊢ l ∈ range (uses f i)
  rw [mem_range] at hl ⊢
  --> hl : l < sb_F  ⊢ l < uses f i
  replace e : sb_uses f l ≠ 0 := fun H => e (if_pos H)
  rw [uses, if_pos ((lt_rows ha).trans_le (((relation h hf).2.2.2.2.2.2 l hl).2.2.resolve_left e).2)]
  --> ⊢ l < nm_last f sb_F
  exact ((scales h hf).2.2.2 l hl).1.resolve_left e

theorem le_piece (hg : g < sb_F) (hu : sb_rows f = 0 ∨ nm_gain f = nm_gain g) (hp : p < sb_N) (hk : Top (st p) k) :
    ∃ c, (c < 480 ∧ sb_len f p ≤ c ∧ sb_len (sb_src g) p ≤ c) ∧ Deg c (mixed g (sb_child p k)) ∧
      ∑ a ∈ range (c + 1), sb_wt (a + 1 - c + a) ((nm_unit g * nm_Total (a + 1 - c) g f p k (uses g (sb_child p k)) a) ^ 2) ≤
        nm_piece g f (nm_row f p) (nm_row (sb_src g) p) p k := by
  have hs := (relation h hg).2.1
  --> hs : sb_src g < sb_F
  rw [← row_mod h hf, ← row_mod h hs]
  --> ⊢ ∃ c, (c < 480 ∧ nm_row f p % 256 ≤ c ∧ nm_row (sb_src g) p % 256 ≤ c) ∧ …
  unfold nm_piece
  extract_lets i I J m n ws most cut start e q act total square Square fast
  --> i I J m n : ℕ;  ws : ℕ → ℕ;  most cut start e q : ℕ;  act : ℕ → ℕ → ℕ → ℕ → ℕ → ℕ
  --> total square : ℕ → ℕ → ℕ;  Square : ℕ → ℕ → ℝ;  fast : ℕ
  --> ⊢ ∃ c, … ∧ Deg c (mixed g (sb_child p k)) ∧ … ≤ if fast < 18014398509481984 then ↑fast * ↑(q * q) else ∑ a ∈ range (cut + 1), Square (a + 1 - cut) a
  have hn : n ≤ sb_F := uses_le h hg i
  have hc : cut < 480 := Nat.lt_succ_of_le (min_le_right ..)
  have le_cut {w} (H : w % 256 ≤ _) : w % 256 ≤ cut := le_min H ((w.mod_lt (by decide)).le.trans (by decide))
  have key (t a) (ht : t < 2) (ha : a < 480) : Near (total t a) ((0x8000000000000000 : ℕ) + nm_unit g * nm_Total t g f p k n a) e := by
    have h1 (ε) (hε : ∑ l ∈ range n, nm_bad (nm_used g l i) = 0 → 0 ≤ ε) : Near start (0x8000000000000000 : ℕ) ε :=
      .ite (fun H => .of_eq rfl (hε (Nat.eq_zero_of_add_eq_zero_left H))) fun _ => .zero
    have h2 (ε hε) := (h1 ε hε).diagonal h hf i (2 * t) (by omega) ha (fun H => Nat.eq_zero_of_add_eq_zero_right (ite_ne_right_iff.1 H).1)
      |>.act (j := 2 * t + 1) h hs (by omega) ha hp hk |>.act (j := 0) h hf (by decide) ha hp hk
      |>.flip h hf i a (sb_odd f + sb_quanta i + a) |>.source h hs i a
    refine (Near.mix h hg hn i a fun ε hε => (h2 ε hε).mono rfl (le_of_eq ?_)).mono ?_ le_rfl
    --> ε : ℝ;  hε : ∑ l ∈ range n, nm_bad (nm_used g l i) = 0 → 0 ≤ ε
    --> ⊢ ε + ↑(2 * (nm_row f i % 256)) + (↑(sb_quanta p) + 3) * ↑(nm_error (2 * t + 1) (nm_row (sb_src g) p)) + (↑(sb_quanta p) + 3) * ↑(nm_error 0 (nm_row f p)) + 2 + 2 = ε + ↑(2 * (I % 256) + (sb_quanta p + 3) * (nm_error 1 (nm_row (sb_src g) p) + nm_error 0 (nm_row f p)) + 4)
    · have h3 (w) : nm_error (2 * t + 1) w = nm_error 1 w := by simp only [nm_error, Nat.add_one_ne_zero, one_ne_zero]
      simp only [h3, Nat.cast_add, Nat.cast_mul, Nat.cast_ofNat]
      --> ⊢ ε + 2 * ↑(nm_row f i % 256) + (↑(sb_quanta p) + 3) * ↑(nm_error 1 (nm_row (sb_src g) p)) + … + 2 + 2 = ε + (2 * ↑(I % 256) + (↑(sb_quanta p) + 3) * (↑(nm_error 1 (nm_row (sb_src g) p)) + ↑(nm_error 0 (nm_row f p))) + 4)
      ring1
    · rw [nm_Total]
      linear_combination unit_mul hu (6 / nm_range (2 * t) * nm_Conv (2 * t) f i a + nm_Act 0 f p k a -
          if sb_len f i ≤ a then 0 else (-1) ^ (sb_odd f + sb_quanta i + a) * sb_x f i a)
          (fun H => by rw [Conv_eq_zero (H i), Act_eq_zero H, H, if_pos a.zero_le, mul_zero, add_zero, sub_zero]) +
        unit_mul (scales h hg).2.2.1 (nm_Act (2 * t + 1) (sb_src g) p k a + nm_Value 0 (sb_src g) i a)
          fun H => by rw [Act_eq_zero H, Value_eq_zero (H i), add_zero]
  replace key (a) (ha : a ∈ range (cut + 1)) := key (a + 1 - cut) a (by rw [mem_range] at ha; omega) ((mem_range.1 ha).trans_le hc)
  --> key : ∀ a ∈ range (cut + 1), Near (total (a + 1 - cut) a) (↑9223372036854775808 + nm_unit g * nm_Total (a + 1 - cut) g f p k n a) ↑e
  refine ⟨cut, ⟨hc, le_cut (le_max_of_le_left (le_max_left ..)), le_cut (le_max_of_le_left (le_max_right ..))⟩, fun a ha => ?_,
    iteInduction (fun H => ?_) fun _ => sum_le_sum fun a ha => (key a ha).slow⟩
  --> a : ℕ;  ha : cut ≤ a  ⊢ (co a) (mixed g (sb_child p k)) = 0
  · exact (co_mixed h hg).trans <| sum_eq_zero fun l hl => mix_eq_zero h ((mem_range.1 hl).trans_le hn) <|
      (le_cut (le_max_of_le_right (le_max_of_le_left (le_longest (mem_range.1 hl))))).trans ha
  --> H : fast < 18014398509481984
  --> ⊢ ∑ a ∈ range (cut + 1), sb_wt (a + 1 - cut + a) ((nm_unit g * nm_Total (a + 1 - cut) g f p k (uses g (sb_child p k)) a) ^ 2) ≤ ↑fast * ↑(q * q)
  rw [Nat.cast_sum, sum_mul]
  --> ⊢ … ≤ ∑ i ∈ range (cut + 1), ↑(square (i + 1 - cut) i) * ↑(q * q)
  exact sum_le_sum fun a ha => (key a ha).fast (B := 0x8000000) (iteInduction (fun _ => by decide) fun _ => by decide)
    ((single_le_sum (f := fun a => square (a + 1 - cut) a) (fun _ _ => Nat.zero_le _) ha).trans_lt (H.trans_eq (by norm_num1))) rfl

end

end QSK.Word
end

section -- Ref.Piece
/-! `sb_norm` bounds the mean square of a relation. -/

namespace QSK.Kern

noncomputable section

open Polynomial Finset Numerics Word

variable {t f g i p k a : ℕ} {m : Occ}

/-- The entries of `rel g`. -/
def res (g : ℕ) (n : Occ) : ℝ[X] :=
  (sb_alpha g : ℝ) • full g n 1 + mixed g (idx n) + (full (sb_src g) n 2 - scalar 1 * full (sb_src g) n 3)

def fan (g : ℕ) : Finset (ℕ × ℕ) := {z ∈ range (sb_reach g) ×ˢ range (sb_K + 1) | sb_top z.1 ≤ z.2}

/-- The support of `res g`. -/
def reach (g : ℕ) : Finset Occ := (fan g).image fun z => st z.1 + step z.2

def square (g : ℕ) : ℝ[X] := ∑ n ∈ reach g, (Boson.fact n)⁻¹ • (res g n * res g n)

/-- The family to which `op` is applied in `rel g`. -/
def own (g : ℕ) : ℕ := if sb_alpha g = 0 then sb_src 0 else g

variable (h : Ref.Facts) (hg : g < sb_F)

include h hg

theorem mixed_eq_zero (H : ∀ l < sb_F, sb_rows l ≤ sb_reach g → row l i = 0) : mixed g i = 0 := sum_eq_zero fun l hl => by
  --> ⊢ sb_M g l • row l i = 0
  obtain e | e := ((relation h hg).2.2.2.2.2.2 l (mem_range.1 hl)).2.2
  --> e : sb_uses g l = 0
  · rw [sb_M, if_pos e, zero_smul]
  --> e : sb_odd l = sb_odd g ∧ sb_rows l ≤ sb_reach g
  · rw [H l (mem_range.1 hl) e.2, smul_zero]

theorem deg_act' (H : ∀ i, sb_len g i ≤ a) : Deg a (act t g m) := by
  obtain ⟨m, k, hm, rfl⟩ := exists_top m
  --> k : ℕ;  hm : Top m k  ⊢ Deg a (act t g (m + step k))
  exact (deg_act h hg hm).mono (H _)

theorem deg_res (m : Occ) : Deg 480 (res g m) :=
  have hs := (relation h hg).2.1
  have h1 {f} (hf : f < sb_F) := (deg_row f (idx m)).mono (len_le h hf _)
  have h2 {f t} (hf : f < sb_F) : Deg 240 (act t f m) := deg_act' h hf (len_le h hf)
  have h3 {q} (H : Deg 240 q) : Deg 480 q := H.mono (by decide)
  ((((h3 (h2 hg)).add ((deg_scalar 0).mul (h1 hg))).smul _).add (.sum fun _ hl => (h3 (h1 (mem_range.1 hl))).smul _)).add
    ((h3 ((deg_dev _ _).mono (len_le h hs _))).sub ((deg_scalar 1).mul (.sub .zero (h2 hs))))

theorem own_spec (m : Occ) :
    own g < sb_F ∧ (sb_rows (own g) = 0 ∨ nm_gain (own g) = nm_gain g) ∧ (sb_alpha g : ℝ) • full g m 1 = full (own g) m 1 := by
  obtain H | H := Nat.le_one_iff_eq_zero_or_eq_one.1 (relation h hg).1.1 <;> rw [own, H]
  --> H : sb_alpha g = 0
  --> ⊢ (if 0 = 0 then sb_src 0 else g) < sb_F ∧ (sb_rows (if 0 = 0 then sb_src 0 else g) = 0 ∨ nm_gain (if 0 = 0 then sb_src 0 else g) = nm_gain g) ∧ ↑0 • full g m 1 = full (if 0 = 0 then sb_src 0 else g) m 1
  · have hs := (relation h (Nat.zero_lt_of_lt hg)).2.1
    --> hs : sb_src 0 < sb_F
    have h0 := h.2.2.2.1.2.2.2.2.1
    --> h0 : sb_rows (sb_src 0) = 0
    rw [if_pos rfl, Nat.cast_zero, zero_smul, full, (deg_act' h hs fun i => (len_eq_zero (h0.trans_le i.zero_le)).le).eq_zero,
      row_eq_zero (h0.trans_le (Nat.zero_le _)), mul_zero]
    --> ⊢ sb_src 0 < sb_F ∧ (sb_rows (sb_src 0) = 0 ∨ nm_gain (sb_src 0) = nm_gain g) ∧ 0 = 0 + 0
    exact ⟨hs, .inl h0, (add_zero _).symm⟩
  --> H : sb_alpha g = 1
  --> ⊢ (if 1 = 0 then sb_src 0 else g) < sb_F ∧ (sb_rows (if 1 = 0 then sb_src 0 else g) = 0 ∨ nm_gain (if 1 = 0 then sb_src 0 else g) = nm_gain g) ∧ ↑1 • full g m 1 = full (if 1 = 0 then sb_src 0 else g) m 1
  · rw [if_neg one_ne_zero, Nat.cast_one]
    --> ⊢ g < sb_F ∧ (sb_rows g = 0 ∨ nm_gain g = nm_gain g) ∧ 1 • full g m 1 = full g m 1
    exact ⟨hg, .inr rfl, one_smul ..⟩

theorem mean_le (hp : p < sb_N) (hk : Top (st p) k) (e : st p + step k = m) :
    nm_unit g ^ 2 * co 0 (res g m * res g m) ≤ nm_piece g (own g) (nm_row (own g) p) (nm_row (sb_src g) p) p k := by
  obtain ⟨hf, hu, e1⟩ := own_spec h hg m
  --> hf : own g < sb_F;  hu : sb_rows (own g) = 0 ∨ nm_gain (own g) = nm_gain g
  --> e1 : ↑(sb_alpha g) • full g m 1 = full (own g) m 1
  generalize own g = f at *
  --> f : ℕ;  hf : f < sb_F;  hu : sb_rows f = 0 ∨ nm_gain f = nm_gain g
  --> e1 : ↑(sb_alpha g) • full g m 1 = full f m 1
  --> ⊢ nm_unit g ^ 2 * (co 0) (res g m * res g m) ≤ nm_piece g f (nm_row f p) (nm_row (sb_src g) p) p k
  obtain ⟨c, ⟨hc, h1, h2⟩, h3, H⟩ := le_piece h hf hg hu hp hk
  --> c : ℕ;  hc : c < 480;  h1 : sb_len f p ≤ c;  h2 : sb_len (sb_src g) p ≤ c
  --> h3 : Deg c (mixed g (sb_child p k))
  --> H : ∑ a ∈ range (c + 1), sb_wt (a + 1 - c + a) ((nm_unit g * nm_Total (a + 1 - c) g f p k (uses g (sb_child p k)) a) ^ 2) ≤ nm_piece g f (nm_row f p) (nm_row (sb_src g) p) p k
  have hs := (relation h hg).2.1
  --> hs : sb_src g < sb_F
  have hi := (child_eq h hp hk.1).trans (congrArg idx e)
  --> hi : sb_child p k = idx m
  rw [← idx_st h hp] at h1 h2
  --> h1 : sb_len f (idx (st p)) ≤ c;  h2 : sb_len (sb_src g) (idx (st p)) ≤ c
  rw [hi] at h3 H
  --> h3 : Deg c (mixed g (idx m))
  --> H : ∑ a ∈ range (c + 1), sb_wt (a + 1 - c + a) ((nm_unit g * nm_Total (a + 1 - c) g f p k (uses g (idx m)) a) ^ 2) ≤ …
  let u := act 0 f m + A * row (sb_src g) (idx m) + mixed g (idx m)
  have hu : Deg c u := .add (e ▸ ((deg_act h hf hk).mono h1).add ((deg_dev _ _).mono ((len_step h hs _ hk.1).trans h2))) h3
  have e2 (t a) : nm_Total t g f p k (uses g (idx m)) a =
      6 / nm_range (2 * t) * nm_Conv (2 * t) f (idx m) a + nm_Act (2 * t + 1) (sb_src g) p k a + co a u := by
    rw [nm_Total, hi, ← co_pauli h hf, Act_zero h hf hp hk.1 e, Value_zero, ← co_mixed h hg, co_add, co_add]
  have e3 (a) : co a (res g m) = nm_Conv 0 f (idx m) a + nm_Act 1 (sb_src g) p k a + co a u := by
    rw [Conv_eq two_pos, Act_one h hs hp hk.1 e, res, e1]
    --> ⊢ (co a) (full f m 1 + mixed g (idx m) + (full (sb_src g) m 2 - scalar 1 * full (sb_src g) m 3)) = (co a) (scalar 0 * row f (idx m)) + (co a) (scalar 1 * act 1 (sb_src g) m) + (co a) u
    simp only [u, full, zero_sub, mul_neg, sub_neg_eq_add, co_add]
    --> ⊢ (co a) (act 0 f m) + (co a) (scalar 0 * row f (idx m)) + (co a) (mixed g (idx m)) + ((co a) (A * row (sb_src g) (idx m)) + …) = (co a) (scalar 0 * row f (idx m)) + (co a) (scalar 1 * act 1 (sb_src g) m) + ((co a) (act 0 f m) + (co a) (A * row (sb_src g) (idx m)) + (co a) (mixed g (idx m)))
    ring1
  have h4 := (((tail_Conv h hf two_pos hc.le _).add (tail_Act h hs hc.le)).congr (fun a ha => (e3 a).trans (add_eq_left.2 (hu a ha))) rfl).2
  --> h4 : ∑ k ∈ Ico c 480, (fun a => (co a) (res g m)) k ^ 2 ≤ (nm_Conv (0 + 2) f (idx m) c + -nm_Act 3 (sb_src g) p k c) ^ 2
  rw [(deg_res h hg m).parseval, ← sum_range_add_sum_Ico _ hc.le, mul_add, mul_sum]
  --> ⊢ ∑ i ∈ range c, nm_unit g ^ 2 * sb_wt i ((co i) (res g m) * (co i) (res g m)) + nm_unit g ^ 2 * ∑ k ∈ Ico c 480, sb_wt k ((co k) (res g m) * (co k) (res g m)) ≤ …
  refine (add_le_add (sum_le_sum fun a ha => le_of_eq ?_) ?_).trans ((sum_range_succ ..).ge.trans H)
  --> a : ℕ;  ha : a ∈ range c
  --> ⊢ nm_unit g ^ 2 * sb_wt a ((co a) (res g m) * (co a) (res g m)) = sb_wt (a + 1 - c + a) ((nm_unit g * nm_Total (a + 1 - c) g f p k (uses g (idx m)) a) ^ 2)
  · rw [Nat.sub_eq_zero_of_le (mem_range.1 ha), e2, e3, wt_eq, wt_eq, nm_range, if_pos rfl, Nat.zero_add]
    --> ⊢ nm_unit g ^ 2 * (wt a * ((nm_Conv 0 f (idx m) a + nm_Act 1 (sb_src g) p k a + (co a) u) * (nm_Conv 0 f (idx m) a + nm_Act 1 (sb_src g) p k a + (co a) u))) = wt a * (nm_unit g * (6 / 6 * nm_Conv (2 * 0) f (idx m) a + nm_Act (2 * 0 + 1) (sb_src g) p k a + (co a) u)) ^ 2
    ring1
  --> ⊢ … ≤ sb_wt (c + 1 - c + c) ((nm_unit g * nm_Total (c + 1 - c) g f p k (uses g (idx m)) c) ^ 2)
  have h5 (a) (x : ℝ) : sb_wt a (x * x) ≤ 2 * x ^ 2 := by
    rw [sq, two_mul]
    --> ⊢ sb_wt a (x * x) ≤ x * x + x * x
    exact iteInduction (motive := (· ≤ _)) (fun _ => le_add_of_nonneg_right (mul_self_nonneg x)) fun _ => le_rfl
  grw [sum_le_sum fun a _ => h5 a _, ← mul_sum, h4, Nat.add_sub_cancel_left, e2, hu c le_rfl, sb_wt, if_neg (Nat.add_pos_left one_pos c).ne',
    nm_range, if_neg (by decide), if_pos rfl]
  --> ⊢ nm_unit g ^ 2 * (2 * (nm_Conv (0 + 2) f (idx m) c + -nm_Act 3 (sb_src g) p k c) ^ 2) ≤ (nm_unit g * (6 / -6 * nm_Conv (2 * 1) f (idx m) c + nm_Act (2 * 1 + 1) (sb_src g) p k c + 0)) ^ 2 + (nm_unit g * (6 / -6 * nm_Conv (2 * 1) f (idx m) c + nm_Act (2 * 1 + 1) (sb_src g) p k c + 0)) ^ 2
  exact le_of_eq (by ring1)

theorem mem_fan {z : ℕ × ℕ} : z ∈ fan g ↔ z.1 < sb_N ∧ z.1 < sb_reach g ∧ Top (st z.1) z.2 := by
  have := (relation h hg).2.2.2.1
  --> this : sb_reach g ≤ sb_N
  rw [and_congr_right fun H => and_congr_right' (top_iff h H), fan, mem_filter, mem_product, mem_range, mem_range]
  --> ⊢ (z.1 < sb_reach g ∧ z.2 < sb_K + 1) ∧ sb_top z.1 ≤ z.2 ↔ z.1 < sb_N ∧ z.1 < sb_reach g ∧ z.2 ≤ sb_K ∧ sb_top z.1 ≤ z.2
  omega

theorem eq_zero_of_notMem (hm : m ∉ reach g) (hf : f < sb_F) (hr : sb_rows f ≤ sb_reach g) : row f (idx m) = 0 ∧ ∀ t, act t f m = 0 := by
  obtain ⟨m, k, hk, rfl⟩ := exists_top m
  --> k : ℕ;  hk : Top m k;  hm : m + step k ∉ reach g
  --> ⊢ row f (idx (m + step k)) = 0 ∧ ∀ (t : ℕ), act t f (m + step k) = 0
  have H : sb_reach g ≤ idx m := le_of_not_gt fun H =>
    have ⟨h1, h2⟩ := st_idx (H.trans_le (relation h hg).2.2.2.1).ne
    hm (mem_image.2 ⟨(idx m, k), (mem_fan h hg).2 ⟨h1, H, by rwa [h2]⟩, by rw [h2]⟩)
  have := (len_eq_zero (hr.trans H)).le
  --> this : sb_len f (idx m) ≤ 0
  exact ⟨((deg_row _ _).mono ((len_step h hf m hk.1).trans this)).eq_zero, fun t => ((deg_act h hf hk).mono this).eq_zero⟩

theorem res_eq_zero (hm : m ∉ reach g) : res g m = 0 := by
  obtain ⟨-, hs, -, -, h1, h2, -⟩ := relation h hg
  --> hs : sb_src g < sb_F;  h1 : sb_rows g ≤ sb_reach g;  h2 : sb_rows (sb_src g) ≤ sb_reach g
  simp only [res, full, mixed_eq_zero h hg fun l hl hr => (eq_zero_of_notMem h hg hm hl hr).1, eq_zero_of_notMem h hg hm hg h1,
    eq_zero_of_notMem h hg hm hs h2, mul_zero, add_zero, sub_zero, smul_zero]

theorem le_norm : 2 * co 0 (square g) ≤ sb_norm g := by
  have h1 := (relation h hg).2.2.2.1
  --> h1 : sb_reach g ≤ sb_N
  have h2 := (scales h hg).1.1
  --> h2 : 0 < nm_scale g
  have inj : Set.InjOn (fun z : ℕ × ℕ => st z.1 + step z.2) (fan g) := fun z hz w hw e => by
    --> z : ℕ × ℕ;  hz : z ∈ ↑(fan g);  w : ℕ × ℕ;  hw : w ∈ ↑(fan g)
    --> e : (fun z => st z.1 + step z.2) z = (fun z => st z.1 + step z.2) w  ⊢ z = w
    obtain ⟨h1, -, h2⟩ := (mem_fan h hg).1 hz
    --> h1 : z.1 < sb_N;  h2 : Top (st z.1) z.2
    obtain ⟨h3, -, h4⟩ := (mem_fan h hg).1 hw
    --> h3 : w.1 < sb_N;  h4 : Top (st w.1) w.2
    have := (h4.le h2.1 e.symm).antisymm (h2.le h4.1 e)
    --> this : z.2 = w.2
    exact Prod.ext (st_inj h h1 h3 (by simpa only [this, add_left_inj] using e)) this
  simp only [sb_norm, nm_block, mul_div_assoc]
  --> ⊢ 2 * (co 0) (square g) ≤ 2 * ((∑ j ∈ range (sb_N / 64 + 1), ∑ p ∈ range (min 64 (sb_reach g - 64 * j)), nm_fan g (64 * j + p)) / nm_unit g ^ 2)
  refine mul_le_mul_of_nonneg_left ((le_div_iff₀' (by unfold nm_unit; positivity)).2 ?_) zero_le_two
  --> ⊢ nm_unit g ^ 2 * (co 0) (square g) ≤ ∑ j ∈ range (sb_N / 64 + 1), …
  rw [sum_blocks (nm_fan g) (h1.trans (Nat.lt_mul_div_succ _ (by decide)).le), square, reach, sum_image inj, co_sum, mul_sum,
    sum_finset_product _ (range (sb_reach g)) (fun p => Ico (sb_top p) (sb_K + 1)) fun z => by
      --> z : ℕ × ℕ  ⊢ z ∈ fan g ↔ z.1 ∈ range (sb_reach g) ∧ z.2 ∈ Ico (sb_top z.1) (sb_K + 1)
      rw [fan, mem_filter, mem_product, mem_Ico, mem_range, mem_range, and_right_comm, and_assoc]]
  --> ⊢ ∑ c ∈ range (sb_reach g), ∑ a ∈ Ico (sb_top c) (sb_K + 1), nm_unit g ^ 2 * (co 0) ((Boson.fact (st (c, a).1 + step (c, a).2))⁻¹ • (res g (st (c, a).1 + step (c, a).2) * res g (st (c, a).1 + step (c, a).2))) ≤ ∑ i ∈ range (sb_reach g), nm_fan g i
  refine sum_le_sum fun p hp => ?_
  --> p : ℕ;  hp : p ∈ range (sb_reach g)
  --> ⊢ ∑ a ∈ Ico (sb_top p) (sb_K + 1), nm_unit g ^ 2 * (co 0) ((Boson.fact (st (p, a).1 + step (p, a).2))⁻¹ • (res g (st (p, a).1 + step (p, a).2) * res g (st (p, a).1 + step (p, a).2))) ≤ nm_fan g p
  replace hp := (mem_range.1 hp).trans_le h1
  --> hp : p < sb_N
  unfold nm_fan
  --> ⊢ … ≤ have f := if sb_alpha g = 0 then sb_src 0 else g; have P := nm_row f p; have Q := nm_row (sb_src g) p; have term := fun k => have m := if k = 0 then 1 else sb_occ p (k - 1) + 1; if m = 1 then nm_piece g f P Q p k else nm_piece g f P Q p k / ↑m; sb_inv p * ∑ k ∈ range (sb_K + 1 - sb_top p), term (sb_top p + k)
  extract_lets f P Q term
  --> f P Q : ℕ;  term : ℕ → ℝ
  --> ⊢ ∑ a ∈ Ico (sb_top p) (sb_K + 1), nm_unit g ^ 2 * (co 0) ((Boson.fact (st (p, a).1 + step (p, a).2))⁻¹ • (res g (st (p, a).1 + step (p, a).2) * res g (st (p, a).1 + step (p, a).2))) ≤ sb_inv p * ∑ k ∈ range (sb_K + 1 - sb_top p), term (sb_top p + k)
  rw [← sum_Ico_eq_sum_range, mul_sum]
  --> ⊢ … ≤ ∑ i ∈ Ico (sb_top p) (sb_K + 1), sb_inv p * term i
  refine sum_le_sum fun k hk => ?_
  --> k : ℕ;  hk : k ∈ Ico (sb_top p) (sb_K + 1)
  --> ⊢ nm_unit g ^ 2 * (co 0) ((Boson.fact (st (p, k).1 + step (p, k).2))⁻¹ • (res g (st (p, k).1 + step (p, k).2) * res g (st (p, k).1 + step (p, k).2))) ≤ sb_inv p * term k
  replace hk := (top_iff h hp).2 ((mem_Ico.1 hk).symm.imp_left Nat.le_of_lt_succ)
  --> hk : Top (st p) k
  have := mul_le_mul_of_nonneg_left (mean_le h hg hp hk rfl) (inv_pos.2 (Boson.fact_pos (st p + step k))).le
  --> this : (Boson.fact (st p + step k))⁻¹ * (nm_unit g ^ 2 * (co 0) (res g (st p + step k) * res g (st p + step k))) ≤ (Boson.fact (st p + step k))⁻¹ * nm_piece g (own g) (nm_row (own g) p) (nm_row (sb_src g) p) p k
  rw [co_smul, mul_left_comm, show term k = _ / _ from ite_eq_right_iff.2 fun H => by rw [H, Nat.cast_one, div_one]]
  --> ⊢ … * (nm_unit g ^ 2 * (co 0) …) ≤ sb_inv p * (nm_piece g f P Q p k / ↑(if k = 0 then 1 else sb_occ p (k - 1) + 1))
  exact this.trans_eq (by rw [fact_step p hk.1, mul_comm_div]; /-> ⊢ sb_inv p * (nm_piece g (own g) (nm_row (own g) p) (nm_row (sb_src g) p) p k / …) = sb_inv p * (nm_piece g f P Q p k / ↑(if k = 0 then 1 else sb_occ p (k - 1) + 1)) -/ rfl)

theorem deg_square : Deg 960 (square g) := .sum fun n _ => ((deg_res h hg n).mul (deg_res h hg n)).smul _

end

end QSK.Kern
end

section -- Ref.Rep
/-! The relation between a vector and its entries. -/

namespace QSK.Kern

noncomputable section

open Polynomial Finset Numerics Boson Problem RealInnerProductSpace

def ent (σ : Bool) (n : Occ) (p : Pol sb_K) : ℝ := sign σ ^ n.degree * fact n * MvPolynomial.coeff n p

section

variable (σ : Bool) (n : Occ) (p q : Pol sb_K) (k : Fin sb_K)

theorem ent_add : ent σ n (p + q) = ent σ n p + ent σ n q := by simp only [ent, MvPolynomial.coeff_add, mul_add]

theorem ent_sub : ent σ n (p - q) = ent σ n p - ent σ n q := by simp only [ent, MvPolynomial.coeff_sub, mul_sub]

theorem ent_smul (r : ℝ) : ent σ n (r • p) = r * ent σ n p := by
  rw [ent, ent, MvPolynomial.coeff_smul, smul_eq_mul, mul_left_comm]

theorem ent_sum {ι : Type} (s : Finset ι) (p : ι → Pol sb_K) : ent σ n (∑ i ∈ s, p i) = ∑ i ∈ s, ent σ n (p i) := by
  simp only [ent, MvPolynomial.coeff_sum, mul_sum]

theorem ent_pderiv : ent σ n (MvPolynomial.pderiv k p) = sign σ * ent σ (n + step (k + 1)) p := by
  rw [ent, ent, step_succ, MvPolynomial.coeff_pderiv, fact_succ, map_add, Finsupp.degree_single]
  --> ⊢ sign σ ^ Finsupp.degree n * fact n * (MvPolynomial.coeff (n + fun₀ | k => 1) p * (↑(n k) + 1)) = sign σ * (sign σ ^ (Finsupp.degree n + 1) * (fact n * (↑(n k) + 1)) * MvPolynomial.coeff (n + fun₀ | k => 1) p)
  linear_combination -(sign σ ^ n.degree * fact n * MvPolynomial.coeff (n + .single k 1) p * (n k + 1)) * sign_sq σ

theorem ent_X : ent σ n (.X k * p) = n k * (sign σ * ent σ (n - step (k + 1)) p) := by
  by_cases H : n k = 0
  --> H : n k = 0
  · simp [ent, MvPolynomial.coeff_X_mul', H]
  --> H : ¬n k = 0
  obtain ⟨m, rfl⟩ := exists_parent H
  --> m : Occ;  H : ¬(m + step (↑k + 1)) k = 0
  --> ⊢ ent σ (m + step (↑k + 1)) (MvPolynomial.X k * p) = ↑((m + step (↑k + 1)) k) * (sign σ * ent σ (m + step (↑k + 1) - step (↑k + 1)) p)
  rw [add_tsub_cancel_right, ent, ent, step_succ, mul_comm _ p, MvPolynomial.coeff_mul_X, fact_succ, map_add, Finsupp.degree_single,
    Finsupp.add_apply, Finsupp.single_eq_same, Nat.cast_succ]
  --> ⊢ sign σ ^ (Finsupp.degree m + 1) * (fact m * (↑(m k) + 1)) * MvPolynomial.coeff m p = (↑(m k) + 1) * (sign σ * (sign σ ^ Finsupp.degree m * fact m * MvPolynomial.coeff m p))
  ring

end

/-- `x` is the value at `y` of the family with parity `e` whose upper half has the entries `P`. -/
def Rep (y : ℝ) (e : ℕ) (P : Occ → ℝ[X]) (x : Fock sb_K) : Prop :=
  ∀ σ n, ent σ n (x σ) = sign σ ^ e * (P n).eval (pt y σ)

theorem eval_pauli (f : ℕ) (n : Occ) (y : ℝ) (σ : Bool) :
    (pauli f n).eval (pt y σ) = (-1) ^ (sb_odd f + n.degree) * (row f (idx n)).eval (pt y !σ) := by
  nth_rw 1 [(deg_row f _).expand]
  --> ⊢ eval (pt y σ) (pauli f n) = … * eval (pt y !σ) (poly (sb_len f (idx n)) fun x => (co x) (row f (idx n)))
  simp only [pauli, eval_poly, Cheb.series, mul_sum, sign_not, wt_eq, mul_pow]
  --> ⊢ ∑ x ∈ range (sb_len f (idx n)), sign σ ^ x * (wt x * ((-1) ^ (sb_odd f + Finsupp.degree n + x) * (co x) (row f (idx n)))) * Cheb.T 0 x y = ∑ i ∈ range (sb_len f (idx n)), … * ((-1) ^ i * sign σ ^ i * (wt i * (co i) (row f (idx n))) * Cheb.T 0 i y)
  exact sum_congr rfl fun k _ => by ring

namespace Rep

variable {y : ℝ} {e e' f : ℕ} {P Q : Occ → ℝ[X]} {x x' : Fock sb_K}

theorem parity (hx : Rep y e P x) (H : e % 2 = e' % 2) : Rep y e' P x := fun σ n => by rw [hx, sign_pow σ H]

theorem add (hx : Rep y e P x) (hx' : Rep y e Q x') : Rep y e (fun n => P n + Q n) (x + x') := fun σ n => by
  --> ⊢ ent σ n ((x + x').ofLp σ) = sign σ ^ e * eval (pt y σ) ((fun n => P n + Q n) n)
  rw [PiLp.add_apply, ent_add, hx, hx', eval_add, mul_add]

theorem sub (hx : Rep y e P x) (hx' : Rep y e Q x') : Rep y e (fun n => P n - Q n) (x - x') := fun σ n => by
  --> ⊢ ent σ n ((x - x').ofLp σ) = sign σ ^ e * eval (pt y σ) ((fun n => P n - Q n) n)
  rw [PiLp.sub_apply, ent_sub, hx, hx', eval_sub, mul_sub]

theorem smul {r : ℝ} (hx : r ≠ 0 → Rep y e P x) : Rep y e (fun n => r • P n) (r • x) := fun σ n => by
  --> ⊢ ent σ n ((r • x).ofLp σ) = sign σ ^ e * eval (pt y σ) ((fun n => r • P n) n)
  rw [PiLp.smul_apply, ent_smul, eval_smul, smul_eq_mul, mul_left_comm]
  --> ⊢ r * ent σ n (x.ofLp σ) = r * (sign σ ^ e * eval (pt y σ) (P n))
  exact mul_eq_mul_left_iff.2 (or_iff_not_imp_right.2 (hx · σ n))

theorem sum {s : Finset ℕ} {P : ℕ → Occ → ℝ[X]} {x : ℕ → Fock sb_K} (hx : ∀ i ∈ s, Rep y e (P i) (x i)) :
    Rep y e (fun n => ∑ i ∈ s, P i n) (∑ i ∈ s, x i) := fun σ n => by
  --> ⊢ ent σ n ((∑ i ∈ s, x i).ofLp σ) = sign σ ^ e * eval (pt y σ) ((fun n => ∑ i ∈ s, P i n) n)
  rw [WithLp.ofLp_sum, Finset.sum_apply, ent_sum, eval_finsetSum, mul_sum]
  --> ⊢ ∑ i ∈ s, ent σ n ((x i).ofLp σ) = ∑ i ∈ s, sign σ ^ e * eval (pt y σ) (P i n)
  exact sum_congr rfl fun i hi => hx i hi σ n

theorem gam (hx : Rep y e P x) : Rep y e (fun n => scalar 1 * P n) (Cheb.series 0 64 sb_g y • x) := fun σ n => by
  --> ⊢ ent σ n ((Cheb.series 0 64 sb_g y • x).ofLp σ) = sign σ ^ e * eval (pt y σ) ((fun n => scalar 1 * P n) n)
  rw [PiLp.smul_apply, ent_smul, hx, eval_mul, eval_gam, mul_left_comm]

theorem dev (hx : Rep y e P x) : Rep y (e + 1) (fun n => A * P n) (dev (0.989 * (2 * y - 1)) x) := fun σ n => by
  --> ⊢ ent σ n (((Boson.dev (0.989 * (2 * y - 1))) x).ofLp σ) = sign σ ^ (e + 1) * eval (pt y σ) ((fun n => A * P n) n)
  rw [dev_apply, ent_smul, hx, eval_mul, eval_A]
  --> ⊢ sign σ * eval (pt y σ) A * (sign σ ^ e * eval (pt y σ) (P n)) = sign σ ^ (e + 1) * (eval (pt y σ) A * eval (pt y σ) (P n))
  ring

theorem field (hx : Rep y e (fun n => row f (idx n)) x) (σ : Bool) (n : Occ) :
    ent σ n (field (sb_v ·) (x σ)) = sign σ ^ (e + 1) * (0 - act 1 f n).eval (pt y σ) := by
  simp only [field_apply, ent_sum, ent_smul, ent_add, ent_X, ent_pderiv, hx σ, act, edge, couple, one_ne_zero, if_false, add_zero,
    sub_zero, zero_sub, ← sum_add_distrib, ← sum_neg_distrib, eval_finsetSum, eval_neg, eval_add, eval_smul, smul_eq_mul, mul_sum]
  --> ⊢ ∑ x, sb_v ↑x * (↑(n x) * (sign σ * (sign σ ^ e * eval (pt y σ) (row f (idx (n - step (↑x + 1)))))) + sign σ * (sign σ ^ e * eval (pt y σ) (row f (idx (n + step (↑x + 1)))))) = ∑ i, sign σ ^ (e + 1) * -(↑(n i) * (-sb_v ↑i * eval (pt y σ) (row f (idx (n - step (↑i + 1))))) + -sb_v ↑i * eval (pt y σ) (row f (idx (n + step (↑i + 1)))))
  exact sum_congr rfl fun k _ => by ring

theorem number (hx : Rep y e (fun n => row f (idx n)) x) (σ : Bool) (n : Occ) :
    ent σ n (number (sb_Om · ·) (x σ)) = sign σ ^ e * (act 0 f n + pauli f n - A * act 1 f n).eval (pt y σ) := by
  have : act 0 f n + pauli f n - A * act 1 f n =
      ∑ k, (n k : ℝ) • ∑ l : Fin sb_K, sb_Om k l • row f (idx (n - step (k + 1) + step (l + 1))) := by
    simp only [act, edge, couple, one_ne_zero, if_false, if_true, add_zero, sub_zero, mul_add, mul_sum, mul_smul_comm, smul_add, sum_add_distrib]
    --> ⊢ ∑ x, ↑(n x) • -sb_v ↑x • (A * row f (idx (n - step (↑x + 1)))) + ∑ x, ↑(n x) • ∑ l, sb_Om ↑x ↑l • row f (idx (n - step (↑x + 1) + step (↑l + 1))) + (∑ l, -sb_v ↑l • (A * row f (idx (n + step (↑l + 1)))) - pauli f n) + pauli f n - (∑ x, ↑(n x) • -sb_v ↑x • (A * row f (idx (n - step (↑x + 1)))) + ∑ x, -sb_v ↑x • (A * row f (idx (n + step (↑x + 1))))) = …
    ring
  simp only [this, number_apply, ent_sum, ent_smul, ent_X, ent_pderiv, ← mul_assoc (sign σ) (sign σ), ← sq, sign_sq, hx σ,
    eval_finsetSum, eval_smul, smul_eq_mul, mul_sum]
  --> ⊢ ∑ x, ∑ x_1, sb_Om ↑x ↑x_1 * (↑(n x) * (1 * (sign σ ^ e * eval (pt y σ) (row f (idx (n - step (↑x + 1) + step (↑x_1 + 1))))))) = ∑ x, ∑ i, sign σ ^ e * (↑(n x) * (sb_Om ↑x ↑i * eval (pt y σ) (row f (idx (n - step (↑x + 1) + step (↑i + 1))))))
  exact sum_congr rfl fun k _ => sum_congr rfl fun l _ => by ring

theorem flip (hx : Rep y (sb_odd f) (fun n => row f (idx n)) x) (σ : Bool) (n : Occ) :
    ent σ n (x !σ) = sign σ ^ sb_odd f * (pauli f n).eval (pt y σ) := by
  have (p : Pol sb_K) : ent σ n p = (-1) ^ n.degree * ent (!σ) n p := by simp [ent, sign_not, ← mul_assoc, ← mul_pow]
  rw [this, hx, eval_pauli, sign_not, mul_pow]
  --> ⊢ (-1) ^ Finsupp.degree n * ((-1) ^ sb_odd f * sign σ ^ sb_odd f * eval (pt y !σ) ((fun n => row f (idx n)) n)) = sign σ ^ sb_odd f * ((-1) ^ (sb_odd f + Finsupp.degree n) * eval (pt y !σ) (row f (idx n)))
  ring

theorem op (hx : Rep y (sb_odd f) (fun n => row f (idx n)) x) (h : Ref.Facts) :
    Rep y (sb_odd f) (fun n => act 0 f n + scalar 0 * row f (idx n))
      (Cheb.series 0 240 sb_e y • x - (Ref.bath h).ham (Cheb.series 0 240 sb_y y) (0.989 * (2 * y - 1)) x) := fun σ n => by
  --> ⊢ ent σ n ((Cheb.series 0 240 sb_e y • x - ((Ref.bath h).ham (Cheb.series 0 240 sb_y y) (0.989 * (2 * y - 1))) x).ofLp σ) = sign σ ^ sb_odd f * eval (pt y σ) ((fun n => act 0 f n + scalar 0 * row f (idx n)) n)
  simp only [PiLp.sub_apply, PiLp.smul_apply, Modes.ham_apply, Ref.bath, ent_sub, ent_add, ent_smul, hx.field, hx.number, hx.flip, hx σ,
    eval_add, eval_sub, eval_mul, eval_zero, eval_W, eval_A]
  linear_combination sign σ ^ sb_odd f * A.eval (pt y σ) * (act 1 f n).eval (pt y σ) * sign_sq σ

theorem inner (hx : Rep y e P x) (hx' : Rep y e' Q x') {s : Finset Occ} (hs : ∀ n ∉ s, P n = 0) :
    ⟪x, x'⟫ = ∑ σ, sign σ ^ (e + e') * (∑ n ∈ s, (fact n)⁻¹ • (Q n * P n)).eval (pt y σ) := by
  refine (PiLp.inner_apply ..).trans (sum_congr rfl fun σ _ => ?_)
  --> σ : Bool;  x✝ : σ ∈ univ
  --> ⊢ ⟪x.ofLp σ, x'.ofLp σ⟫ = sign σ ^ (e + e') * eval (pt y σ) (∑ n ∈ s, (fact n)⁻¹ • (Q n * P n))
  have h0 : sign σ ≠ 0 := by cases σ <;> simp [sign]
  rw [inner_eq_sum (s := s) fun n hn => by_contra fun H => MvPolynomial.mem_support_iff.1 hn <| by
    --> n : Fin sb_K →₀ ℕ;  hn : n ∈ MvPolynomial.support (x.ofLp σ);  H : n ∉ s
    --> ⊢ MvPolynomial.coeff n (x.ofLp σ) = 0
    simpa [ent, hs n H, h0, (fact_pos n).ne'] using hx σ n, eval_finsetSum, mul_sum]
  --> ⊢ ∑ n ∈ s, fact n * (MvPolynomial.coeff n (x.ofLp σ) * MvPolynomial.coeff n (x'.ofLp σ)) = ∑ i ∈ s, sign σ ^ (e + e') * eval (pt y σ) ((fact i)⁻¹ • (Q i * P i))
  refine sum_congr rfl fun n _ => ?_
  --> n : Fin sb_K →₀ ℕ;  x✝ : n ∈ s  ⊢ … = sign σ ^ (e + e') * eval (pt y σ) ((fact n)⁻¹ • (Q n * P n))
  have := congr((fact n)⁻¹ * ($(hx σ n) * $(hx' σ n)))
  --> this : (fact n)⁻¹ * (ent σ n (x.ofLp σ) * ent σ n (x'.ofLp σ)) = (fact n)⁻¹ * (sign σ ^ e * eval (pt y σ) (P n) * (sign σ ^ e' * eval (pt y σ) (Q n)))
  rw [ent, ent, mul_mul_mul_comm, mul_mul_mul_comm (sign σ ^ _), ← mul_pow, ← sq, sign_sq, one_pow, one_mul, mul_assoc (fact n),
    inv_mul_cancel_left₀ (fact_pos n).ne'] at this
  --> this : fact n * (MvPolynomial.coeff n (x.ofLp σ) * MvPolynomial.coeff n (x'.ofLp σ)) = …
  rw [this, eval_smul, eval_mul, smul_eq_mul]
  --> ⊢ (fact n)⁻¹ * (sign σ ^ e * eval (pt y σ) (P n) * (sign σ ^ e' * eval (pt y σ) (Q n))) = sign σ ^ (e + e') * ((fact n)⁻¹ * (eval (pt y σ) (Q n) * eval (pt y σ) (P n)))
  ring

end Rep

end

end QSK.Kern
end

section -- Ref.Kernel
/-! The trial vectors of `Ref/Num.py`, and what that program computes about them.

With `sb_F = 2 * J + 5`, the families and their relations (`relations` in num/sb/pack.py) are
* `0`: `ψ`, with `op ψ`. `1`: a short copy `ψ'`, with `ψ - ψ'`. `2`: the Krylov remainder `R`, with `A' ψ' + ∑ M w - R`.
* `3`: `w 0`, with `op (w 0) + A' ψ'`. `3 + j`: `w j`, with `op (w j) + ∑ M w + R`.
* `3 + J + j`: `-ζ' j`, with `A' (w j) - op (ζ' j)`. The last two are zero, with zero and with `R`.

At `t = ω / (3 + ω)`, `sb_resp j f t` is approximately the coefficient
* of `vec f` in `x / fall`, `x' / fall`, `ζ / fall` (`j = 0, 1, 2`) for the source `A' ψ'`,
* of `rel f` in `res`, `res'`, `dual / fall` (`j = 3, 4, 5`),
* of mode `f` in `φ / fall`, `φ' / fall` (`j = 6, 7`). -/

namespace QSK.Ref

noncomputable section

open Boson Numerics Finset Cheb RealInnerProductSpace Problem Kern

def vec (f : ℕ) (y : ℝ) : Fock sb_K := .toLp 2 fun σ => ∑ i ∈ range sb_N,
  (row f i).eval (pt y σ) • MvPolynomial.monomial (st i) (sign σ ^ (sb_odd f + (st i).degree) / fact (st i))

def gam (y : ℝ) : ℝ := series 0 64 sb_g y

def trial (h : Facts) (y : ℝ) : Trial (bath h) := ⟨0.989 * (2 * y - 1), series 0 240 sb_y y, series 0 240 sb_e y, vec 0 y⟩

/-- `B`. -/
def bias : Fock sb_K →ₗ[ℝ] Fock sb_K where
  toFun x := .toLp 2 fun σ => field (sb_v ·) (x σ)
  map_add' _ _ := PiLp.ext fun _ => map_add ..
  map_smul' c x := PiLp.ext fun σ => (field _).map_smul c (x σ)

variable (h : Facts) {t f g N : ℕ}

def oper (y : ℝ) : ℕ → Fock sb_K →ₗ[ℝ] Fock sb_K
  | 0 => .id
  | 1 => (trial h y).op
  | 2 => dev (trial h y).m
  | _ => bias

def rel (g : ℕ) (y : ℝ) : Fock sb_K :=
  (sb_alpha g : ℝ) • (trial h y).op (vec g y) + ∑ l ∈ range sb_F, sb_M g l • vec l y +
    (dev (trial h y).m (vec (sb_src g) y) - gam y • bias (vec (sb_src g) y))

include h

theorem one_lt_F : 1 < sb_F := h.2.2.2.1.1

theorem src_lt (hg : g < sb_F) : sb_src g < sb_F := (relation h hg).2.1

omit h in
theorem vec_eq_zero (hf : sb_rows f = 0) (y : ℝ) : vec f y = 0 := by
  simp only [vec, row_eq_zero (hf.trans_le (Nat.zero_le _)), Polynomial.eval_zero, zero_smul, sum_const_zero]
  --> ⊢ (WithLp.toLp 2 fun σ => 0) = 0
  rfl

theorem rep_vec (hf : f < sb_F) (y : ℝ) : Rep y (sb_odd f) (fun n => row f (idx n)) (vec f y) := fun σ n => by
  --> ⊢ ent σ n ((vec f y).ofLp σ) = sign σ ^ sb_odd f * Polynomial.eval (pt y σ) ((fun n => row f (idx n)) n)
  simp only [vec, ent_sum, ent_smul]
  --> ⊢ ∑ x ∈ range sb_N, Polynomial.eval (pt y σ) (row f x) * ent σ n ((MvPolynomial.monomial (st x)) (sign σ ^ (sb_odd f + Finsupp.degree (st x)) / fact (st x))) = sign σ ^ sb_odd f * Polynomial.eval (pt y σ) (row f (idx n))
  simp only [ent, MvPolynomial.coeff_monomial]
  --> ⊢ ∑ x ∈ range sb_N, Polynomial.eval (pt y σ) (row f x) * (sign σ ^ Finsupp.degree n * fact n * if st x = n then … / fact (st x) else 0) = …
  have h0 (H : sb_N ≤ idx n) := row_eq_zero ((rows_le h hf).trans H)
  --> h0 : sb_N ≤ idx n → row f (idx n) = 0
  rw [sum_eq_single (idx n) (fun i hi H => by rw [if_neg fun e => H (by rw [← e, idx_st h (mem_range.1 hi)]), mul_zero, mul_zero])
    fun H => by rw [h0 (by simpa using H), Polynomial.eval_zero, zero_mul]]
  --> ⊢ … * (sign σ ^ Finsupp.degree n * fact n * if st (idx n) = n then sign σ ^ (sb_odd f + Finsupp.degree (st (idx n))) / fact (st (idx n)) else 0) = sign σ ^ sb_odd f * Polynomial.eval (pt y σ) (row f (idx n))
  obtain H | H := eq_or_ne (idx n) sb_N
  --> H : idx n = sb_N
  · rw [h0 H.ge, Polynomial.eval_zero, zero_mul, mul_zero]
  --> H : idx n ≠ sb_N
  · rw [(st_idx H).2, if_pos rfl, mul_assoc, mul_div_cancel₀ _ (fact_pos n).ne', ← pow_add, sign_pow (m := sb_odd f) σ (by omega), mul_comm]

theorem rep_oper (hg : g < sb_F) (y : ℝ) : ∀ t < 4, Rep y (sb_odd g + t / 2) (full g · t) (oper h y t (vec g y))
  | 0, _ => rep_vec h hg y
  | 1, _ => (rep_vec h hg y).op h
  | 2, _ => (rep_vec h hg y).dev
  | 3, _ => (rep_vec h hg y).field

theorem rep_rel (hg : g < sb_F) (y : ℝ) : Rep y (sb_odd g) (res g) (rel h g y) := by
  obtain ⟨-, hs, ho, -, -, -, H⟩ := relation h hg
  --> hs : sb_src g < sb_F;  ho : sb_odd (sb_src g) + sb_odd g = 1
  --> H : ∀ l < sb_F, sb_need g l = sb_need l g ∧ sb_need g l ≤ 4 ∧ (sb_uses g l = 0 ∨ sb_odd l = sb_odd g ∧ sb_rows l ≤ sb_reach g)
  refine ((Rep.smul fun _ => rep_oper h hg y 1 (by omega)).add (.sum fun l hl => .smul fun hM => ?_)).add
    (((rep_oper h hs y 2 (by omega)).sub (rep_oper h hs y 3 (by omega)).gam).parity (by omega))
  --> l : ℕ;  hl : l ∈ range sb_F;  hM : sb_M g l ≠ 0
  --> ⊢ Kern.Rep y (sb_odd g + 1 / 2) (fun n => row l (idx n)) (vec l y)
  have := (H l (mem_range.1 hl)).2.2.resolve_left fun e => hM (if_pos e)
  --> this : sb_odd l = sb_odd g ∧ sb_rows l ≤ sb_reach g
  exact (rep_vec h (mem_range.1 hl) y).parity (by omega)

theorem oper_comm (y : ℝ) (x x' : Fock sb_K) : ∀ t, ⟪oper h y t x, x'⟫ = ⟪x, oper h y t x'⟫
  | 0 => rfl
  | 1 => Trial.op_symm ..
  | 2 => dev_symm ..
  | _ + 3 => (PiLp.inner_apply ..).trans (sum_congr rfl fun _ _ => field_symm ..)

theorem rel_zero (y : ℝ) : rel h 0 y = (trial h y).op (vec 0 y) := by
  obtain ⟨-, -, h1, -, h2, -, h3, -⟩ := h.2.2.2.1
  --> h1 : sb_alpha 0 = 1;  h2 : sb_rows (sb_src 0) = 0
  --> h3 : ∀ l < sb_F, sb_uses 0 l = 0 ∧ sb_M 1 l = if l = 0 then 1 else if l = 1 then -1 else 0
  rw [rel, h1, vec_eq_zero h2, sum_eq_zero fun l hl => by rw [sb_M, if_pos (h3 l (mem_range.1 hl)).1, zero_smul],
    LinearMap.map_zero, LinearMap.map_zero, smul_zero, sub_zero, add_zero, add_zero, Nat.cast_one, one_smul]

theorem rel_one (y : ℝ) : rel h 1 y = vec 0 y - vec 1 y := by
  obtain ⟨h0, -, -, h1, -, h2, h3, -⟩ := h.2.2.2.1
  --> h0 : 1 < sb_F;  h1 : sb_alpha 1 = 0;  h2 : sb_rows (sb_src 1) = 0
  --> h3 : ∀ l < sb_F, sb_uses 0 l = 0 ∧ sb_M 1 l = if l = 0 then 1 else if l = 1 then -1 else 0
  rw [rel, h1, vec_eq_zero h2, sum_eq_add_of_mem 0 1 (mem_range.2 h0.le) (mem_range.2 h0) zero_ne_one fun l hl H => by
    --> l : ℕ;  hl : l ∈ range sb_F;  H : l ≠ 0 ∧ l ≠ 1  ⊢ sb_M 1 l • vec l y = 0
    rw [(h3 l (mem_range.1 hl)).2, if_neg H.1, if_neg H.2, zero_smul], (h3 0 h0.le).2, (h3 1 h0).2]
  --> ⊢ ↑0 • (trial h y).op (vec 1 y) + ((if 0 = 0 then 1 else if 0 = 1 then -1 else 0) • vec 0 y + (if 1 = 0 then 1 else if 1 = 1 then -1 else 0) • vec 1 y) + ((dev (trial h y).m) 0 - gam y • bias 0) = vec 0 y - vec 1 y
  simp [sub_eq_add_neg]

theorem totalDegree_vec (f : ℕ) (y : ℝ) (σ : Bool) : (vec f y σ).totalDegree ≤ 40 :=
  MvPolynomial.totalDegree_finsetSum_le fun i hi => (MvPolynomial.totalDegree_smul_le ..).trans <|
    (MvPolynomial.totalDegree_monomial_le ..).trans <| (degree_st i).trans_le (quanta_le h (mem_range.1 hi))

theorem eval_row (hf : f < sb_F) (i : ℕ) (y : ℝ) (σ : Bool) :
    (row f i).eval (pt y σ) = series 0 240 (fun k => sign σ ^ k * sb_wt k (sb_x f i k)) y := by
  rw [((deg_row f i).mono (len_le h hf i)).expand, eval_poly]
  --> ⊢ series 0 240 (fun k => sign σ ^ k * sb_wt k ((co k) (row f i))) y = …
  simp only [co_row]

theorem constantCoeff_vec (y : ℝ) (σ : Bool) :
    (vec 0 y σ).constantCoeff = series 0 240 (fun k => sign σ ^ k * sb_wt k (sb_x 0 0 k)) y := by
  have := rep_vec h (one_lt_F h).le y σ (st 0)
  --> this : ent σ (st 0) ((vec 0 y).ofLp σ) = sign σ ^ sb_odd 0 * Polynomial.eval (pt y σ) ((fun n => row 0 (idx n)) (st 0))
  simp only [idx_st h (zero_lt_N h), eval_row h (one_lt_F h).le] at this
  --> this : ent σ (st 0) ((vec 0 y).ofLp σ) = sign σ ^ sb_odd 0 * series 0 240 (fun k => sign σ ^ k * sb_wt k (sb_x 0 0 k)) y
  simpa only [ent, st_zero h, map_zero, fact_zero, h.2.2.2.1.2.1, pow_zero, one_mul, MvPolynomial.constantCoeff_eq] using this

theorem exists_vec_eq (hf : f < sb_F) : ∃ c : ℕ → Fock sb_K, ∀ y, vec f y = ∑ k ∈ range 240, T 0 k y • c k := by
  refine ⟨fun k => .toLp 2 fun σ => ∑ i ∈ range sb_N, (sign σ ^ k * sb_wt k (sb_x f i k)) •
    MvPolynomial.monomial (st i) (sign σ ^ (sb_odd f + (st i).degree) / fact (st i)), fun y => PiLp.ext fun σ => ?_⟩
  --> y : ℝ;  σ : Bool
  --> ⊢ (vec f y).ofLp σ = (∑ k ∈ range 240, T 0 k y • (fun k => WithLp.toLp 2 fun σ => ∑ i ∈ range sb_N, (sign σ ^ k * sb_wt k (sb_x f i k)) • (MvPolynomial.monomial (st i)) (sign σ ^ (sb_odd f + Finsupp.degree (st i)) / fact (st i))) k).ofLp σ
  simp only [vec, eval_row h hf, series, WithLp.ofLp_sum, Finset.sum_apply, PiLp.smul_apply, sum_smul, smul_sum, smul_smul, mul_comm (T _ _ y)]
  --> ⊢ ∑ x ∈ range sb_N, ∑ i ∈ range 240, (sign σ ^ i * sb_wt i (sb_x f x i) * T 0 i y) • (MvPolynomial.monomial (st x)) (sign σ ^ (sb_odd f + Finsupp.degree (st x)) / fact (st x)) = ∑ c ∈ range 240, ∑ x ∈ range sb_N, (sign σ ^ c * sb_wt c (sb_x f x c) * T 0 c y) • (MvPolynomial.monomial (st x)) (sign σ ^ (sb_odd f + Finsupp.degree (st x)) / fact (st x))
  exact sum_comm

attribute [irreducible] vec

theorem norm_rel_sq (hg : g < sb_F) (hN : 960 ≤ N) :
    ∃ c, (fun y => ‖rel h g y‖ ^ 2) = series 0 N c ∧ c 0 ≤ sb_norm g := by
  refine ⟨_, funext fun y => .trans ?_ (((deg_square h hg).mono hN).sum_eval (sb_odd g + sb_odd g) y), ?_⟩
  --> y : ℝ  ⊢ ‖rel h g y‖ ^ 2 = ∑ σ, sign σ ^ (sb_odd g + sb_odd g) * Polynomial.eval (pt y σ) (square g)
  · rw [← real_inner_self_eq_norm_sq]
    --> ⊢ ⟪rel h g y, rel h g y⟫ = ∑ σ, sign σ ^ (sb_odd g + sb_odd g) * Polynomial.eval (pt y σ) (square g)
    exact (rep_rel h hg y).inner (rep_rel h hg y) fun _ => res_eq_zero h hg
  --> ⊢ (if (sb_odd g + sb_odd g + 0) % 2 = 0 then sb_wt 0 (2 * (co 0) (square g)) else 0) ≤ sb_norm g
  · rw [if_pos (by omega), sb_wt, if_pos rfl]
    --> ⊢ 2 * (co 0) (square g) ≤ sb_norm g
    exact le_norm h hg

theorem isPoly_rel (hg : g < sb_F) : IsPoly 960 fun y => ‖rel h g y‖ ^ 2 := by
  obtain ⟨c, e, -⟩ := norm_rel_sq h hg (Nat.le_succ _)
  --> c : ℕ → ℝ;  e : (fun y => ‖rel h g y‖ ^ 2) = series 0 (Nat.succ 960) c
  rw [e]
  --> ⊢ Cheb.IsPoly 960 (series 0 (Nat.succ 960) c)
  exact isPoly_series 0 961 c

theorem coef_rel (hg : g < sb_F) (hN : 960 < N) : coef N (fun y => ‖rel h g y‖ ^ 2) 0 ≤ sb_norm g := by
  obtain ⟨c, e, hc⟩ := norm_rel_sq h hg hN.le
  --> c : ℕ → ℝ;  e : (fun y => ‖rel h g y‖ ^ 2) = series 0 N c;  hc : c 0 ≤ sb_norm g
  rwa [e, coef_series c (by omega)]

end

end QSK.Ref
end

section -- Ref.Gram
/-! `sb_gram` has the coefficients of the inner products, up to `sb_slop`. -/

namespace QSK.Word

noncomputable section

open Polynomial Finset Numerics Kern Boson Problem RealInnerProductSpace Ref

variable {t f g e : ℕ} {y r : ℝ} {x : Fock sb_K} {Q : ℝ[X]}

def lower (x : Fock sb_K) : Fock sb_K := .toLp 2 fun σ => ∑ l : Fin sb_K, sb_v l • MvPolynomial.pderiv l (x σ)

/-- `x`, `U x` and `b x`. -/
def part (y : ℝ) (x : Fock sb_K) : ℕ → Fock sb_K
  | 0 => x
  | 1 => .toLp 2 (fun σ => number (tri · ·) (x σ)) - dev (0.989 * (2 * y - 1)) (lower x) - (1 / 2 : ℝ) • .toLp 2 fun σ => x !σ
  | _ => lower x

def times (y : ℝ) (Q : ℝ[X]) (x : Fock sb_K) : Fock sb_K := .toLp 2 fun σ => Q.eval (pt y σ) • x σ

def both (y : ℝ) (e : ℕ) (P : ℝ[X]) : ℝ := ∑ σ, sign σ ^ e * P.eval (pt y σ)

def gram (f g : ℕ) : ℕ → ℝ[X]
  | 0 => approx 0 f g
  | 1 => approx 1 f g + approx 1 g f + scalar 0 * approx 0 f g
  | 2 => A * approx 0 f g
  | _ => approx 2 f g + approx 2 g f

theorem both_add (P Q : ℝ[X]) : both y e (P + Q) = both y e P + both y e Q := by simp only [both, eval_add, mul_add, sum_add_distrib]

theorem tri_add (k l : Fin sb_K) : sb_Om k l = tri k l + tri l k := by
  have e : sb_Om l k = sb_Om k l := cauchy_symm (sb_lam ·) (sb_v ·) l k
  simp only [tri, gr_Link, gr_K, k.2.ne, l.2.ne, if_false, e, Nat.cast_ite, Nat.cast_one, Nat.cast_ofNat]
  --> ⊢ sb_Om ↑k ↑l = (if ↑k ≤ ↑l then sb_Om ↑k ↑l / if ↑k = ↑l then 2 else 1 else 0) + if ↑l ≤ ↑k then sb_Om ↑k ↑l / if ↑l = ↑k then 2 else 1 else 0
  obtain H | H | H := lt_trichotomy (k : ℕ) l
  --> H : ↑k < ↑l
  · rw [if_pos H.le, if_neg H.ne, if_neg H.not_ge, div_one, add_zero]
  --> H : ↑k = ↑l
  · rw [H, if_pos le_rfl, if_pos rfl, add_halves]
  --> H : ↑l < ↑k
  · rw [if_pos H.le, if_neg H.ne, if_neg H.not_ge, div_one, zero_add]

theorem inner_field (x x' : Fock sb_K) (σ : Bool) : ⟪x σ, field (sb_v ·) (x' σ)⟫ = ⟪x σ, lower x' σ⟫ + ⟪x' σ, lower x σ⟫ := by
  simp only [lower, field_apply, inner_sum, ← sum_add_distrib, real_inner_smul_right, ← mul_add, inner_add_right, ← inner_pderiv]
  --> ⊢ ∑ x_1, sb_v ↑x_1 * (⟪(MvPolynomial.pderiv x_1) (x.ofLp σ), x'.ofLp σ⟫ + ⟪x.ofLp σ, (MvPolynomial.pderiv x_1) (x'.ofLp σ)⟫) = ∑ x_1, sb_v ↑x_1 * (⟪x.ofLp σ, (MvPolynomial.pderiv x_1) (x'.ofLp σ)⟫ + ⟪x'.ofLp σ, (MvPolynomial.pderiv x_1) (x.ofLp σ)⟫)
  exact sum_congr rfl fun l _ => by rw [add_comm, real_inner_comm (x' σ)]

theorem inner_number (p q : Pol sb_K) : ⟪p, number (sb_Om · ·) q⟫ = ⟪p, number (tri · ·) q⟫ + ⟪q, number (tri · ·) p⟫ := by
  simp only [number_apply, inner_sum, real_inner_smul_right, ← inner_pderiv, tri_add, add_mul, sum_add_distrib]
  --> ⊢ ∑ x, ∑ x_1, tri ↑x ↑x_1 * ⟪(MvPolynomial.pderiv x) p, (MvPolynomial.pderiv x_1) q⟫ + ∑ x, ∑ x_1, tri ↑x_1 ↑x * ⟪(MvPolynomial.pderiv x) p, (MvPolynomial.pderiv x_1) q⟫ = ∑ x, ∑ x_1, tri ↑x ↑x_1 * ⟪(MvPolynomial.pderiv x) p, (MvPolynomial.pderiv x_1) q⟫ + ∑ x, ∑ x_1, tri ↑x ↑x_1 * ⟪(MvPolynomial.pderiv x) q, (MvPolynomial.pderiv x_1) p⟫
  exact congrArg _ (sum_comm.trans (sum_congr rfl fun k _ => sum_congr rfl fun l _ => congrArg _ (real_inner_comm ..)))

theorem inner_bias (x x' : Fock sb_K) : ⟪x, bias x'⟫ = ⟪x, lower x'⟫ + ⟪x', lower x⟫ :=
  (sum_congr rfl fun σ _ => inner_field x x' σ).trans sum_add_distrib

theorem rep_lower (hx : Rep y e (fun n => row f (idx n)) x) : Rep y (e + 1) (kids f · sb_v) (lower x) := fun σ n => by
  --> ⊢ ent σ n ((lower x).ofLp σ) = sign σ ^ (e + 1) * eval (pt y σ) ((fun x => kids f x sb_v) n)
  simp only [lower, kids, ent_sum, ent_smul, ent_pderiv, hx σ, eval_finsetSum, eval_smul, smul_eq_mul, mul_sum]
  --> ⊢ ∑ x, sb_v ↑x * (sign σ * (sign σ ^ e * eval (pt y σ) (row f (idx (n + step (↑x + 1)))))) = ∑ i, sign σ ^ (e + 1) * (sb_v ↑i * eval (pt y σ) (row f (idx (n + step (↑i + 1)))))
  exact sum_congr rfl fun k _ => by ring1

theorem rep_part (hx : Rep y (sb_odd f) (fun n => row f (idx n)) x) : ∀ t < 3, Rep y (sb_odd f + t / 2) (entry f · t) (part y x t)
  | 0, _ => hx
  | 2, _ => rep_lower hx
  | 1, _ => by
    --> ⊢ Kern.Rep y (sb_odd f + 1 / 2) (fun x => entry f x 1) (part y x 1)
    refine .sub (e := sb_odd f) (.sub (fun σ n => ?_) ((rep_lower hx).dev.parity (Nat.add_mod_right _ 2))) (.smul fun _ => hx.flip)
    --> σ : Bool;  n : Occ
    --> ⊢ ent σ n ((WithLp.toLp 2 fun σ => (number fun x1 x2 => tri ↑x1 ↑x2) (x.ofLp σ)).ofLp σ) = sign σ ^ sb_odd f * eval (pt y σ) (∑ k, ↑(n k) • kids f (n - step (↑k + 1)) (tri ↑k))
    simp only [kids, number_apply, ent_sum, ent_smul, ent_X, ent_pderiv, ← mul_assoc (sign σ) (sign σ), ← sq, sign_sq, hx σ,
      eval_finsetSum, eval_smul, smul_eq_mul, mul_sum]
    --> ⊢ ∑ x, ∑ x_1, tri ↑x ↑x_1 * (↑(n x) * (1 * (sign σ ^ sb_odd f * eval (pt y σ) (row f (idx (n - step (↑x + 1) + step (↑x_1 + 1))))))) = ∑ x, ∑ i, sign σ ^ sb_odd f * (↑(n x) * (tri ↑x ↑i * eval (pt y σ) (row f (idx (n - step (↑x + 1) + step (↑i + 1))))))
    exact sum_congr rfl fun k _ => sum_congr rfl fun l _ => by ring1

theorem abs_eval_le (hy : y ∈ Set.Icc 0 1) (n : ℕ) (c : ℕ → ℝ) (σ : Bool) : |(poly n c).eval (pt y σ)| ≤ ∑ k ∈ range n, |sb_wt k (c k)| := by
  rw [eval_poly]
  --> ⊢ |Cheb.series 0 n (fun k => sign σ ^ k * sb_wt k (c k)) y| ≤ ∑ k ∈ range n, |sb_wt k (c k)|
  refine (Cheb.abs_series_le hy ..).trans_eq (sum_congr rfl fun k _ => ?_)
  --> k : ℕ;  x✝ : k ∈ range n  ⊢ |sign σ ^ k * sb_wt k (c k)| = |sb_wt k (c k)|
  rw [abs_mul, abs_pow, (abs_pow_eq_one _ two_ne_zero).1 (by rw [sign_sq σ, abs_one]), one_pow, one_mul]

theorem abs_A_le (hy : y ∈ Set.Icc 0 1) (σ : Bool) : |A.eval (pt y σ)| ≤ 2 := by
  have e : |sign σ| = 1 := (abs_pow_eq_one _ two_ne_zero).1 (by rw [sign_sq σ, abs_one])
  rw [← one_mul |_|, ← e, ← abs_mul, ← eval_A]
  --> ⊢ |sign σ - 0.989 * (2 * y - 1)| ≤ 2
  exact (abs_sub_le' e.le (abs_le.2 ⟨by linear_combination 1.978 * hy.1, by linear_combination 1.978 * hy.2⟩)).trans one_add_one_eq_two.le

variable (h : Ref.Facts)

include h

theorem inner_op (x x' : Fock sb_K) : ⟪x, (trial h y).op x'⟫ = ⟪x, part y x' 1⟫ + ⟪x', part y x 1⟫ + ⟪x, times y (scalar 0) x'⟫ := by
  simp only [PiLp.inner_apply, Trial.op_apply, trial, part, times, PiLp.sub_apply, PiLp.smul_apply, Modes.ham_apply, bath, dev_apply, eval_W]
  simp only [inner_sub_right, inner_add_right, real_inner_smul_right, inner_field, inner_number, Fintype.sum_bool, Bool.not_true, Bool.not_false,
    real_inner_comm (x _) (x' _)]
  ring1

variable (hf : f < sb_F) (hg : g < sb_F)

include hf hg

theorem series_gram (hfg : g ≤ f) (ht : t < sb_need f g) (h4 : t < 4) :
    Cheb.series 0 720 (sb_gram t f g) y = both y (sb_odd f + sb_odd g + t / 2) (gram f g t) := by
  have h0 {t f g} (hf : f < sb_F) (hg : g < sb_F) : Deg 480 (approx t f g) := (deg_poly _ _).mono (Nat.add_le_add (len_le h hf 0) (len_le h hg 0))
  have h1 {t} : Deg 720 (approx t f g + approx t g f) := ((h0 hf hg).add (h0 hg hf)).mono (by decide)
  have h2 : ∀ t, Deg 720 (gram f g t)
    | 0 => (h0 hf hg).mono (by decide)
    | 1 => h1.add ((deg_scalar 0).mul (h0 hf hg))
    | 2 => (h0 hf hg).A.mono (by decide)
    | _ + 3 => h1
  --> h2 : ∀ (t : ℕ), Deg 720 (gram f g t)
  rw [both, (h2 t).sum_eval]
  --> ⊢ Cheb.series 0 720 (sb_gram t f g) y = Cheb.series 0 720 (fun k => if (sb_odd f + sb_odd g + t / 2 + k) % 2 = 0 then sb_wt k (2 * (co k) (gram f g t)) else 0) y
  refine congrArg (Cheb.series 0 720 · y) (funext fun k => ite_congr rfl (fun H => congr(sb_wt k (2 * $(?_)))) fun _ => rfl)
  --> k : ℕ;  H : (sb_odd f + sb_odd g + t / 2 + k) % 2 = 0
  --> ⊢ sb_grams t (max f g) (min f g) (k / 2) = (co k) (gram f g t)
  have e (k) := half_eq (k := k) (t := 0) h hf hg hfg
  --> e : ∀ (k : ℕ), gr_half k 0 f g = (co k) (approx 0 f g)
  have h3 : Deg _ (approx 0 f g) := deg_poly _ _
  --> h3 : Deg (sb_len f 0 + sb_len g 0) (approx 0 f g)
  have H' := Nat.add_comm (sb_odd f) _ ▸ H
  --> H' : (sb_odd g + sb_odd f + t / 2 + k) % 2 = 0
  rw [max_eq_left hfg, min_eq_right hfg, sb_grams, show 2 * (k / 2) + (sb_odd f + sb_odd g + t / 2) % 2 = k by omega]
  --> ⊢ (if f < g ∨ sb_need f g ≤ t then 0 else if t = 0 then gr_half k 0 f g else if t = 1 then gr_half k 1 f g + gr_half k 1 g f + if 240 + (sb_len f 0 + sb_len g 0) ≤ k then 0 else ∑ b ∈ range (sb_len f 0 + sb_len g 0), sb_one 0 k b * gr_half b 0 f g else if t = 2 then gr_half k 0 f g - 0.4945 * (gr_half (k + 1) 0 f g + gr_half (sb_dist k 1) 0 f g) else gr_half k 2 f g + gr_half k 2 g f) = (co k) (gram f g t)
  simp only [e, hfg.not_gt, ht.not_ge, or_self, if_false, h3.one, ((deg_scalar 0).mul h3).cut, ← co_A]
  --> ⊢ (if t = 0 then (co k) (approx 0 f g) else if t = 1 then gr_half k 1 f g + gr_half k 1 g f + (co k) (scalar 0 * approx 0 f g) else if t = 2 then (co k) (A * approx 0 f g) else gr_half k 2 f g + gr_half k 2 g f) = (co k) (gram f g t)
  obtain rfl | rfl | rfl | rfl : t = 0 ∨ t = 2 ∨ t = 1 ∨ t = 3 := by omega
  --> ⊢ (if 0 = 0 then (co k) (approx 0 f g) else if 0 = 1 then … else if 0 = 2 then (co k) (A * approx 0 f g) else gr_half k 2 f g + gr_half k 2 g f) = (co k) (gram f g 0)
  all_goals simp only [gram, Nat.reduceEqDiff, if_true, if_false, co_add]
  --> ht : 1 < sb_need f g;  h4 : 1 < 4;  H : (sb_odd f + sb_odd g + 1 / 2 + k) % 2 = 0
  --> H' : (sb_odd g + sb_odd f + 1 / 2 + k) % 2 = 0
  --> ⊢ … = (co k) (approx 1 f g) + (co k) (approx 1 g f) + (co k) (scalar 0 * approx 0 f g)
  · rw [half_eq (t := 1) h hf hg H, half_eq (t := 1) h hg hf H']
  --> ht : 3 < sb_need f g;  h4 : 3 < 4;  H : (sb_odd f + sb_odd g + 3 / 2 + k) % 2 = 0
  --> H' : (sb_odd g + sb_odd f + 3 / 2 + k) % 2 = 0
  --> ⊢ gr_half k 2 f g + gr_half k 2 g f = (co k) (approx 2 f g) + (co k) (approx 2 g f)
  · rw [half_eq (t := 2) h hf hg H, half_eq (t := 2) h hg hf H']

theorem abs_inner_sub (hy : y ∈ Set.Icc 0 1) (t : ℕ) (ht : t < 3) (H : 2 * t - 1 < sb_need f g) (hx : Rep y e (fun n => Q * entry g n t) x)
    (hQ : ∀ σ, |Q.eval (pt y σ)| ≤ r) : |⟪vec f y, x⟫ - both y (sb_odd f + e) (Q * approx t f g)| ≤ r * gr_slop t f g := by
  have hN {i} (hi : i ∈ range (sb_rows f)) := (mem_range.1 hi).trans_le (rows_le h hf)
  --> hN : ∀ {i : ℕ}, i ∈ range (sb_rows f) → i < sb_N
  have e1 : Q * total t f g = ∑ n ∈ (range (sb_rows f)).image st, (fact n)⁻¹ • (Q * entry g n t * row f (idx n)) := by
    rw [sum_image fun i hi j hj => st_inj h (hN hi) (hN hj), total, mul_sum]
    --> ⊢ ∑ i ∈ range (min (sb_rows f) (sb_rows g)), Q * sb_inv i • (entry g (st i) t * entry f (st i) 0) = ∑ x ∈ range (sb_rows f), (fact (st x))⁻¹ • (Q * entry g (st x) t * row f (idx (st x)))
    refine sum_subset_zero_on_sdiff (range_mono (min_le_left ..)) (fun i hi => ?_) fun i _ => ?_
    --> i : ℕ;  hi : i ∈ range (sb_rows f) \ range (min (sb_rows f) (sb_rows g))
    --> ⊢ (fact (st i))⁻¹ • (Q * entry g (st i) t * row f (idx (st i))) = 0
    · obtain ⟨h1, h2⟩ := mem_sdiff.1 hi
      --> h1 : i ∈ range (sb_rows f);  h2 : i ∉ range (min (sb_rows f) (sb_rows g))
      have := deg_entry h hg (st i) ht
      --> this : Deg (sb_len g (idx (st i)) - (1 - t % 2)) (entry g (st i) t)
      rw [idx_st h (hN h1), len_eq_zero (by rw [mem_range] at h1 h2; omega), Nat.zero_sub] at this
      --> this : Deg 0 (entry g (st i) t)
      rw [this.eq_zero, mul_zero, zero_mul, smul_zero]
    --> i : ℕ;  x✝ : i ∈ range (min (sb_rows f) (sb_rows g))
    --> ⊢ … = (fact (st i))⁻¹ • (Q * entry g (st i) t * row f (idx (st i)))
    · rw [inv_eq, mul_smul_comm, mul_assoc, entry]
  have h1 (σ) := abs_mul_le (by cases σ <;> simp [sign] : |sign σ ^ (sb_odd f + e)| ≤ 1) (abs_mul_le (hQ σ) (abs_approx_sub h hf hg ht H hy σ))
  --> h1 : ∀ (σ : Bool), |sign σ ^ (sb_odd f + e) * (eval (pt y σ) Q * eval (pt y σ) (approx t f g - total t f g))| ≤ 1 * (r * (gr_slop t f g / 2))
  rw [(rep_vec h hf y).inner hx (row_of_notMem h hf), ← e1, abs_sub_comm]
  --> ⊢ |… - ∑ σ, sign σ ^ (sb_odd f + e) * eval (pt y σ) (Q * total t f g)| ≤ r * gr_slop t f g
  exact abs_le_of_eq (abs_add_le' (h1 true) (h1 false)) (by simp only [both, Fintype.sum_bool, eval_mul, eval_sub]; ring1) (le_of_eq (by ring1))

theorem _root_.QSK.Ref.gram_near (ht : t < sb_need f g) (hy : y ∈ Set.Icc 0 1) :
    |⟪vec f y, oper h y t (vec g y)⟫ - Cheb.series 0 720 (sb_gram t f g) y| ≤ sb_slop t f g := by
  obtain ⟨h1, h2, -⟩ := (relation h hf).2.2.2.2.2.2 g hg
  --> h1 : sb_need f g = sb_need g f;  h2 : sb_need f g ≤ 4
  replace h2 := ht.trans_le h2
  --> h2 : t < 4
  have ht' := ht.trans_eq h1
  --> ht' : t < sb_need g f
  wlog hfg : g ≤ f generalizing f g
  --> this : ∀ {f g : ℕ}, f < sb_F → g < sb_F → t < sb_need f g → sb_need f g = sb_need g f → t < sb_need g f → g ≤ f → |⟪vec f y, (oper h y t) (vec g y)⟫ - Cheb.series 0 720 (sb_gram t f g) y| ≤ sb_slop t f g
  --> hfg : ¬g ≤ f
  · rw [← oper_comm, real_inner_comm]
    --> ⊢ |⟪vec g y, (oper h y t) (vec f y)⟫ - Cheb.series 0 720 (sb_gram t f g) y| ≤ sb_slop t f g
    simpa only [Cheb.series, sb_gram, sb_slop, max_comm f, min_comm f, add_comm (sb_odd f), add_comm (gr_slop _ f g)] using
      this hg hf ht' h1.symm ht (le_of_not_ge hfg)
  --> hfg : g ≤ f
  have key {f g} (hf : f < sb_F) (hg : g < sb_F) (t ht H) := abs_inner_sub (x := part y (vec g y) t) (e := sb_odd g + t / 2) (Q := 1) (r := 1)
    h hf hg hy t ht H (by simpa only [one_mul] using rep_part (rep_vec h hg y) t ht) fun _ => by rw [eval_one, abs_one]
  --> key : ∀ {f g : ℕ}, f < sb_F → g < sb_F → ∀ t < 3, 2 * t - 1 < sb_need f g → |⟪vec f y, part y (vec g y) t⟫ - both y (sb_odd f + (sb_odd g + t / 2)) (1 * approx t f g)| ≤ 1 * gr_slop t f g
  simp only [one_mul, ← Nat.add_assoc] at key
  --> key : ∀ {f g : ℕ}, f < sb_F → g < sb_F → ∀ t < 3, 2 * t - 1 < sb_need f g → |⟪vec f y, part y (vec g y) t⟫ - both y (sb_odd f + sb_odd g + t / 2) (approx t f g)| ≤ gr_slop t f g
  have two (t ht H) := abs_add_le' (key hf hg t ht H) (key hg hf t ht (H.trans_eq h1))
  --> two : ∀ t < 3, 2 * t - 1 < sb_need f g → |⟪vec f y, part y (vec g y) t⟫ - both y (sb_odd f + sb_odd g + t / 2) (approx t f g) + (⟪vec g y, part y (vec f y) t⟫ - both y (sb_odd g + sb_odd f + t / 2) (approx t g f))| ≤ gr_slop t f g + gr_slop t g f
  simp only [Nat.add_comm (sb_odd g), sub_add_sub_comm, ← both_add] at two
  --> two : ∀ t < 3, 2 * t - 1 < sb_need f g → |⟪vec f y, part y (vec g y) t⟫ + ⟪vec g y, part y (vec f y) t⟫ - both y (sb_odd f + sb_odd g + t / 2) (approx t f g + approx t g f)| ≤ gr_slop t f g + gr_slop t g f
  rw [series_gram h hf hg hfg ht h2, sb_slop, max_eq_left hfg, min_eq_right hfg]
  --> ⊢ |⟪vec f y, (oper h y t) (vec g y)⟫ - both y (sb_odd f + sb_odd g + t / 2) (gram f g t)| ≤ if t = 0 then gr_slop 0 f g else if t = 1 then gr_slop 1 f g + gr_slop 1 g f + gr_Wmax * gr_slop 0 f g else if t = 2 then 2 * gr_slop 0 f g else gr_slop 2 f g + gr_slop 2 g f
  obtain rfl | rfl | rfl | rfl : t = 0 ∨ t = 2 ∨ t = 3 ∨ t = 1 := by omega
  --> ⊢ |⟪vec f y, (oper h y 0) (vec g y)⟫ - both y (sb_odd f + sb_odd g + 0 / 2) (gram f g 0)| ≤ if 0 = 0 then gr_slop 0 f g else if 0 = 1 then … else if 0 = 2 then 2 * gr_slop 0 f g else gr_slop 2 f g + gr_slop 2 g f
  all_goals simp only [oper, gram, Nat.reduceEqDiff, if_true, if_false]
  --> ⊢ |⟪vec f y, LinearMap.id (vec g y)⟫ - both y (sb_odd f + sb_odd g + 0 / 2) (approx 0 f g)| ≤ gr_slop 0 f g
  · exact key hf hg 0 three_pos ht
  --> h2 : 2 < 4;  ht : 2 < sb_need f g;  ht' : 2 < sb_need g f
  --> ⊢ |⟪vec f y, (dev (trial h y).m) (vec g y)⟫ - both y (sb_odd f + sb_odd g + 2 / 2) (A * approx 0 f g)| ≤ 2 * gr_slop 0 f g
  · exact abs_inner_sub (e := sb_odd g + 1) h hf hg hy 0 three_pos ht.pos (rep_vec h hg y).dev (abs_A_le hy)
  --> h2 : 3 < 4;  ht : 3 < sb_need f g;  ht' : 3 < sb_need g f
  --> ⊢ |⟪vec f y, bias (vec g y)⟫ - both y (sb_odd f + sb_odd g + 3 / 2) (approx 2 f g + approx 2 g f)| ≤ gr_slop 2 f g + gr_slop 2 g f
  · rw [inner_bias]
    --> ⊢ |⟪vec f y, lower (vec g y)⟫ + ⟪vec g y, lower (vec f y)⟫ - …| ≤ gr_slop 2 f g + gr_slop 2 g f
    exact two 2 (by decide) ht
  --> h2 : 1 < 4;  ht : 1 < sb_need f g;  ht' : 1 < sb_need g f
  --> ⊢ |⟪vec f y, (trial h y).op (vec g y)⟫ - both y (sb_odd f + sb_odd g + 1 / 2) (approx 1 f g + approx 1 g f + scalar 0 * approx 0 f g)| ≤ …
  rw [inner_op, both_add, ← sub_add_sub_comm]
  --> ⊢ |⟪vec f y, part y (vec g y) 1⟫ + ⟪vec g y, part y (vec f y) 1⟫ - both y (sb_odd f + sb_odd g + 1 / 2) (approx 1 f g + approx 1 g f) + (⟪vec f y, times y (scalar 0) (vec g y)⟫ - both y (sb_odd f + sb_odd g + 1 / 2) (scalar 0 * approx 0 f g))| ≤ …
  exact abs_add_le' (two 1 (by decide) ht) (abs_inner_sub (e := sb_odd g) h hf hg hy 0 three_pos ht.pos
    (fun σ n => (ent_smul ..).trans (by rw [rep_vec h hg y, eval_mul, mul_left_comm]; rfl)) (abs_eval_le hy _ _))

end

end QSK.Word
end

section -- Fit.Gram
/-! The sizes of the trial vectors and of their relations. -/

namespace QSK.Fit

noncomputable section

open Cheb Numerics Finset Real Boson QSK.Ref RealInnerProductSpace

variable (hR : QSK.Ref.Facts) (hF : QSK.Fit.Facts) {e t f g i : ℕ} {F : ℝ → ℝ} {y : ℝ} (hy : y ∈ Set.Icc 0 1)

def ip (t f : ℕ) (y : ℝ) : ℝ := series 0 320 (fit_col t f) y

def lam (e g : ℕ) (y : ℝ) : ℝ := if fit_dual e g = 0 then 0 else sb_alpha g * ip 1 g y + (ip 2 (sb_src g) y - gam y * ip 3 (sb_src g) y)

theorem lam_of_ne (h : e ≠ 2) : lam e g y = 0 := if_pos (if_neg (h ·.1))

theorem gam_node : fit_gam i = gam (node 3840 i) := ser_eq

theorem ip_node : fit_ip t f i = ip t f (node 3840 i) := fast_series

theorem poly_gam : Cheb.IsPoly 63 gam := isPoly_series 0 64 _

theorem poly_ip : Cheb.IsPoly 319 (ip t f) := isPoly_series 0 320 _

theorem bias_lad : bias = lad 1 (bath hR).v := LinearMap.ext fun _ => PiLp.ext fun _ => field_eq

theorem trial_vec : (trial hR y).ψ = vec 0 y := rfl

theorem slop_pos : 0 ≤ fit_slop t f g := add_nonneg (abs_nonneg _) (sum_nonneg fun _ _ => abs_nonneg _)

include hy

theorem given (hf : f < sb_F) (hg : g < sb_F) (ht : t < sb_need f g) : |⟪vec f y, oper hR y t (vec g y)⟫ - series 0 720 (sb_gram t f g) y| ≤ fit_given t f g :=
  gram_near hR hf hg ht hy

theorem inner_near (hf : f < sb_F) (hg : g ≤ f) (ht : t < sb_need f g) : |⟪vec f y, oper hR y t (vec g y)⟫ - series 0 320 (sb_gram t f g) y| ≤ fit_slop t f g := by
  refine le_of_eq_of_le (congrArg _ ?_) (abs_add_le' ((given hR hy hf (hg.trans_lt hf) ht).trans (le_abs_self _))
    (norm_sum_le_of_le (E := ℝ) _ fun k _ => (abs_mul_le le_rfl (abs_T_le hy (320 + k))).trans_eq (mul_one _)))
  --> ⊢ … = ⟪vec f y, (oper hR y t) (vec g y)⟫ - series 0 720 (sb_gram t f g) y + ∑ b ∈ range 400, sb_gram t f g (320 + b) * T 0 (320 + b) y
  rw [Cheb.series, Cheb.series, sum_range_add _ 320 400, ← sub_sub, sub_add_cancel]

theorem abs_inner (hf : f < sb_F) (hg : g ≤ f) (ht : t < sb_need f g) : |⟪vec f y, oper hR y t (vec g y)⟫| ≤ fit_slop t f g + ∑ k ∈ range 320, |sb_gram t f g k| :=
  le_of_eq_of_le (by rw [sub_add_cancel]) (abs_add_le' (inner_near hR hy hf hg ht) (abs_series_le hy ..))

theorem abs_ip : |ip t f y| ≤ fit_sup t f := le_add_of_nonneg_of_le slop_pos (abs_series_le hy ..)

include hF

theorem own_near (t z) (ht : t ≤ 3 := by decide) : |⟪vec 0 y, oper hR y t (vec 0 y)⟫ - z| ≤ fit_slop t 0 0 + |ip t 0 y - z| :=
  (abs_sub_le ..).trans (add_le_add (inner_near hR hy (one_lt_F hR).pos le_rfl (ht.trans_lt hF.2.1.1)) le_rfl)

theorem abs_own (t) (ht : t ≤ 3 := by decide) : |⟪vec 0 y, oper hR y t (vec 0 y)⟫| ≤ fit_sup t 0 := abs_inner hR hy (one_lt_F hR).pos le_rfl (ht.trans_lt hF.2.1.1)

include hR in
theorem norm_vec (hf : f < sb_F) : ‖vec f y‖ ≤ fit_size f :=
  le_sqrt_of_sq_le (by simpa only [oper, LinearMap.id_apply, real_inner_self_eq_norm_sq] using le_of_abs_le (abs_inner hR hy hf le_rfl (hF.2.1.2.1 f hf).1))

theorem pos (e) (p : Cheb.IsPoly 3839 F) (h : ∀ i < 3840, fit_pos e i = F (node 3840 i)) (he : e < 5 := by decide) : 0 < F y := by
  have := abs_le_nodes (F := fun y => F y - 2e-4 - series 0 300 (fit_root e) ((2 * y - 1) ^ 2) ^ 2) (by fit_poly p) hy
    (hF.2.2.2.2.2.2.2.2.2.2.1 e he) fun i hi => by rw [h i hi, ser_sq]
  --> this : |F y - 2e-4 - series 0 300 (fit_root e) ((2 * y - 1) ^ 2) ^ 2| ≤ 1e-4
  linarith only [neg_le_of_abs_le this, sq_nonneg (series 0 300 (fit_root e) ((2 * y - 1) ^ 2))]

theorem gam_mem : 0 ≤ gam y ∧ gam y ≤ 0.7 := by
  have := pos hF hy (F := fun y => gam y * (0.7 - gam y)) 0 (by fit_poly poly_gam) fun i _ => by rw [← gam_node]; /-> i : ℕ;  x✝ : i < 3840  ⊢ fit_pos 0 i = fit_gam i * (0.7 - fit_gam i) -/ rfl
  --> this : 0 < gam y * (0.7 - gam y)
  constructor <;> linarith only [this, sq_nonneg (gam y), sq_nonneg (0.7 - gam y)]

theorem abs_gam : |gam y| ≤ 0.7 := (abs_of_nonneg (gam_mem hF hy).1).trans_le (gam_mem hF hy).2

theorem abs_lam : |lam e g y| ≤ fit_lams 1 e g := by
  rw [lam, fit_lams]
  --> ⊢ |if fit_dual e g = 0 then 0 else ↑(sb_alpha g) * ip 1 g y + (ip 2 (sb_src g) y - gam y * ip 3 (sb_src g) y)| ≤ if fit_dual e g = 0 then 0 else ↑(sb_alpha g) * fit_bound 1 1 g + (fit_bound 1 2 (sb_src g) + 0.7 * fit_bound 1 3 (sb_src g))
  split
  --> h✝ : fit_dual e g = 0  ⊢ |0| ≤ 0
  exacts [abs_zero.le, abs_add_le' (abs_mul_le (Nat.abs_cast _).le (abs_ip hy)) (abs_sub_le' (abs_ip hy) (abs_mul_le (abs_gam hF hy) (abs_ip hy)))]

theorem lam_near (e) (hg : g < sb_F) : |lam e g y * (⟪rel hR g y, vec 0 y⟫ - lam e g y)| ≤ fit_lams 1 e g * fit_lams 0 e g := by
  by_cases h : fit_dual e g = 0
  --> h : fit_dual e g = 0
  · simp only [lam, fit_lams, if_pos h, zero_mul, abs_zero, le_rfl]
  --> h : ¬fit_dual e g = 0
  obtain ⟨-, h1, h2, h3⟩ := (ite_ne_right_iff.1 h).1
  --> h1 : 1 < sb_need g 0;  h2 : 3 < sb_need (sb_src g) 0;  h3 : ∑ l ∈ range sb_F, sb_uses g l = 0
  have G {t} := @inner_near hR t _ 0 y hy (src_lt hR hg) (Nat.zero_le _)
  --> G : ∀ {t : ℕ}, t < sb_need (sb_src g) 0 → |⟪vec (sb_src g) y, (oper hR y t) (vec 0 y)⟫ - series 0 320 (sb_gram t (sb_src g) 0) y| ≤ fit_slop t (sb_src g) 0
  refine abs_mul_le (abs_lam hF hy) (le_of_eq_of_le (congrArg _ ?_) ((abs_add_le' (abs_mul_le (Nat.abs_cast _).le (inner_near hR hy hg g.zero_le h1))
    (abs_sub_le' (G h2.le) (abs_mul_le (abs_gam hF hy) (G h2)))).trans (if_neg h).ge))
  --> ⊢ ⟪rel hR g y, vec 0 y⟫ - lam e g y = ↑(sb_alpha g) * (⟪vec g y, (oper hR y 1) (vec 0 y)⟫ - series 0 320 (sb_gram 1 g 0) y) + (⟪vec (sb_src g) y, (oper hR y 2) (vec 0 y)⟫ - series 0 320 (sb_gram 2 (sb_src g) 0) y - gam y * (⟪vec (sb_src g) y, (oper hR y 3) (vec 0 y)⟫ - series 0 320 (sb_gram 3 (sb_src g) 0) y))
  rw [rel, sum_eq_zero fun l hl => by rw [sb_M, if_pos (sum_eq_zero_iff.1 h3 l hl), zero_smul], lam, if_neg h]
  --> ⊢ ⟪↑(sb_alpha g) • (trial hR y).op (vec g y) + 0 + ((dev (trial hR y).m) (vec (sb_src g) y) - gam y • bias (vec (sb_src g) y)), vec 0 y⟫ - (↑(sb_alpha g) * ip 1 g y + (ip 2 (sb_src g) y - gam y * ip 3 (sb_src g) y)) = …
  delta ip fit_col
  --> ⊢ … - (↑(sb_alpha g) * series 0 320 (fun k => sb_gram 1 g 0 k) y + (series 0 320 (fun k => sb_gram 2 (sb_src g) 0 k) y - gam y * series 0 320 (fun k => sb_gram 3 (sb_src g) 0 k) y)) = …
  simp only [oper, add_zero, inner_add_left, inner_sub_left, real_inner_smul_left, Trial.op_symm, dev_symm, bias_lad hR, inner_lad (one_pow 2)]
  --> ⊢ ↑(sb_alpha g) * ⟪vec g y, (trial hR y).op (vec 0 y)⟫ + (⟪vec (sb_src g) y, (dev (trial hR y).m) (vec 0 y)⟫ - gam y * (1 * ⟪vec (sb_src g) y, (lad 1 (bath hR).v) (vec 0 y)⟫)) - … = ↑(sb_alpha g) * (⟪vec g y, (trial hR y).op (vec 0 y)⟫ - series 0 320 (sb_gram 1 g 0) y) + (⟪vec (sb_src g) y, (dev (trial hR y).m) (vec 0 y)⟫ - … - gam y * (⟪vec (sb_src g) y, (lad 1 (bath hR).v) (vec 0 y)⟫ - …))
  ring

omit hy

theorem rms_rel (e) (hg : g < sb_F) : Rms (fun y => rel hR g y - lam e g y • vec 0 y) (fit_rel e g) := by
  refine .of_poly (F := fun y => ‖rel hR g y‖ ^ 2 + lam e g y ^ 2 * (ip 0 0 y - 1 - 1) + fit_lams 1 e g * (2 * fit_lams 0 e g + fit_lams 1 e g * fit_slop 0 0 0))
    (((isPoly_rel hR hg).add (m := 2400) (by unfold lam; fit_poly poly_ip, poly_gam)).add (.const _)) (fun y hy => ?_) ?_
  --> y : ℝ;  hy : y ∈ Set.Icc 0 1
  --> ⊢ ‖rel hR g y - lam e g y • vec 0 y‖ ^ 2 ≤ ‖rel hR g y‖ ^ 2 + lam e g y ^ 2 * (ip 0 0 y - 1 - 1) + fit_lams 1 e g * (2 * fit_lams 0 e g + fit_lams 1 e g * fit_slop 0 0 0)
  · have : _ - ip 0 0 y ≤ _ := le_of_abs_le (inner_near hR hy hg.pos le_rfl hF.2.1.1.pos)
    --> this : ⟪vec 0 y, (oper hR y 0) (vec 0 y)⟫ - ip 0 0 y ≤ fit_slop 0 0 0
    rw [oper, LinearMap.id_apply, real_inner_self_eq_norm_sq] at this
    --> this : ‖vec 0 y‖ ^ 2 - ip 0 0 y ≤ fit_slop 0 0 0
    rw [norm_sub_sq_real, inner_smul_right, norm_smul, mul_pow, norm_eq_abs, sq_abs]
    --> ⊢ ‖rel hR g y‖ ^ 2 - 2 * (lam e g y * ⟪rel hR g y, vec 0 y⟫) + lam e g y ^ 2 * ‖vec 0 y‖ ^ 2 ≤ …
    linear_combination 2 * neg_le_of_abs_le (lam_near hR hF hy e hg) + lam e g y ^ 2 * this +
      mul_le_mul_of_nonneg_right (sq_le_of_abs (@abs_lam hF e g y hy)) (@slop_pos 0 0 0)
  --> ⊢ (∑ i ∈ range 3840, (‖rel hR g (node 3840 i)‖ ^ 2 + lam e g (node 3840 i) ^ 2 * (ip 0 0 (node 3840 i) - 1 - 1) + fit_lams 1 e g * (2 * fit_lams 0 e g + fit_lams 1 e g * fit_slop 0 0 0))) / 3840 ≤ sb_norm g + (∑ i ∈ range 3840, fit_lam e g i ^ 2 * (fit_own 0 i - 1)) / 3840 + fit_lams 1 e g * (2 * fit_lams 0 e g + fit_lams 1 e g * fit_slop 0 0 0)
  · have := coef_rel hR hg (N := 3840) (by decide)
    --> this : coef 3840 (fun y => ‖rel hR g y‖ ^ 2) 0 ≤ sb_norm g
    simp only [coef, T_zero, mul_one, if_true, fit_lam, fit_own, ip_node, gam_node, sum_add_distrib, lam, sum_const, card_range] at this ⊢
    --> this : 1 / ↑3840 * ∑ x ∈ range 3840, ‖rel hR g (node 3840 x)‖ ^ 2 ≤ sb_norm g  ⊢ (long)
    linear_combination this

theorem rms_D : Rms (fun y => (trial hR y).D) fit_D := by
  rw [fit_D, ← inv_mul_eq_div]
  --> ⊢ Rms (fun y => (trial hR y).D) ((0.998 * sb_kappa)⁻¹ * fit_rel 0 0)
  have : 0 < sb_kappa := (bath hR).κ_pos
  refine (rms_rel hR hF 0 (one_lt_F hR).pos).mono (by positivity) fun y _ => ?_
  --> y : ℝ;  x✝ : y ∈ Set.Icc 0 1
  --> ⊢ ‖(trial hR y).D‖ ≤ (0.998 * sb_kappa)⁻¹ * ‖rel hR 0 y - lam 0 0 y • vec 0 y‖
  rw [lam_of_ne (by decide), zero_smul, sub_zero, rel_zero, inv_mul_eq_div]
  --> ⊢ ‖(trial hR y).D‖ ≤ ‖(trial hR y).op (vec 0 y)‖ / (0.998 * sb_kappa)
  exact (norm_of_nonneg (r := ‖_‖ / (0.998 * sb_kappa)) (by positivity)).le

theorem arc_base : Arc (fun y => (trial hR y).base) fit_base := by
  have h (t) (ht : t ≤ 3 := by decide) : Arc (fun y => |⟪vec 0 y, oper hR y t (vec 0 y)⟫ - if t = 0 then 1 else 0|) (fit_rms t) :=
    ((Arc.const _ slop_pos).add (Rms.of_nodes (F := (ip t 0 · - if t = 0 then 1 else 0)) (c := fit_own t) (by fit_poly poly_ip) fun i => by
      --> t : ℕ;  ht : t ≤ 3;  i : ℕ  ⊢ fit_own t i = ip t 0 (node 3840 i) - if t = 0 then 1 else 0
      rw [fit_own, ip_node]).arc).mono (fun y hy => own_near hR hF hy t _ ht) le_rfl
  refine (((((rms_D hR hF).2.mul 500).add (((h 0).add (h 2)).mul 53)).add ((h 1).mul 70000)).add (.const 1.4e-13)).mono (fun y _ => ?_) le_rfl
  --> y : ℝ;  x✝ : y ∈ Set.Icc 0 1
  --> ⊢ (trial hR y).base ≤ 500 * ‖(fun y => (trial hR y).D) y‖ ^ 2 + 53 * (|⟪vec 0 y, (oper hR y 0) (vec 0 y)⟫ - if 0 = 0 then 1 else 0| + |⟪vec 0 y, (oper hR y 2) (vec 0 y)⟫ - if 2 = 0 then 1 else 0|) + 70000 * |⟪vec 0 y, (oper hR y 1) (vec 0 y)⟫ - if 1 = 0 then 1 else 0| + 14e-14
  simp only [oper, LinearMap.id_apply, real_inner_self_eq_norm_sq, Nat.reduceEqDiff, if_false, sub_zero, norm_eq_abs, sq_abs]
  --> ⊢ (trial hR y).base ≤ 500 * (trial hR y).D ^ 2 + 53 * (|‖vec 0 y‖ ^ 2 - if True then 1 else 0| + |⟪vec 0 y, (dev (trial hR y).m) (vec 0 y)⟫|) + 70000 * |⟪vec 0 y, (trial hR y).op (vec 0 y)⟫| + 14e-14
  rfl

include hy in
theorem ok : (trial hR y).Ok := by
  have ⟨⟨c, d, v, D, τ, e, _⟩, _⟩ := hF
  --> c : sb_c ≤ 0.86;  d : ∑ k ∈ range sb_K, sb_d k * sb_d k ≤ 2.2
  --> v : ∑ k ∈ range sb_K, sb_v k * sb_v k ≤ 0.66;  D : 75 * fit_D < 1e-4
  --> τ : fit_slop 0 0 0 + ∑ k ∈ range 320, |fit_col 0 0 k - if k = 0 then 1 else 0| + fit_sup 2 0 ≤ 2e-13
  --> e : fit_sup 1 0 ≤ 1e-16;  right✝¹ : fit_sup 3 0 ≤ 1e-13
  rw [sum_range] at d v
  --> d : ∑ i, sb_d ↑i * sb_d ↑i ≤ 2.2;  v : ∑ i, sb_v ↑i * sb_v ↑i ≤ 0.66
  refine ⟨⟨by norm_num [bath, sb_kappa], by norm_num [bath, sb_kappa], bath_c hR ▸ c, d, v⟩,
    abs_le.2 (by dsimp only [trial]; constructor <;> linarith only [hy.1, hy.2]), (le_of_abs_le ((rms_D hR hF).le hy)).trans_lt D,
    (add_le_add ?_ (abs_own hR hF hy 2)).trans τ, (abs_own hR hF hy 1).trans e⟩
  --> ⊢ |‖(trial hR y).ψ‖ ^ 2 - 1| ≤ fit_slop 0 0 0 + ∑ k ∈ range 320, |fit_col 0 0 k - if k = 0 then 1 else 0|
  rw [← real_inner_self_eq_norm_sq]
  --> ⊢ |⟪(trial hR y).ψ, (trial hR y).ψ⟫ - 1| ≤ …
  refine (own_near hR hF hy 0 1).trans (add_le_add le_rfl (le_of_eq_of_le (congrArg _ ?_) (abs_series_le hy ..)))
  --> ⊢ ip 0 0 y - 1 = series 0 320 (fun k => fit_col 0 0 k - if k = 0 then 1 else 0) y
  simp [ip, Cheb.series, sub_mul, T_zero]

end

end QSK.Fit
end

section -- Fit.Rows
/-! The trial response at a point `x` of a cell `c` of frequencies, and its residuals. -/

namespace QSK.Fit

noncomputable section

open Cheb Numerics Finset Real Boson QSK.Ref RealInnerProductSpace

variable (hR : QSK.Ref.Facts) (hF : QSK.Fit.Facts) {c e f i j n w : ℕ} {a b s : ℕ → ℝ} {x y ω : ℝ}

open Matrix in
theorem hat_sub_le {K} {B : Modes K} (hB : B.Mild) (ω0 : 0 ≤ ω) (a a' : Fin K → ℝ) {r r' : Fin K → ℝ}
    (h : ∀ k, |(of B.Ω *ᵥ a - ω • a' - B.v) k| ≤ r k) (h' : ∀ k, |(of B.Ω *ᵥ a' + ω • a) k| ≤ r' k) :
    |B.hat ω - 2 * B.v ⬝ᵥ a| ≤ 4 * fall ω * (∑ k, r k + ∑ k, r' k) := by
  obtain ⟨φ, φ', _, ⟨e, e', -, hv, -⟩, p, q, -⟩ := hB.displace ω0 (abs_of_pos (by positivity)).le
  --> φ φ' : Fin K → ℝ;  e : of B.Ω *ᵥ φ = 0.7 • B.v + ω • φ';  e' : of B.Ω *ᵥ φ' = 0 • B.v + -ω • φ
  --> hv : B.v ⬝ᵥ φ = 0.7 / 2 * B.hat ω;  p : 170 * φ ⬝ᵥ φ ≤ (16.5 * fall ω) ^ 2
  --> q : 170 * φ' ⬝ᵥ φ' ≤ (16.5 * fall ω) ^ 2
  have H {u w r : Fin K → ℝ} (p : 170 * u ⬝ᵥ u ≤ (16.5 * fall ω) ^ 2) (h : ∀ k, |w k| ≤ r k) : |u ⬝ᵥ w| ≤ ∑ k, 1.4 * fall ω * r k :=
    norm_sum_le_of_le (E := ℝ) _ fun k hk => abs_mul_le (abs_le_of_sq_le_sq (by
      --> h✝ : ∀ (k : Fin K), |(of B.Ω *ᵥ a - ω • a' - B.v) k| ≤ r✝ k;  u w : Fin K → ℝ
      --> p : 170 * u ⬝ᵥ u ≤ (16.5 * fall ω) ^ 2;  h : ∀ (k : Fin K), |w k| ≤ r k;  k : Fin K;  hk : k ∈ univ
      --> ⊢ u k ^ 2 ≤ (1.4 * fall ω) ^ 2
      linarith only [p, sq_nonneg (fall ω), show _ ≤ u ⬝ᵥ u from single_le_sum (fun k _ => mul_self_nonneg (u k)) hk]) (by linarith only [fall_pos ω0])) (h k)
  have S (u w) : u ⬝ᵥ of B.Ω *ᵥ w = of B.Ω *ᵥ u ⬝ᵥ w := by rw [dotProduct_mulVec, ← mulVec_transpose, show (of B.Ω)ᵀ = _ from B.herm]
  have := abs_sub_le' (H p h) (H q h')
  --> this : |φ ⬝ᵥ (of B.Ω *ᵥ a - ω • a' - B.v) - φ' ⬝ᵥ (of B.Ω *ᵥ a' + ω • a)| ≤ ∑ k, 1.4 * fall ω * r k + ∑ k, 1.4 * fall ω * r' k
  simp only [dotProduct_add, dotProduct_sub, S, e, e', add_dotProduct, smul_dotProduct, dotProduct_smul, smul_eq_mul, dotProduct_comm φ B.v, hv,
    ← Finset.mul_sum, abs_le] at this ⊢
  --> this : -(1.4 * fall ω * ∑ i, r i + 1.4 * fall ω * ∑ i, r' i) ≤ 0.7 * B.v ⬝ᵥ a + ω * φ' ⬝ᵥ a - ω * φ ⬝ᵥ a' - 0.7 / 2 * B.hat ω - (0 * B.v ⬝ᵥ a' + -ω * φ ⬝ᵥ a' + ω * φ' ⬝ᵥ a) ∧ 0.7 * B.v ⬝ᵥ a + ω * φ' ⬝ᵥ a - ω * φ ⬝ᵥ a' - 0.7 / 2 * B.hat ω - (0 * B.v ⬝ᵥ a' + -ω * φ ⬝ᵥ a' + ω * φ' ⬝ᵥ a) ≤ 1.4 * fall ω * ∑ i, r i + 1.4 * fall ω * ∑ i, r' i
  --> ⊢ -(4 * fall ω * (∑ k, r k + ∑ k, r' k)) ≤ B.hat ω - 2 * B.v ⬝ᵥ a ∧ B.hat ω - 2 * B.v ⬝ᵥ a ≤ 4 * fall ω * (∑ k, r k + ∑ k, r' k)
  constructor <;> linarith only [this.1, this.2]

theorem norm_sum_smul {V : Type*} [NormedAddCommGroup V] [InnerProductSpace ℝ V] {v : ℕ → V} (ha : ∀ f, |a f| ≤ b f) (hv : ∀ f < n, ‖v f‖ ≤ s f) :
    ‖∑ f ∈ range n, a f • v f‖ ≤ ∑ f ∈ range n, b f * s f := norm_sum_le_of_le _ fun f hf => norm_smul_le' (ha f) (hv f (mem_range.1 hf))

def comb (a : ℕ → ℝ) (y : ℝ) : Fock sb_K := ∑ f ∈ range sb_F, a f • vec f y

def co (c j f : ℕ) (x : ℝ) : ℝ := if fit_live j f = 0 then 0 else Cheb.series 0 12 (fit_coef c j f) x

def mult (c e f : ℕ) (x : ℝ) : ℝ := if sb_alpha f = 0 then co c (e + 3) f x else fit_sign (fit_t c x) e * co c e f x

def hat (c : ℕ) (x : ℝ) : ℝ := 2 * ∑ k ∈ range sb_K, sb_v k * co c 6 k x

def row (c w e f : ℕ) (x : ℝ) : ℝ :=
  letI t := fit_t c x
  if w = 0 then co c e f x else if w = 1 then mult c e f x else
  if w = 2 then (if e = 2 then 0 else 3 * t) * co c (1 - e) f x - ∑ g ∈ range sb_F, mult c e g x * sb_M g f else
  if w = 3 then (if e = 2 then co c 0 f x else if f = 1 ∧ e = 0 then 1 else 0) - ∑ g ∈ range sb_F, if sb_src g = f then mult c e g x else 0 else
  if w = 4 then (1 - t) * ∑ l ∈ range sb_K, sb_Om f l * co c (6 + e) l x - if e = 0 then 3 * t * co c 7 f x + sb_v f else -3 * t * co c 6 f x else
  if w = 5 then (1 - t) * hat c x - 0.4 * e else if w = 6 then fit_factor t e else hat c x

def resp (c : ℕ) (x y β : ℝ) : Resp (Fock sb_K) :=
  ⟨β • comb (co c 0 · x) y, β • comb (co c 1 · x) y, β • comb (co c 2 · x) y, β * ∑ g ∈ range sb_F, mult c 2 g x * lam 2 g y⟩

theorem a_node : fit_a c i j f = co c j f (node (if i < 24 then 24 else 0) i) := by rw [fit_a, ser_eq, co]

theorem hat_node : fit_hat c i = hat c (node (if i < 24 then 24 else 0) i) := by simp only [fit_hat, a_node, hat]

theorem poly_t : Cheb.IsPoly 1 (fit_t c) := by unfold fit_t; /-> ⊢ Cheb.IsPoly 1 fun x => fit_edge (c + 1) - (fit_edge (c + 1) - fit_edge c) * x -/ fit_poly

theorem poly_co : Cheb.IsPoly 11 (co c j f) := by unfold co; /-> ⊢ Cheb.IsPoly 11 fun x => if fit_live j f = 0 then 0 else series 0 12 (fit_coef c j f) x -/ fit_poly

theorem poly_hat : Cheb.IsPoly 11 (hat c) := by unfold hat; /-> ⊢ Cheb.IsPoly 11 fun x => 2 * ∑ k ∈ range sb_K, sb_v k * co c 6 k x -/ fit_poly poly_co

theorem abs_row (hx : x ∈ Set.Icc 0 1) (w e f) : |row c w e f x| ≤ fit_most c w e f := by
  refine (IsPoly.abs_le (n := 23) (N := 24) (by unfold row fit_factor mult fit_sign; fit_poly poly_t, poly_co, poly_hat) (by decide) hx).trans_eq
    (sum_congr rfl fun k _ => congrArg _ (dct_eq fun i hi => ?_).symm)
  --> k : ℕ;  x✝ : k ∈ range 24;  i : ℕ;  hi : i < 24  ⊢ fit_row c i w e f = row c w e f (node 24 i)
  simp only [fit_row, fit_mult, fit_th, node_eq, a_node, hat_node, if_pos hi, row, mult, sb_M, mul_ite (sb_uses _ f = 0), mul_zero]

theorem sum_rel : ∑ g ∈ range sb_F, a g • rel hR g y = (trial hR y).op (comb (fun g => a g * sb_alpha g) y) + comb (∑ g ∈ range sb_F, a g * sb_M g ·) y +
    (trial hR y).src (gam y) (comb (∑ g ∈ range sb_F, if sb_src g = · then a g else 0) y) := by
  simp only [comb, sum_smul]
  --> ⊢ ∑ g ∈ range sb_F, a g • rel hR g y = (trial hR y).op (∑ x ∈ range sb_F, (a x * ↑(sb_alpha x)) • vec x y) + ∑ x ∈ range sb_F, ∑ i ∈ range sb_F, (a i * sb_M i x) • vec x y + ((trial hR y).src (gam y)) (∑ x ∈ range sb_F, ∑ i ∈ range sb_F, (if sb_src i = x then a i else 0) • vec x y)
  rw [sum_comm, sum_comm (f := fun _ _ => ite _ _ _ • _), map_sum, map_sum, ← sum_add_distrib, ← sum_add_distrib]
  --> ⊢ ∑ g ∈ range sb_F, a g • rel hR g y = ∑ x ∈ range sb_F, ((trial hR y).op ((a x * ↑(sb_alpha x)) • vec x y) + ∑ x_1 ∈ range sb_F, (a x * sb_M x x_1) • vec x_1 y + ((trial hR y).src (gam y)) (∑ x_1 ∈ range sb_F, (if sb_src x = x_1 then a x else 0) • vec x_1 y))
  refine sum_congr rfl fun g hg => ?_
  --> g : ℕ;  hg : g ∈ range sb_F
  --> ⊢ a g • rel hR g y = (trial hR y).op ((a g * ↑(sb_alpha g)) • vec g y) + ∑ x ∈ range sb_F, (a g * sb_M g x) • vec x y + ((trial hR y).src (gam y)) (∑ x ∈ range sb_F, (if sb_src g = x then a g else 0) • vec x y)
  simp [src_lt hR (mem_range.1 hg), rel, Trial.src_apply, bias_lad hR, mul_smul, smul_sum]

include hR in
theorem vec_mem : vec f y ∈ quanta 40 := fun σ => (MvPolynomial.mem_restrictTotalDegree ..).2 (totalDegree_vec hR f y σ)

include hR in
theorem comb_mem : comb a y ∈ quanta 40 := sum_mem fun _ _ => Submodule.smul_mem _ _ (vec_mem hR)

/-- The point stands for the frequency `ω`. -/
structure At (c : ℕ) (x ω : ℝ) : Prop where
  lt : c < fit_n
  mem : x ∈ Set.Icc 0 1
  ω0 : 0 ≤ ω
  eq : fit_t c x = 1 - fall ω
  edge : fit_edge c ∈ Set.Icc 0 (1 - fall ω)
  zero : ω = 0 → c = 0 ∧ x = 1

include hF

theorem exists_at (ω0 : 0 ≤ ω) : ∃ c x, At c x ω := by
  obtain ⟨h0, h⟩ := hF.2.2.1
  --> h0 : fit_edge 0 = 0;  h : ∀ c < fit_n, fit_edge (c + 1) ≤ 1 ∧ 0 < fit_edge (c + 1)
  have β0 := fall_pos ω0
  --> β0 : 0 < fall ω
  obtain ⟨c, h1, h2⟩ := Nat.exists_not_and_succ_of_not_zero_of_exists (p := fun c => c < fit_n → 1 - fall ω < fit_edge c)
    (by simp [h0, fit_n, fall_le_one ω0]) ⟨fit_n, by simp⟩
  --> c : ℕ;  h1 : ¬(c < fit_n → 1 - fall ω < fit_edge c)
  --> h2 : c + 1 < fit_n → 1 - fall ω < fit_edge (c + 1)
  push Not at h1
  --> h1 : c < fit_n ∧ fit_edge c ≤ 1 - fall ω
  obtain ⟨hc, h1⟩ := h1
  --> hc : c < fit_n;  h1 : fit_edge c ≤ 1 - fall ω
  replace h2 := (Nat.lt_or_eq_of_le hc).elim h2 fun e => by rw [fit_edge, if_pos e]; /-> e : c.succ = fit_n  ⊢ 1 - fall ω < 1 -/ linarith only [β0]
  --> h2 : 1 - fall ω < fit_edge (c + 1)
  have h3 := sub_pos.2 (h1.trans_lt h2)
  --> h3 : 0 < fit_edge (c + 1) - fit_edge c
  have h4 : c = 0 ∨ 0 < fit_edge c := by rcases c with _ | c; /-> hc : 0 < fit_n;  h1 : fit_edge 0 ≤ 1 - fall ω;  h2 : 1 - fall ω < fit_edge (0 + 1);  h3 : 0 < fit_edge (0 + 1) - fit_edge 0  ⊢ 0 = 0 ∨ 0 < fit_edge 0 -/ exacts [.inl rfl, .inr (h c (by omega)).2]
  refine ⟨c, (fit_edge (c + 1) - (1 - fall ω)) / _, hc, unitInterval.div_mem (by linarith only [h2]) h3.le (by gcongr), ω0, by rw [fit_t]; /-> ⊢ fit_edge (c + 1) - (fit_edge (c + 1) - fit_edge c) * ((fit_edge (c + 1) - (1 - fall ω)) / (fit_edge (c + 1) - fit_edge c)) = 1 - fall ω -/ field,
    ⟨h4.elim (by rintro rfl; exact h0.ge) le_of_lt, h1⟩, fun e => ?_⟩
  --> e : ω = 0  ⊢ c = 0 ∧ (fit_edge (c + 1) - (1 - fall ω)) / (fit_edge (c + 1) - fit_edge c) = 1
  rw [e, fall_zero, sub_self] at h1 ⊢
  --> h1 : fit_edge c ≤ 0  ⊢ c = 0 ∧ (fit_edge (c + 1) - 0) / (fit_edge (c + 1) - fit_edge c) = 1
  obtain rfl := h4.resolve_right h1.not_gt
  --> hc : 0 < fit_n;  h1 : fit_edge 0 ≤ 0;  h2 : 1 - fall ω < fit_edge (0 + 1)
  --> h3 : 0 < fit_edge (0 + 1) - fit_edge 0;  h4 : 0 = 0 ∨ 0 < fit_edge 0
  --> ⊢ 0 = 0 ∧ (fit_edge (0 + 1) - 0) / (fit_edge (0 + 1) - fit_edge 0) = 1
  exact ⟨rfl, (div_eq_one_iff_eq h3.ne').2 (by rw [h0])⟩

theorem need_lt (hf : f < sb_F) (h : co c j f x ≠ 0) {t} (hj : j < 3 ∧ (t < 2 ∨ j < 2 ∧ t < 4) := by omega) : t < sb_need f 0 := by
  have := (((hF.2.1.2.1 f hf).2.2 j hj.1).resolve_left (h <| if_pos ·)).2.imp_right (Or.imp_right And.left)
  --> this : 1 < sb_need f 0 ∧ (j = 2 ∨ 3 < sb_need f 0)
  omega

theorem hat_mem (hc : c < fit_n) (hx : x ∈ Set.Icc 0 1) : (1 - fit_t c x) * hat c x + 0.1 ∈ Set.Icc 0 1 ∧ (1 - fit_t c x) * hat c x ≤ 0.86 := by
  obtain ⟨h, h'⟩ := abs_le.1 ((abs_row hx 5 1 0).trans (hF.2.2.2.1 c hc).2.2.2.2.2.1)
  --> h : -0.46 ≤ row c 5 1 0 x;  h' : row c 5 1 0 x ≤ 0.46
  simp only [row, Nat.reduceEqDiff, if_false, if_true, Nat.cast_one] at h h'
  --> h : -0.46 ≤ (1 - fit_t c x) * hat c x - 0.4 * 1;  h' : (1 - fit_t c x) * hat c x - 0.4 * 1 ≤ 0.46
  and_intros <;> linarith only [h, h']

namespace At

variable (A : At c x ω)
include A

theorem hat_near : |(bath hR).hat ω - fall ω * hat c x| ≤ 1e-16 * fall ω := by
  have h := (hF.2.2.2.1 c A.lt).2.2.2.2.1
  --> h : ∑ e ∈ range 2, ∑ k ∈ range sb_K, fit_most c 4 e k ≤ 25e-18
  rw [sum_range_succ, sum_range_one, sum_range, sum_range] at h
  --> h : ∑ i, fit_most c 4 0 ↑i + ∑ i, fit_most c 4 1 ↑i ≤ 25e-18
  have := fall_pos A.ω0
  --> this : 0 < fall ω
  refine le_of_eq_of_le (congrArg _ ?_) ((hat_sub_le (ok hR hF A.mem).toMild A.ω0 (fun k => fall ω * co c 6 k x) (fun k => fall ω * co c 7 k x)
    (fun k => le_of_eq_of_le (congrArg _ ?_) (abs_row (c := c) A.mem 4 0 k)) fun k => le_of_eq_of_le (congrArg _ ?_) (abs_row (c := c) A.mem 4 1 k)).trans
    (by linear_combination 4 * fall ω * h)) <;>
    simp [row, hat, A.eq, bath, Matrix.mulVec, dotProduct, sum_range, mul_left_comm _ (fall ω), ← mul_sum]
  --> k : Fin sb_K
  --> ⊢ fall ω * ∑ i, sb_Om ↑k ↑i * co c 6 (↑i) x - fall ω * (ω * co c 7 (↑k) x) - sb_v ↑k = fall ω * ∑ i, sb_Om ↑k ↑i * co c 6 (↑i) x - (3 * (1 - fall ω) * co c 7 (↑k) x + sb_v ↑k)
  · linear_combination -co c 7 k x * fall_mul A.ω0
  --> k : Fin sb_K  ⊢ fall ω * (ω * co c 6 (↑k) x) = 3 * (1 - fall ω) * co c 6 (↑k) x
  · linear_combination co c 6 k x * fall_mul A.ω0

theorem primed (hy : y ∈ Set.Icc 0 1) : (trial hR y).Primed (resp c x y (fall ω)) (gam y) ω := by
  obtain ⟨h1, h2, h3, h4, -⟩ := hF.2.2.2.1 c A.lt
  --> h1 : ∀ e < 3, ∑ f ∈ range sb_F, fit_top c 0 e f * fit_size f ≤ 20
  --> h2 : ∀ e < 2, ∑ f ∈ range sb_F, fit_top c 0 e f * fit_sup 0 f ≤ 15e-8
  --> h3 : 0 < c ∨ ∑ f ∈ range sb_F, fit_top c 0 0 f * fit_sup 1 f ≤ 1e-13
  --> h4 : ∑ g ∈ range sb_F, fit_top c 1 2 g * fit_lams 1 2 g ≤ 2
  have hβ := (abs_of_pos (fall_pos A.ω0)).le
  --> hβ : |fall ω| ≤ fall ω
  have S (e he) := (norm_smul_le' hβ ((norm_sum_smul (abs_row A.mem 0 e) fun _ => norm_vec hR hF hy).trans (h1 e he))).trans_eq (mul_comm ..)
  --> S : ∀ e < 3, ‖fall ω • ∑ f ∈ range sb_F, row c 0 e f x • vec f y‖ ≤ 20 * fall ω
  have O (e t) (he : e < 2 ∧ t < 2) {z} (h : ∑ f ∈ range sb_F, fit_top c 0 e f * fit_sup t f ≤ z) :
      |⟪fall ω • comb (co c e · x) y, oper hR y t (vec 0 y)⟫| ≤ fall ω * z := by
    rw [real_inner_smul_left, comb, sum_inner]
    --> ⊢ |fall ω * ∑ i ∈ range sb_F, ⟪co c e i x • vec i y, (oper hR y t) (vec 0 y)⟫| ≤ fall ω * z
    refine abs_mul_le hβ ((norm_sum_le_of_le (E := ℝ) _ fun f hf => ?_).trans h)
    --> f : ℕ;  hf : f ∈ range sb_F
    --> ⊢ ‖⟪co c e f x • vec f y, (oper hR y t) (vec 0 y)⟫‖ ≤ fit_top c 0 e f * fit_sup t f
    rw [mem_range] at hf
    --> hf : f < sb_F
    rw [real_inner_smul_left]
    --> ⊢ ‖co c e f x * ⟪vec f y, (oper hR y t) (vec 0 y)⟫‖ ≤ fit_top c 0 e f * fit_sup t f
    by_cases H : co c e f x = 0
    --> H : co c e f x = 0
    · exact le_of_eq_of_le (congrArg _ (mul_eq_mul_left_iff.2 (.inr H))) (abs_mul_le (abs_row A.mem 0 e f) (abs_ip hy))
    --> H : ¬co c e f x = 0
    · exact abs_mul_le (abs_row A.mem 0 e f) (abs_inner hR hy hf f.zero_le (need_lt hF hf H))
  exact ⟨ok hR hF hy, ⟨⟨S 0 (by decide), O 0 0 (by decide) (h2 0 (by decide))⟩, ⟨S 1 (by decide), O 1 0 (by decide) (h2 1 (by decide))⟩, S 2 (by decide),
    (abs_mul_le hβ ((norm_sum_smul (V := ℝ) (abs_row A.mem 1 2) fun _ _ => abs_lam hF hy).trans h4)).trans_eq (mul_comm ..),
    fun e => (O 0 1 (by decide) (h3.resolve_left (A.zero e).1.not_gt)).trans_eq (by rw [e, fall_zero, one_mul])⟩,
    (gam_mem hF hy).1, (gam_mem hF hy).2, A.ω0, bias_lad hR ▸ (abs_own hR hF hy 3).trans hF.1.2.2.2.2.2.2,
    @vec_mem hR 0 y, Submodule.smul_mem _ _ (comb_mem hR), Submodule.smul_mem _ _ (comb_mem hR)⟩

theorem rms_res (e) (he : e < 3 := by decide) : Rms (fun y => fit_sign (fit_t c x) e • (trial hR y).op (comb (co c e · x) y) +
    (if e = 2 then 0 else 3 * fit_t c x) • comb (co c (1 - e) · x) y + (trial hR y).src (gam y) (if e = 2 then comb (co c 0 · x) y else if e = 0 then vec 0 y else 0) -
    (∑ g ∈ range sb_F, mult c e g x * lam e g y) • vec 0 y) (fit_res c e) := by
  have S (w) : Rms (comb (row c w e · x)) _ := .of_le fun y hy => norm_sum_smul (abs_row A.mem w e) fun _ => norm_vec hR hF hy
  --> S : ∀ (w : ℕ), Rms (comb fun x_1 => row c w e x_1 x) (∑ f ∈ range sb_F, fit_most c w e f * fit_size f)
  have h := (rms_rel hR hF 0 (one_lt_F hR)).smul (abs_of_nonneg (a := if e = 0 then 1 else 0) (by positivity)).le
  --> h : Rms (fun x => (if e = 0 then 1 else 0) • (rel hR 1 x - lam 0 1 x • vec 0 x)) ((if e = 0 then 1 else 0) * fit_rel 0 1)
  simp only [lam_of_ne (e := 0) (by decide), zero_smul, sub_zero, rel_one] at h
  --> h : Rms (fun x => (if e = 0 then 1 else 0) • (vec 0 x - vec 1 x)) ((if e = 0 then 1 else 0) * fit_rel 0 1)
  refine (congrArg (Rms · _) (funext fun y => ?_)).mp (((Rms.sum fun g hg => (rms_rel hR hF e hg).smul (y := mult c e g x) (abs_row A.mem 1 e g)).add (S 2)).add
    (((S 3).add h).mono (z := 10) (by positivity) fun y hy => (ok hR hF hy).norm_src (abs_gam hF hy)
    (add_mem (comb_mem hR) (Submodule.smul_mem _ _ (sub_mem (vec_mem hR) (vec_mem hR))))))
  --> y : ℝ
  --> ⊢ ∑ i ∈ range sb_F, mult c e i x • (rel hR i y - lam e i y • vec 0 y) + comb (fun x_1 => row c 2 e x_1 x) y + ((trial hR y).src (gam y)) (comb (fun x_1 => row c 3 e x_1 x) y + (if e = 0 then 1 else 0) • (vec 0 y - vec 1 y)) = …
  have e1 : comb (fun g => mult c e g x * sb_alpha g) y = comb (fit_sign (fit_t c x) e * co c e · x) y := sum_congr rfl fun g hg => by
    --> g : ℕ;  hg : g ∈ range sb_F
    --> ⊢ (fun g => mult c e g x * ↑(sb_alpha g)) g • vec g y = (fun x_1 => fit_sign (fit_t c x) e * co c e x_1 x) g • vec g y
    obtain ⟨-, h1, h2⟩ := hF.2.1.2.1 g (mem_range.1 hg)
    --> h1 : sb_alpha g ≤ 1
    --> h2 : ∀ j < 3, fit_live j g = 0 ∨ sb_alpha g = 1 ∧ 1 < sb_need g 0 ∧ (j = 2 ∨ 3 < sb_need g 0 ∧ ∀ g_1 < sb_F, ∀ k < 2, fit_live k g_1 = 0 ∨ 1 < sb_need g g_1)
    rcases h2 e he with h | ⟨h, -⟩ <;> rcases Nat.le_one_iff_eq_zero_or_eq_one.1 h1 with h' | h' <;> first | omega | simp [mult, co, h, h']
  have e2 (a b : ℕ → ℝ) : comb (fun f => a f - b f) y = comb a y - comb b y := by simp only [comb, sub_smul, sum_sub_distrib]
  have e3 (z) (a : ℕ → ℝ) : comb (z * a ·) y = z • comb a y := by simp only [comb, mul_smul, smul_sum]
  have e4 : (if e = 2 then comb (co c 0 · x) y else if e = 0 then vec 0 y else 0) =
      comb (fun f => if e = 2 then co c 0 f x else if f = 1 ∧ e = 0 then 1 else 0) y + (if e = 0 then 1 else 0 : ℝ) • (vec 0 y - vec 1 y) := by
    interval_cases e <;> simp [comb, one_lt_F hR]
  simp only [e4, smul_sub, sum_sub_distrib, sum_rel, sum_smul, mul_smul, row, Nat.reduceEqDiff, if_false, if_true, e1, e2, e3, map_add, map_sub, map_smul]
  abel

theorem arc_main (hb : 0 ≤ fit_blur c) : Arc (fun y => (trial hR y).main (resp c x y (fall ω)) (gam y) ω + fall ω * fit_blur c) (fall ω * fit_main c) := by
  have β0 := fall_pos A.ω0
  --> β0 : 0 < fall ω
  have κ0 : 0 < sb_kappa := (bath hR).κ_pos
  have e : 3 * (1 - fall ω) = ω * fall ω := by linear_combination -fall_mul A.ω0
  obtain ⟨h0, h1, h2⟩ : Rms (fun y => (resp c x y (fall ω)).res (trial hR y).op ((trial hR y).src (gam y)) (vec 0 y) ω) (fit_res c 0) ∧
      Rms (fun y => (resp c x y (fall ω)).res' (trial hR y).op ω) (fit_res c 1) ∧
      Rms (fun y => (resp c x y (fall ω)).dual (trial hR y).op ((trial hR y).src (gam y)) (vec 0 y)) (fall ω * fit_res c 2) := by
    convert And.intro (A.rms_res hR hF 0) (And.intro (A.rms_res hR hF 1) ((A.rms_res hR hF 2).smul (abs_of_pos β0).le)) using 0
    refine iff_of_eq congr(Rms $(funext fun y => ?_) _ ∧ Rms $(funext fun y => ?_) _ ∧ Rms $(funext fun y => ?_) _) <;>
      simp only [resp, Resp.res, Resp.res', Resp.dual, fit_sign, Nat.reduceEqDiff, if_false, if_true, map_smul, map_zero, A.eq, e,
        lam_of_ne (e := 0) (by decide), lam_of_ne (e := 1) (by decide), mul_zero, sum_const_zero] <;> module
  rw [fit_main, mul_add]
  --> ⊢ Arc … (fall ω * (2.61 / √(sb_kappa ^ 2 + 9 * fit_edge c ^ 2) * (fit_res c 0 ^ 2 + fit_res c 1 ^ 2) + 4.01 * (fit_D * (fit_res c 2 + 16.5 * (fit_res c 0 + fit_res c 1)))) + fall ω * fit_blur c)
  refine .add ?_ (.const _)
  --> ⊢ Arc (fun y => …) (fall ω * …)
  refine (((h0.2.add h1.2).mul (2.6 / √(sb_kappa ^ 2 + ω ^ 2))).add (((rms_D hR hF).mul (h2.norm.add ((h0.norm.add h1.norm).smul
    (abs_of_pos (a := 16.5 * fall ω) (by positivity)).le))).mul 4.01)).mono
    (fun y _ => add_le_add le_rfl (mul_le_mul_of_nonneg_left (le_of_abs_le (abs_mul ..).le) (by positivity))) ?_
  --> ⊢ 2.6 / √(sb_kappa ^ 2 + ω ^ 2) * (fit_res c 0 ^ 2 + fit_res c 1 ^ 2) + 4.01 * (fit_D * (fall ω * fit_res c 2 + 16.5 * fall ω * (fit_res c 0 + fit_res c 1))) ≤ fall ω * …
  suffices 2.6 / √(sb_kappa ^ 2 + ω ^ 2) ≤ fall ω * (2.61 / √(sb_kappa ^ 2 + 9 * fit_edge c ^ 2)) by
    --> this : 2.6 / √(sb_kappa ^ 2 + ω ^ 2) ≤ fall ω * (2.61 / √(sb_kappa ^ 2 + 9 * fit_edge c ^ 2))
    linear_combination (fit_res c 0 ^ 2 + fit_res c 1 ^ 2) * this
  refine le_of_sq_le_sq ?_ (by positivity)
  --> ⊢ (2.6 / √(sb_kappa ^ 2 + ω ^ 2)) ^ 2 ≤ (fall ω * (2.61 / √(sb_kappa ^ 2 + 9 * fit_edge c ^ 2))) ^ 2
  rw [← mul_div_assoc, div_pow, div_pow, sq_sqrt (by positivity), sq_sqrt (by positivity), div_le_div_iff₀ (by positivity) (by positivity), sb_kappa]
  --> ⊢ 2.6 ^ 2 * (108e-7 ^ 2 + 9 * fit_edge c ^ 2) ≤ (fall ω * 2.61) ^ 2 * (108e-7 ^ 2 + ω ^ 2)
  linarith only [congr($e ^ 2), pow_le_pow_left₀ A.edge.1 A.edge.2 2, sq_nonneg (1 - fall ω - 1e-7), A.edge.1, A.edge.2, sq_nonneg (fit_edge c)]

end At

end

end QSK.Fit
end

section -- Fit.Decay
/-! A polynomial of a rapidly converging series is near a polynomial of modest degree. -/

namespace QSK.Fit

open Cheb Finset Boson

/-- `f` is a sum of polynomials whose sizes, times `1.2 ^ degree`, add up to `M`. -/
inductive Decay : ℝ → (ℝ → ℝ) → Prop
  | poly {n M f} : Cheb.IsPoly n f → (∀ y ∈ Set.Icc 0 1, |f y| ≤ M / 1.2 ^ n) → Decay M f
  | add {A B M f g h} : Decay A f → Decay B g → A + B ≤ M → (∀ y, h y = f y + g y) → Decay M h

namespace Decay

variable {A B M y : ℝ} {f g : ℝ → ℝ} {n : ℕ} {c : ℕ → ℝ}

theorem const (x : ℝ) : Decay |x| fun _ => x := poly (.const x) (by simp)

theorem mono (hf : Decay A f) (h : A ≤ B) : Decay B f := hf.add (const 0) (by simpa) (by simp)

theorem mul (hf : Decay A f) (hg : Decay B g) : Decay (A * B) fun y => f y * g y := by
  have H {A f} (h : Decay A f) : 0 ≤ A := by
    induction h with
    --> hf : Decay A✝ f✝¹;  n✝ : ℕ;  a✝ : Cheb.IsPoly n✝ f✝;  h : ∀ y ∈ Set.Icc 0 1, |f✝ y| ≤ M✝ / 1.2 ^ n✝
    --> ⊢ 0 ≤ M✝
    | poly _ h => simpa using (le_div_iff₀ (by positivity)).1 ((abs_nonneg _).trans (h 0 unitInterval.zero_mem))
    --> hf : Decay A✝¹ f✝¹;  a✝² : Decay B✝ g✝;  a✝¹ : A✝ + B✝ ≤ M✝;  a✝ : ∀ (y : ℝ), h✝ y = f✝ y + g✝ y
    --> a_ih✝¹ : 0 ≤ A✝;  a_ih✝ : 0 ≤ B✝  ⊢ 0 ≤ M✝
    | add => linarith
  have A0 := H hf
  --> A0 : 0 ≤ A
  induction hf with
  --> a : Decay A✝ f✝;  b : Decay B✝ g✝;  h : A✝ + B✝ ≤ M✝;  e : ∀ (y : ℝ), h✝ y = f✝ y + g✝ y
  --> p : 0 ≤ A✝ → Decay (A✝ * B) fun y => f✝ y * g y;  q : 0 ≤ B✝ → Decay (B✝ * B) fun y => g✝ y * g y
  --> A0 : 0 ≤ M✝  ⊢ Decay (M✝ * B) fun y => h✝ y * g y
  | add a b h e p q => exact (p (H a)).add (q (H b)) (by have := H hg; grw [← h, add_mul]) (by simp [e, add_mul])
  --> n✝ : ℕ;  p : Cheb.IsPoly n✝ f✝;  h : ∀ y ∈ Set.Icc 0 1, |f✝ y| ≤ M✝ / 1.2 ^ n✝;  A0 : 0 ≤ M✝
  --> ⊢ Decay (M✝ * B) fun y => f✝ y * g y
  | poly p h => induction hg with
    --> p✝ : Cheb.IsPoly n✝ f✝¹;  h✝¹ : ∀ y ∈ Set.Icc 0 1, |f✝¹ y| ≤ M✝¹ / 1.2 ^ n✝;  A0 : 0 ≤ M✝¹
    --> a✝¹ : Decay A✝ f✝;  a✝ : Decay B✝ g✝;  h : A✝ + B✝ ≤ M✝;  e : ∀ (y : ℝ), h✝ y = f✝ y + g✝ y
    --> p : Decay (M✝¹ * A✝) fun y => f✝¹ y * f✝ y;  q : Decay (M✝¹ * B✝) fun y => f✝¹ y * g✝ y
    --> ⊢ Decay (M✝¹ * M✝) fun y => f✝¹ y * h✝ y
    | add _ _ h e p q => exact p.add q (by grw [← h, mul_add]) (by simp [e, mul_add])
    --> p : Cheb.IsPoly n✝¹ f✝¹;  h : ∀ y ∈ Set.Icc 0 1, |f✝¹ y| ≤ M✝¹ / 1.2 ^ n✝¹;  A0 : 0 ≤ M✝¹
    --> q : Cheb.IsPoly n✝ f✝;  h' : ∀ y ∈ Set.Icc 0 1, |f✝ y| ≤ M✝ / 1.2 ^ n✝
    --> ⊢ Decay (M✝¹ * M✝) fun y => f✝¹ y * f✝ y
    | poly q h' => exact poly (p.mul q) fun y hy => (abs_mul_le (h y hy) (h' y hy)).trans_eq (by rw [pow_add, div_mul_div_comm])

theorem sum {F : ℕ → ℝ → ℝ} (h : ∀ k < n, Decay (c k) (F k)) : Decay (∑ k ∈ range n, c k) (∑ k ∈ range n, F k ·) := by
  induction n with
  --> h : ∀ k < 0, Decay (c k) (F k)  ⊢ Decay (∑ k ∈ range 0, c k) fun x => ∑ k ∈ range 0, F k x
  | zero => simpa using const 0
  --> ih : (∀ k < n, Decay (c k) (F k)) → Decay (∑ k ∈ range n, c k) fun x => ∑ k ∈ range n, F k x
  --> h : ∀ k < n + 1, Decay (c k) (F k)
  --> ⊢ Decay (∑ k ∈ range (n + 1), c k) fun x => ∑ k ∈ range (n + 1), F k x
  | succ n ih => exact (ih fun k _ => h k (by omega)).add (h n n.lt_succ_self) (sum_range_succ ..).ge fun _ => sum_range_succ ..

theorem of_series : Decay (∑ k ∈ range n, |c k| * 1.2 ^ k) (series 0 n c) :=
  sum fun k _ => (const _).mul (poly (isPoly_T 0 k) fun _ hy => (abs_T_le hy k).trans (div_self (by positivity)).ge)

theorem cheb (hf : Decay 6 f) (k) : Decay (27 ^ k) fun y => T 0 k (f y) := by
  have h : Decay 13 (2 * f · - 1) := ((const 2).mul hf).add (const (-1)) (by norm_num) fun _ => rfl
  induction k using Nat.twoStepInduction with
  --> ⊢ Decay (27 ^ 0) fun y => T 0 0 (f y)
  | zero => simpa [T_zero] using const 1
  --> ⊢ Decay (27 ^ 1) fun y => T 0 1 (f y)
  | one => simpa only [T_one] using h.mono (by norm_num)
  | more k p q =>
    --> p : Decay (27 ^ k) fun y => T 0 k (f y);  q : Decay (27 ^ (k + 1)) fun y => T 0 (k + 1) (f y)
    --> ⊢ Decay (27 ^ (k + 2)) fun y => T 0 (k + 2) (f y)
    exact (((const 2).mul h).mul q).add ((const (-1)).mul p) (by rw [← sub_nonneg, abs_two, abs_neg, abs_one]; ring_nf; /-> ⊢ 0 ≤ 27 ^ k * 26 -/ positivity)
      fun _ => by rw [T_add_two]; /-> x✝ : ℝ  ⊢ 2 * (2 * f x✝ - 1) * T 0 (k + 1) (f x✝) - T 0 k (f x✝) = 2 * (2 * f x✝ - 1) * T 0 (k + 1) (f x✝) + -1 * T 0 k (f x✝) -/ ring

theorem comp (hf : Decay 6 f) (p : Cheb.IsPoly n g) (M0 : 0 ≤ M) (h : 2 * ∑ i ∈ range (n + 1), g (node (n + 1) i) ^ 2 ≤ M ^ 2) :
    Decay (27 ^ n * M) fun y => g (f y) := by
  rw [p.expand n.lt_succ_self]
  --> ⊢ Decay (27 ^ n * M) fun y => series 0 n.succ (coef n.succ g) (f y)
  refine (sum fun k hk => (const _).mul ((hf.cheb k).mono (pow_le_pow_right₀ (by norm_num) (Nat.le_of_lt_succ hk)))).mono ?_
  --> ⊢ ∑ k ∈ range n.succ, |coef n.succ g k| * 27 ^ n ≤ 27 ^ n * M
  grw [← sum_mul, le_of_sq_le_sq ((p.sum_coef_sq_le n.lt_succ_self).trans h) M0, mul_comm]

theorem approx (hf : Decay M f) (N : ℕ) : ∃ g, Cheb.IsPoly N g ∧ ∀ y ∈ Set.Icc 0 1, |f y - g y| ≤ M / 1.2 ^ (N + 1) := by
  induction hf with
  | @poly n M f p h =>
    --> n : ℕ;  p : Cheb.IsPoly n f;  h : ∀ y ∈ Set.Icc 0 1, |f y| ≤ M / 1.2 ^ n
    have M0 : 0 ≤ M := by simpa using (le_div_iff₀ (by positivity)).1 ((abs_nonneg _).trans (h 0 unitInterval.zero_mem))
    rcases le_or_gt n N with l | l
    --> l : n ≤ N
    · exact ⟨f, p.mono l, fun _ _ => by rw [sub_self, abs_zero]; /-> x✝ : x✝¹ ∈ Set.Icc 0 1  ⊢ 0 ≤ M / 1.2 ^ (N + 1) -/ positivity⟩
    --> l : N < n
    · exact ⟨_, (Cheb.IsPoly.const 0).mono N.zero_le, fun y hy => by grw [sub_zero, h y hy, Nat.add_one_le_of_lt l]; /-> y : ℝ;  hy : y ∈ Set.Icc 0 1  ⊢ 1 ≤ 1.2 -/ norm_num⟩
  | add _ _ l e p q =>
    --> a✝¹ : Decay A✝ f✝;  a✝ : Decay B✝ g✝;  l : A✝ + B✝ ≤ M✝;  e : ∀ (y : ℝ), h✝ y = f✝ y + g✝ y
    --> p : ∃ g, Cheb.IsPoly N g ∧ ∀ y ∈ Set.Icc 0 1, |f✝ y - g y| ≤ A✝ / 1.2 ^ (N + 1)
    --> q : ∃ g, Cheb.IsPoly N g ∧ ∀ y ∈ Set.Icc 0 1, |g✝ y - g y| ≤ B✝ / 1.2 ^ (N + 1)
    --> ⊢ ∃ g, Cheb.IsPoly N g ∧ ∀ y ∈ Set.Icc 0 1, |h✝ y - g y| ≤ M✝ / 1.2 ^ (N + 1)
    obtain ⟨_, p, h⟩ := p
    --> p : Cheb.IsPoly N w✝;  h : ∀ y ∈ Set.Icc 0 1, |f✝ y - w✝ y| ≤ A✝ / 1.2 ^ (N + 1)
    obtain ⟨_, q, h'⟩ := q
    --> p : Cheb.IsPoly N w✝¹;  h : ∀ y ∈ Set.Icc 0 1, |f✝ y - w✝¹ y| ≤ A✝ / 1.2 ^ (N + 1)
    --> q : Cheb.IsPoly N w✝;  h' : ∀ y ∈ Set.Icc 0 1, |g✝ y - w✝ y| ≤ B✝ / 1.2 ^ (N + 1)
    exact ⟨_, max_self N ▸ p.add q, fun y hy => by grw [e, add_sub_add_comm, abs_add_le, h y hy, h' y hy, ← l, add_div]⟩

theorem abs_le (hf : Decay M f) (hM : M / 1.2 ^ 3840 ≤ 1e-28) (h : ∑ i ∈ range 3840, f (node 3840 i) ^ 2 ≤ 2e-49) (hy : y ∈ Set.Icc 0 1) :
    |f y| ≤ 1e-24 := by
  obtain ⟨g, p, H⟩ := hf.approx 3839
  --> g : ℝ → ℝ;  p : Cheb.IsPoly 3839 g;  H : ∀ y ∈ Set.Icc 0 1, |f y - g y| ≤ M / 1.2 ^ (3839 + 1)
  replace H (y hy) := sq_le_of_abs ((H y hy).trans hM)
  --> H : ∀ y ∈ Set.Icc 0 1, (f y - g y) ^ 2 ≤ 1e-28 ^ 2
  have h1 := sum_le_card_nsmul (range 3840) (fun i => g (node 3840 i) ^ 2 - 2 * f (node 3840 i) ^ 2) 2e-56 fun i _ => by
    --> i : ℕ;  x✝ : i ∈ range 3840  ⊢ g (node 3840 i) ^ 2 - 2 * f (node 3840 i) ^ 2 ≤ 2e-56
    linarith only [H _ (node_mem 3840 i), sq_nonneg (2 * f (node 3840 i) - g (node 3840 i))]
  --> h1 : ∑ i ∈ range 3840, (g (node 3840 i) ^ 2 - 2 * f (node 3840 i) ^ 2) ≤ #(range 3840) • 2e-56
  rw [sum_sub_distrib, ← mul_sum, card_range, nsmul_eq_mul] at h1
  --> h1 : ∑ x ∈ range 3840, g (node 3840 x) ^ 2 - 2 * ∑ i ∈ range 3840, f (node 3840 i) ^ 2 ≤ ↑3840 * 2e-56
  exact abs_le_of_sq_le_sq (by linarith only [h, h1, p.sq_le (N := 3840) (by decide) hy, H y hy, sq_nonneg (f y - 1.1 * g y)]) (by positivity)

end Decay

end QSK.Fit
end

section -- Fit.Field
/-! As functions of the magnetisation, Parisi's energy and density are nearly polynomials. -/

namespace QSK.Fit

noncomputable section

open Cheb Numerics Finset Real Boson QSK.Ref Parisi

variable (hP : QSK.Parisi.Facts) (hF : QSK.Fit.Facts) {e i : ℕ} {x y d L : ℝ} (hy : y ∈ Set.Icc 0 1)

def S (e : ℕ) (y : ℝ) : ℝ := series 0 300 (fit_c e) ((2 * y - 1) ^ 2)

def H (y : ℝ) : ℝ := series 0 240 sb_y y - sb_c * fit_m y

def H' (y : ℝ) : ℝ := series 1 240 sb_y y - sb_c * 1.978

def P (e : ℕ) : ℝ → ℝ :=
  if e = 4 then fun x => fit_Z * ∑ n ∈ range 140, (40 * x) ^ n * fit_taylor n else series (e / 2) (par_ny (e % 2)) (par_last (e % 2))

def U (d y : ℝ) : ℝ := ∑ n ∈ range 34, S (n + 6) y * T 0 n (d + 0.1)

theorem poly_m : Cheb.IsPoly 1 fit_m := by unfold fit_m; /-> ⊢ Cheb.IsPoly 1 fun y => 0.989 * (2 * y - 1) -/ fit_poly

theorem poly_S : Cheb.IsPoly 598 (S e) := by unfold S; /-> ⊢ Cheb.IsPoly 598 fun y => series 0 300 (fit_c e) ((2 * y - 1) ^ 2) -/ fit_poly

theorem poly_H : Cheb.IsPoly 239 H := by unfold H; /-> ⊢ Cheb.IsPoly 239 fun y => series 0 240 sb_y y - sb_c * fit_m y -/ fit_poly poly_m

theorem poly_H' : Cheb.IsPoly 239 H' := by unfold H'; /-> ⊢ Cheb.IsPoly 239 fun y => series 1 240 sb_y y - sb_c * 1.978 -/ fit_poly

theorem poly_U : Cheb.IsPoly 598 (U d) := by unfold U; /-> ⊢ Cheb.IsPoly 598 fun y => ∑ n ∈ range 34, S (n + 6) y * T 0 n (d + 0.1) -/ fit_poly poly_S

include hP in
theorem poly_P : Cheb.IsPoly 185 (P e) := by
  unfold P
  --> ⊢ Cheb.IsPoly 185 (if e = 4 then fun x => fit_Z * ∑ n ∈ range 140, (40 * x) ^ n * fit_taylor n else series (e / 2) (par_ny (e % 2)) (par_last (e % 2)))
  split
  --> h✝ : e = 4  ⊢ Cheb.IsPoly 185 fun x => fit_Z * ∑ n ∈ range 140, (40 * x) ^ n * fit_taylor n
  · exact .const_mul (.sum' fun n hn => (((IsPoly.id.const_mul _).pow n).mul_const _).mono (by rw [mem_range] at hn; omega)) _
  --> h✝ : ¬e = 4  ⊢ Cheb.IsPoly 185 (series (e / 2) (par_ny (e % 2)) (par_last (e % 2)))
  · exact (isPoly_series ..).mono (Nat.sub_le_sub_right ((data_ok hP).size _ (by omega)).2 1)

theorem S_node : fit_S e i = S e (node 3840 i) := ser_sq

theorem H_node : fit_h i = H (node 3840 i) := by rw [fit_h, ser_eq, node_eq, H]

theorem H'_node (hi : i < 3840) : fit_dh i = H' (node 3840 i) := by
  rw [H', node, ← ser_sin (sin_angle_pos hi).ne', angle, Nat.cast_ofNat, fit_dh]

theorem trial_h (hR) : (trial hR y).h = H y := by rw [Trial.h, bath_c]; /-> ⊢ (trial hR y).y - sb_c * (trial hR y).m = H y -/ rfl

theorem hasDerivAt_H (y) : HasDerivAt H (H' y) y :=
  ((hasDerivAt_series ..).sub (((((hasDerivAt_id y).const_mul 2).sub_const 1).const_mul _).const_mul _)).congr_deriv (by rw [H']; /-> ⊢ series (0 + 1) 240 sb_y y - sb_c * (0.989 * (2 * 1)) = series 1 240 sb_y y - sb_c * 1.978 -/ ring)

theorem P_eq (he : e = 4 ∨ e < 3 ∧ x ∈ Set.Ioo 0 1) : fit_P e x = P e x := by
  obtain he | ⟨he, hx⟩ := he
  --> he : e = 4
  · simp only [fit_P, P, if_pos he]
  --> he : e < 3;  hx : x ∈ Set.Ioo 0 1
  have h : (1 + cos (fit_acos x)) / 2 = x := by
    rw [show fit_acos x = arccos _ from rfl, cos_arccos] <;> linarith only [hx.1, hx.2]
  have h' : 0 < sin (fit_acos x) := sin_pos_of_pos_of_lt_pi (arccos_pos.2 (by linarith only [hx.2])) (arccos_lt_pi.2 (by linarith only [hx.1]))
  simp only [fit_P, ser_cos (Set.Ioo_subset_Icc_self hx), ser_sin h'.ne', h]
  --> ⊢ (if e = 4 then fit_Z * ∑ n ∈ range 140, (40 * x) ^ n * fit_taylor n else if e < 2 then series 0 (par_ny e) (par_last e) x else series 1 (par_ny 0) (par_last 0) x) = P e x
  interval_cases e <;> simp [P]

theorem taylor_le (n : ℕ) (hx : |x| ≤ L) (h : L / n.succ ≤ 1 / 2) : |exp x - ∑ k ∈ range n, x ^ k * fit_taylor k| ≤ L ^ n / n.factorial * 2 := by
  have := Complex.exp_bound' (x := x) (n := n) (by grw [Complex.norm_real, norm_eq_abs, hx, h])
  --> this : ‖Complex.exp ↑x - ∑ m ∈ range n, ↑x ^ m / ↑m.factorial‖ ≤ ‖↑x‖ ^ n / ↑n.factorial * 2
  grw [← hx]
  --> ⊢ |rexp x - ∑ k ∈ range n, x ^ k * fit_taylor k| ≤ |x| ^ n / ↑n.factorial * 2
  simp only [fit_taylor, mul_one_div]
  --> ⊢ |rexp x - ∑ k ∈ range n, x ^ k / ↑k.factorial| ≤ |x| ^ n / ↑n.factorial * 2
  exact_mod_cast this

include hF

theorem slope_le (he : e < 2) (hx : x ∈ Set.Icc 0 1) : |series 1 (par_ny e) (par_last e) x| ≤ 2 + 2 * e :=
  (abs_series_deriv_le hx ..).trans (hF.2.2.2.2.1.1 e he)

theorem crude (h : ℝ) : |((sol hP).E h - |h|)| ≤ 3 ∧ |(sol hP).E' h| ≤ 3 := by
  rw [sol_E, sol_E']
  --> ⊢ |rho h + series 0 (par_ny 0) (par_last 0) (yy h) - |h|| ≤ 3 ∧ |ss h * (1 - yy h ^ 2 * series 1 (par_ny 0) (par_last 0) (yy h))| ≤ 3
  obtain ⟨h1, h2⟩ := abs_le.1 ((abs_series_le (yy_mem h) ..).trans hF.2.2.2.2.1.2.1)
  --> h1 : -2 ≤ series 0 (par_ny 0) (par_last 0) (yy h);  h2 : series 0 (par_ny 0) (par_last 0) (yy h) ≤ 2
  exact ⟨abs_le.2 ⟨by linarith only [h1, abs_le_rho h], by linarith only [h2, rho_le h]⟩, (abs_mul_le (abs_ss_le h) (abs_sub_le' abs_one.le
    (abs_mul_le ((abs_sq _).trans_le (sq_le_of_abs (abs_yy_le h))) (slope_le hF two_pos (yy_mem h))))).trans (by norm_num)⟩

include hy

theorem abs_H : |H y| ≤ 8 := (abs_sub_le' (abs_series_le hy ..) ((abs_mul_le le_rfl (abs_le.2 (by
  --> ⊢ -1 ≤ fit_m y ∧ fit_m y ≤ 1
  rw [fit_m]; constructor <;> linarith only [hy.1, hy.2]))).trans_eq (mul_one _))).trans hF.2.2.2.2.1.2.2.1

theorem H'_pos : 0 < H' y := pos hF hy 2 (poly_H'.mono (by decide)) fun _ => H'_node

theorem U_near (hd : d + 0.1 ∈ Set.Icc 0 1) : |U d y * (1 - gam y * d) ^ 2 - 1| ≤ 1e-15 := by
  have := sq_le₂ (f := fun y x => U (x - 0.1) y * (1 - gam y * (x - 0.1)) ^ 2 - 1) (fun _ => by fit_poly poly_U, poly_gam)
    (fun _ => by unfold U; exact .sub (n := 33 + 6) (.mul (.sum' fun n hn => (((IsPoly.id.sub (.const _)).add (.const _)).T 0 n).const_mul _ |>.mono
      (by simpa [Nat.lt_succ_iff] using hn)) (by fit_poly)) (.const _)) (Nat.lt_succ_self 3839) (Nat.lt_succ_self _) hy hd
  --> this : (U (d + 0.1 - 0.1) y * (1 - gam y * (d + 0.1 - 0.1)) ^ 2 - 1) ^ 2 ≤ 4 * ∑ i ∈ range (Nat.succ 3839), ∑ j ∈ range (max (33 + 6) 0).succ, (U (node (max (33 + 6) 0).succ j - 0.1) (node (Nat.succ 3839) i) * (1 - gam (node (Nat.succ 3839) i) * (node (max (33 + 6) 0).succ j - 0.1)) ^ 2 - 1) ^ 2
  simp only [add_sub_cancel_right] at this
  --> this : (U d y * (1 - gam y * d) ^ 2 - 1) ^ 2 ≤ …
  refine abs_le_of_sq_le_sq (this.trans (le_of_eq_of_le ?_ hF.2.2.2.2.2.2.2.1)) (by positivity)
  --> ⊢ 4 * ∑ i ∈ range (Nat.succ 3839), ∑ j ∈ range (max (33 + 6) 0).succ, (U (node (max (33 + 6) 0).succ j - 0.1) (node (Nat.succ 3839) i) * (1 - gam (node (Nat.succ 3839) i) * (node (max (33 + 6) 0).succ j - 0.1)) ^ 2 - 1) ^ 2 = 4 * ∑ i ∈ range 3840, ∑ j ∈ range 40, ((∑ n ∈ range 34, fit_S (n + 6) i * fit_T 40 n j) * (1 - fit_gam i * (fit_node 40 j - 0.1)) ^ 2 - 1) ^ 2
  simp only [U, sub_add_cancel, S_node, T_eq, gam_node, node_eq]
  rfl

theorem Y_near : S 0 y ∈ Set.Ioo 0 1 ∧ |yy (H y) - S 0 y| ≤ 1e-25 ∧ |rho (H y) - S 0 y * (1 + H y ^ 2)| ≤ 9e-25 := by
  have h0 := pos hF hy 1 (poly_S.mono (by decide)) fun _ _ => S_node (e := 0)
  --> h0 : 0 < S 0 y
  obtain ⟨h1, h2⟩ := abs_le.1 <| abs_le_nodes (F := fun y => S 0 y ^ 2 * (1 + H y ^ 2) - (1 - 1e-25)) (by fit_poly poly_S, poly_H) hy
    (hF.2.2.2.2.2.2.1 0 (by decide)) fun i _ => by rw [← S_node, ← H_node]; /-> i : ℕ;  x✝ : i < 3840  ⊢ fit_check 0 i = fit_S 0 i ^ 2 * (1 + fit_h i ^ 2) - (1 - 1e-25) -/ rfl
  --> h1 : (-if 0 = 0 then 9e-26 else if 0 = 1 then 25e-27 else 69e-12) ≤ S 0 y ^ 2 * (1 + H y ^ 2) - (1 - 1e-25)
  --> h2 : S 0 y ^ 2 * (1 + H y ^ 2) - (1 - 1e-25) ≤ if 0 = 0 then 9e-26 else if 0 = 1 then 25e-27 else 69e-12
  have r1 := one_le_rho (H y)
  --> r1 : 1 ≤ rho (H y)
  simp only [← rho_sq, if_true] at h1 h2 ⊢
  --> h1 : -9e-26 ≤ S 0 y ^ 2 * rho (H y) ^ 2 - (1 - 1e-25)
  --> h2 : S 0 y ^ 2 * rho (H y) ^ 2 - (1 - 1e-25) ≤ 9e-26
  --> ⊢ S 0 y ∈ Set.Ioo 0 1 ∧ |yy (H y) - S 0 y| ≤ 1e-25 ∧ |rho (H y) - S 0 y * rho (H y) ^ 2| ≤ 9e-25
  have h3 : S 0 y * rho (H y) < 1 := lt_of_pow_lt_pow_left₀ 2 zero_le_one (by linarith only [h2])
  have h4 : 1 - 1e-25 ≤ S 0 y * rho (H y) := le_of_sq_le_sq (by linarith only [h1]) (by positivity)
  have h5 := (abs_of_pos (sub_pos.2 h3)).trans_le (sub_le_comm.1 h4)
  --> h5 : |1 - S 0 y * rho (H y)| ≤ 1e-25
  exact ⟨⟨h0, h3.trans_le' (le_mul_of_one_le_right h0.le r1)⟩,
    le_of_eq_of_le (congrArg _ (by linear_combination S 0 y * rho_mul_yy (H y))) ((abs_mul_le (abs_yy_le (H y)) h5).trans_eq (one_mul _)),
    le_of_eq_of_le (congrArg _ (by ring)) ((abs_mul_le (abs_of_pos (rho_pos (H y))).le h5).trans (by linarith only [rho_le (H y), abs_H hF hy]))⟩

include hP

theorem big (he : e = 4 ∨ e < 3) : |P e (S (if e = 4 then 4 else 0) y) - S (e + 1) y| ≤ 1e-24 := by
  obtain ⟨h0, h1, h2⟩ := hF.2.2.2.2.2.1
  --> h0 : (27 ^ 185 * 10000000000 + 6) / 1.2 ^ 3840 ≤ 1e-28
  --> h1 : ∀ e < 6, ∑ k ∈ range 300, |fit_c e k| * 1.2 ^ k ≤ 6
  --> h2 : ∀ e < 5, e = 3 ∨ 2 * ∑ i ∈ range 186, fit_P e (fit_node 186 i) ^ 2 ≤ 10000000000 ^ 2 ∧ ∑ i ∈ range 3840, (fit_P e (fit_fine (if e = 4 then 4 else 0) i) - fit_fine (e + 1) i) ^ 2 ≤ 2e-49
  obtain ⟨h2, h3⟩ := (h2 e (by omega)).resolve_left (by omega)
  --> h2 : 2 * ∑ i ∈ range 186, fit_P e (fit_node 186 i) ^ 2 ≤ 10000000000 ^ 2
  --> h3 : ∑ i ∈ range 3840, (fit_P e (fit_fine (if e = 4 then 4 else 0) i) - fit_fine (e + 1) i) ^ 2 ≤ 2e-49
  have H (e he) := Decay.of_series.mono (h1 e he)
  --> H : ∀ e < 6, Decay 6 (series 0 300 (fit_c e))
  refine (((H (if e = 4 then 4 else 0) (by split <;> decide)).comp (poly_P hP) (by positivity) (h2.trans_eq' (congrArg _ (sum_congr rfl fun i hi => ?_)))).add
    (h := fun z => P e (series 0 300 _ z) - series 0 300 _ z) ((Decay.const (-1)).mul (H (e + 1) (by omega))) (by rw [abs_neg, abs_one, one_mul])
    fun _ => by rw [neg_one_mul, sub_eq_add_neg]).abs_le h0 (h3.trans_eq' (sum_congr rfl fun i _ => ?_))
    ⟨sq_nonneg _, by linarith only [mul_le_of_le_one_left hy.1 hy.2]⟩
  --> i : ℕ;  hi : i ∈ range (185 + 1)  ⊢ fit_P e (fit_node 186 i) ^ 2 = P e (node (185 + 1) i) ^ 2
  · have := node_mul_pos (mem_range.1 hi)
    --> this : 0 < node (185 + 1) i * (1 - node (185 + 1) i)
    rw [node_eq, P_eq (he.imp_right (⟨·, pos_of_mul_pos_left this (sub_nonneg.2 (node_mem ..).2), sub_pos.1 (pos_of_mul_pos_right this (node_mem ..).1)⟩))]
  --> i : ℕ;  x✝ : i ∈ range 3840
  --> ⊢ (fit_P e (fit_fine (if e = 4 then 4 else 0) i) - fit_fine (e + 1) i) ^ 2 = (P e (series 0 300 (fit_c (if e = 4 then 4 else 0)) (node 3840 i)) - series 0 300 (fit_c (e + 1)) (node 3840 i)) ^ 2
  have := node_mem 3840 i
  --> this : node 3840 i ∈ Set.Icc 0 1
  rw [fit_fine, fit_fine, ser_eq, ser_eq, P_eq (he.imp_right fun h => ⟨h, ?_⟩)]
  --> h : e < 3  ⊢ series 0 300 (fit_c (if e = 4 then 4 else 0)) (node 3840 i) ∈ Set.Ioo 0 1
  rw [if_neg (by omega)]
  --> ⊢ series 0 300 (fit_c 0) (node 3840 i) ∈ Set.Ioo 0 1
  simpa [S, mul_div_cancel₀, this.1] using (Y_near hF (y := (1 + √(node 3840 i)) / 2) ⟨by positivity, by linarith only [sqrt_le_one.2 this.2]⟩).1

theorem P_near (he : e < 3) (h : ∀ x ∈ Set.Icc 0 1, |deriv (P e) x| ≤ L) : |P e (yy (H y)) - S (e + 1) y| ≤ L * 1e-25 + 1e-24 := by
  obtain ⟨h1, h2, -⟩ := Y_near hF hy
  --> h1 : S 0 y ∈ Set.Ioo 0 1;  h2 : |yy (H y) - S 0 y| ≤ 1e-25
  have := big hP hF hy (.inr he)
  --> this : |P e (S (if e = 4 then 4 else 0) y) - S (e + 1) y| ≤ 1e-24
  rw [if_neg (by omega)] at this
  --> this : |P e (S 0 y) - S (e + 1) y| ≤ 1e-24
  exact (abs_sub_le ..).trans (add_le_add (((convex_Icc ..).norm_image_sub_le_of_norm_deriv_le (fun x _ => (poly_P hP).differentiable x) h
    (Set.Ioo_subset_Icc_self h1) (yy_mem _)).trans (mul_le_mul_of_nonneg_left h2 ((abs_nonneg _).trans (h y hy)))) this)

theorem P_near' (he : e < 2) : |series 0 (par_ny e) (par_last e) (yy (H y)) - S (e + 1) y| ≤ 1.4e-24 := by
  have := P_near (L := 2 + 2 * (1 : ℕ)) hP hF hy (Nat.lt_succ_of_lt he)
  --> this : (∀ x ∈ Set.Icc 0 1, |deriv (P e) x| ≤ 2 + 2 * ↑1) → |P e (yy (H y)) - S (e + 1) y| ≤ (2 + 2 * ↑1) * 1e-25 + 1e-24
  rw [P, Nat.mod_eq_of_lt he, Nat.div_eq_of_lt he, if_neg (by omega)] at this
  --> this : (∀ x ∈ Set.Icc 0 1, |deriv (series 0 (par_ny e) (par_last e)) x| ≤ 2 + 2 * ↑1) → |series 0 (par_ny e) (par_last e) (yy (H y)) - S (e + 1) y| ≤ (2 + 2 * ↑1) * 1e-25 + 1e-24
  exact (this fun x hx => by grw [(hasDerivAt_series ..).deriv, slope_le hF he hx, Nat.le_of_lt_succ he]).trans (by norm_num)

theorem E_near : |S 0 y * (1 + H y ^ 2) + S 1 y - (sol hP).E (H y)| ≤ 1e-23 := by
  rw [sol_E, abs_sub_comm, add_sub_add_comm]
  --> ⊢ |rho (H y) - S 0 y * (1 + H y ^ 2) + (series 0 (par_ny 0) (par_last 0) (yy (H y)) - S 1 y)| ≤ 1e-23
  exact (abs_add_le' (Y_near hF hy).2.2 (P_near' hP hF hy two_pos)).trans (by norm_num)

theorem E'_near : |fit_m y - (sol hP).E' (H y)| ≤ 7e-11 := by
  obtain ⟨h1, h2, -⟩ := Y_near hF hy
  --> h1 : S 0 y ∈ Set.Ioo 0 1;  h2 : |yy (H y) - S 0 y| ≤ 1e-25
  have h3 := abs_le_nodes (F := fun y => fit_m y - H y * S 0 y * (1 - S 0 y ^ 2 * S 3 y)) (by fit_poly poly_S, poly_H, poly_m) hy
    (hF.2.2.2.2.2.2.1 2 (by decide)) fun i _ => by simp [fit_check, S_node, H_node, node_eq]
  --> h3 : |fit_m y - H y * S 0 y * (1 - S 0 y ^ 2 * S 3 y)| ≤ if 2 = 0 then 9e-26 else if 2 = 1 then 25e-27 else 69e-12
  have h4 := P_near hP hF hy (lt_add_one 2) fun _ => (poly_P hP).abs_deriv_le (lt_add_one _) fun _ => slope_le hF (by decide)
  --> h4 : |P 2 (yy (H y)) - S (2 + 1) y| ≤ 4 * ↑(185 + 1) ^ 3 * (2 + 2 * ↑(2 % 2)) * 1e-25 + 1e-24
  have a := (abs_of_pos h1.1).trans_le h1.2.le
  --> a : |S 0 y| ≤ 1
  have b := abs_yy_le (H y)
  --> b : |yy (H y)| ≤ 1
  refine le_of_eq_of_le (congrArg _ ?_) ((abs_add_le' h3 (abs_mul_le (abs_H hF hy) (abs_add_le' (abs_mul_le (abs_mul_le (abs_mul_le h4 a) a) a)
    (abs_mul_le h2 (abs_sub_le' (abs_mul_le (slope_le hF two_pos (yy_mem (H y))) (abs_add_le' (abs_mul_le a a) (abs_mul_le b (abs_add_le' a b)))) abs_one.le))))).trans
    (by norm_num))
  --> ⊢ fit_m y - (sol hP).E' (H y) = fit_m y - H y * S 0 y * (1 - S 0 y ^ 2 * S 3 y) + H y * ((P 2 (yy (H y)) - S (2 + 1) y) * S 0 y * S 0 y * S 0 y + (yy (H y) - S 0 y) * (series 1 (par_ny 0) (par_last 0) (yy (H y)) * (S 0 y * S 0 y + yy (H y) * (S 0 y + yy (H y))) - 1))
  rw [sol_E', ss, P, if_neg (by decide)]
  --> ⊢ fit_m y - H y * yy (H y) * (1 - yy (H y) ^ 2 * …) = fit_m y - H y * S 0 y * (1 - S 0 y ^ 2 * S 3 y) + H y * ((series (2 / 2) (par_ny (2 % 2)) (par_last (2 % 2)) (yy (H y)) - S (2 + 1) y) * S 0 y * S 0 y * S 0 y + (yy (H y) - S 0 y) * (series 1 (par_ny 0) (par_last 0) (yy (H y)) * … - 1))
  ring

theorem p_near : |(sol hP).p (H y) - S 5 y| ≤ 8e-24 := by
  obtain ⟨-, -, -, h0, hs, hZ⟩ := hF.2.2.2.2.1
  --> h0 : ∑ k ∈ range 300, |fit_c 5 k| ≤ 1;  hs : |par_slope| ≤ 0.5
  --> hZ : |fit_Z| * (40 ^ 140 / ↑(Nat.factorial 140) * 2) ≤ 1e-26
  replace h0 : |S 5 y| ≤ 1 := (abs_series_le ⟨sq_nonneg _, by linarith only [mul_le_of_le_one_left hy.1 hy.2]⟩ ..).trans h0
  have h1 := abs_add_le' (abs_mul_le (abs_of_pos (a := 40) (by positivity)).le <| abs_le_nodes (F := fun y => fit_log (H y) (S 0 y) (S 2 y) - S 4 y) (by unfold fit_log; fit_poly poly_S, poly_H) hy
    (hF.2.2.2.2.2.2.1 1 (by decide)) fun i _ => by simp [fit_check, S_node, H_node]) (abs_add_le' (abs_mul_le hs (Y_near hF hy).2.2) (P_near' hP hF hy one_lt_two))
  --> h1 : |40 * (fit_log (H y) (S 0 y) (S 2 y) - S 4 y) + (par_slope * (rho (H y) - S 0 y * (1 + H y ^ 2)) + (series 0 (par_ny 1) (par_last 1) (yy (H y)) - S (1 + 1) y))| ≤ (40 * if 1 = 0 then 9e-26 else if 1 = 1 then 25e-27 else 69e-12) + (0.5 * 9e-25 + 14e-25)
  have h2 := pos hF hy (F := fun y => 40 ^ 2 - (40 * S 4 y) ^ 2) 3 (by fit_poly poly_S) fun i _ => by rw [← S_node]; /-> i : ℕ;  x✝ : i < 3840  ⊢ fit_pos 3 i = 40 ^ 2 - (40 * fit_S 4 i) ^ 2 -/ rfl
  --> h2 : 0 < 40 ^ 2 - (40 * S 4 y) ^ 2
  have h3 := abs_add_le' ((abs_mul_le le_rfl (taylor_le _ (abs_le_of_sq_le_sq (sub_pos.1 h2).le (by positivity)) (by norm_num))).trans hZ)
    (big hP hF hy (.inl rfl))
  --> h3 : |fit_Z * (rexp (40 * S 4 y) - ∑ k ∈ range 140, (40 * S 4 y) ^ k * fit_taylor k) + (P 4 (S (if 4 = 4 then 4 else 0) y) - S (4 + 1) y)| ≤ 1e-26 + 1e-24
  have h4 := abs_add_le' h3 (abs_mul_le (abs_add_le' h3 h0) ((abs_exp_sub_one_le (h1.trans (by norm_num))).trans (mul_le_mul_of_nonneg_left h1 zero_le_two)))
  have e : (sol hP).p (H y) * (sol hP).av (sol hP).q (fun _ => 1) = fit_Z * exp ((sol hP).q * (sol hP).w (sol hP).q (H y) - H y ^ 2 / (2 * par_q) + 26) := by
    rw [Funs.p, ← div_div _ √_, div_mul_cancel₀ _ (sol hP).av_one_pos.ne', fit_Z, div_mul_eq_mul_div, ← exp_add, neg_add_cancel_comm_assoc, sol_q]
  --> e : ((sol hP).p (H y) * (sol hP).av (sol hP).q fun x => 1) = fit_Z * rexp ((sol hP).q * (sol hP).w (sol hP).q (H y) - H y ^ 2 / (2 * par_q) + 26)
  have h5 := abs_add_le' h4 (abs_mul_le (abs_add_le' (le_refl |(sol hP).p (H y) - S 5 y|) h0) (sol hP).av_one)
  rw [sol_w, ← sub_add_cancel (_ + 26) (40 * S 4 y), exp_add] at e
  --> e : … = fit_Z * (rexp (par_slope * rho (H y) + series 0 (par_ny 1) (par_last 1) (yy (H y)) - H y ^ 2 / (2 * par_q) + 26 - 40 * S 4 y) * rexp (40 * S 4 y))
  rw [show _ + _ * _ = (sol hP).p (H y) - S 5 y by simp only [P, if_true, fit_log]; linear_combination (norm := ring_nf) -e] at h5
  --> h5 : |(sol hP).p (H y) - S 5 y| ≤ 1e-26 + 1e-24 + (1e-26 + 1e-24 + 1) * (2 * ((40 * if 1 = 0 then 9e-26 else if 1 = 1 then 25e-27 else 69e-12) + (0.5 * 9e-25 + 14e-25))) + (|(sol hP).p (H y) - S 5 y| + 1) * 49e-26
  simp only [Nat.reduceEqDiff, if_false, if_true] at h5
  --> h5 : |(sol hP).p (H y) - S 5 y| ≤ 1e-26 + 1e-24 + (1e-26 + 1e-24 + 1) * (2 * (40 * 25e-27 + (0.5 * 9e-25 + 14e-25))) + …
  linarith only [h5]

end

end QSK.Fit
end

section -- Fit.Form
/-! The estimate of the response is linear in the Gram matrices, so its mean is the same form in their moments. -/

namespace QSK.Fit

noncomputable section

open Cheb Numerics Finset Real Boson QSK.Ref RealInnerProductSpace

variable (hR : QSK.Ref.Facts) (hF : QSK.Fit.Facts) {c f g i j k n t : ℕ} {x y ω : ℝ} {Γ : ℕ → ℕ → ℕ → ℝ}

def pair (c t f g : ℕ) (x : ℝ) : ℝ := Kern.wt (f - g) * (co c t f x * co c 1 g x + (-1) ^ t * (co c (1 - t) f x * co c 0 g x))

def form (c : ℕ) (Γ : ℕ → ℕ → ℕ → ℝ) (x : ℝ) : ℝ :=
  4 * ∑ t ∈ range 3, (-1) ^ (t + 1) * ∑ f ∈ range sb_F, co c (2 - 2 * t) f x * Γ (t + 1) f 0 - hat c x * Γ 4 0 0 +
    ∑ t ∈ range 2, fit_factor (fit_t c x) t * ∑ f ∈ range fit_L, ∑ g ∈ range (f + 1), pair c t f g x * Γ t f g

def truth (y : ℝ) (t f g : ℕ) : ℝ := if fit_len t f g = 0 then 0 else gam y ^ (t - 2) * ⟪vec f y, oper hR y (t % 4) (vec g y)⟫

def grams (y : ℝ) (t f g : ℕ) : ℝ := gam y ^ (t - 2) * series 0 (fit_len t f g) (sb_gram (t % 4) f g) y

/-- The response, divided by `fall ω`. -/
def guess (c : ℕ) (x y : ℝ) : ℝ := U ((1 - fit_t c x) * hat c x) y * form c (grams y) x

theorem form_node : fit_form c i n = form c (fit_G n) (node (if i < 24 then 24 else 0) i) := by
  have e (t f g) (h : g ∈ range (f + 1)) : fit_pair c i t f g = _ := if_pos (mem_range.1 h)
  --> e : ∀ (t f g : ℕ), g ∈ range (f + 1) → fit_pair c i t f g = sb_wt (f - g) (fit_a c i t f * fit_a c i 1 g + (-1) ^ t * (fit_a c i (1 - t) f * fit_a c i 0 g))
  simp +contextual only [fit_form, e, Kern.wt_eq, a_node, hat_node, fit_th, node_eq, form, pair]

theorem poly_form : Cheb.IsPoly 23 (form c Γ) := by unfold form pair fit_factor; /-> ⊢ Cheb.IsPoly 23 fun x => 4 * ∑ t ∈ range 3, (-1) ^ (t + 1) * ∑ f ∈ range sb_F, co c (2 - 2 * t) f x * Γ (t + 1) f 0 - hat c x * Γ 4 0 0 + ∑ t ∈ range 2, (if t = 0 then 6 * fit_t c x else 2 * (1 - fit_t c x)) * ∑ f ∈ range fit_L, ∑ g ∈ range (f + 1), Kern.wt (f - g) * (co c t f x * co c 1 g x + (-1) ^ t * (co c (1 - t) f x * co c 0 g x)) * Γ t f g -/ fit_poly poly_co, poly_t, poly_hat

theorem form_sum (w : ℕ → ℝ) (Γ : ℕ → ℕ → ℕ → ℕ → ℝ) :
    ∑ i ∈ range n, w i * form c (Γ i) x = form c (fun t f g => ∑ i ∈ range n, w i * Γ i t f g) x := by
  have e (m) (u : ℕ → ℕ → ℝ) : ∑ f ∈ range m, ∑ i ∈ range n, w i * u i f = ∑ i ∈ range n, w i * ∑ f ∈ range m, u i f := by
    simpa only [mul_sum] using sum_comm
  simp only [form, mul_sum (range n), mul_left_comm _ (w _), e, ← sum_add_distrib (s := range n), ← sum_sub_distrib (s := range n), ← mul_add, ← mul_sub]

theorem form_grams : form c (grams y) x = ∑ j ∈ range 3, gam y ^ j * series 0 320 (fun k => form c (fit_G (34 + (j + 3 * k))) x) y := by
  simp only [series, mul_comm (form ..), form_sum]
  --> ⊢ form c (grams y) x = form c (fun t f g => ∑ i ∈ range 3, gam y ^ i * ∑ i_1 ∈ range 320, T 0 i_1 y * fit_G (34 + (i + 3 * i_1)) t f g) x
  congr! 4 with t f g
  --> t f g : ℕ
  --> ⊢ grams y t f g = ∑ i ∈ range 3, gam y ^ i * ∑ i_1 ∈ range 320, T 0 i_1 y * fit_G (34 + (i + 3 * i_1)) t f g
  rw [sum_congr rfl (g := fun j => if j = t - 2 then grams y t f g else 0) fun j hj => ?_, sum_ite_eq']
  --> ⊢ grams y t f g = if t - 2 ∈ range 3 then grams y t f g else 0
  · refine (ite_eq_left_iff.2 fun h => ?_).symm
    --> h : t - 2 ∉ range 3  ⊢ 0 = grams y t f g
    simp [grams, fit_len, series, show ¬t < 5 by rw [mem_range] at h; /-> h : ¬t - 2 < 3 -/ omega]
  --> j : ℕ;  hj : j ∈ range 3
  --> ⊢ gam y ^ j * ∑ i ∈ range 320, T 0 i y * fit_G (34 + (j + 3 * i)) t f g = if j = t - 2 then grams y t f g else 0
  rw [mem_range] at hj
  --> hj : j < 3
  simp only [fit_G, (Nat.le_add_right ..).not_gt, Nat.add_sub_cancel_left, Nat.add_mul_mod_self_left, Nat.add_mul_div_left _ _ three_pos,
    Nat.mod_eq_of_lt hj, Nat.div_eq_of_lt hj]
  --> ⊢ (gam y ^ j * ∑ x ∈ range 320, T 0 x y * if False then fit_moms (34 + (j + 3 * x)) t f g else if j = t - 2 ∧ fit_len t f g ≠ 0 then sb_gram (t % 4) f g (0 + x) else 0) = …
  by_cases h : j = t - 2 <;> obtain e | e : fit_len t f g = _ ∨ fit_len t f g = _ := ite_eq_or_eq .. <;> simp [h, e, grams, series, mul_comm (T ..)]

theorem poly_guess : Cheb.IsPoly 1043 (guess c x) := by
  unfold guess
  --> ⊢ Cheb.IsPoly 1043 fun y => U ((1 - fit_t c x) * hat c x) y * form c (grams y) x
  simp only [form_grams, sum_range_succ, sum_range_zero]
  --> ⊢ Cheb.IsPoly 1043 fun y => U ((1 - fit_t c x) * hat c x) y * (0 + gam y ^ 0 * series 0 320 (fun k => form c (fit_G (34 + (0 + 3 * k))) x) y + gam y ^ 1 * series 0 320 (fun k => form c (fit_G (34 + (1 + 3 * k))) x) y + gam y ^ 2 * series 0 320 (fun k => form c (fit_G (34 + (2 + 3 * k))) x) y)
  fit_poly poly_U, poly_gam

theorem sum_guess : ∑ i ∈ range 3840, fit_w i * guess c x (node 3840 i) = ∑ n ∈ range 34, form c (fit_G n) x * T 0 n ((1 - fit_t c x) * hat c x + 0.1) := by
  simp only [guess, U, mul_sum, sum_mul, ← mul_assoc, mul_right_comm _ (T ..)]
  --> ⊢ ∑ x_1 ∈ range 3840, ∑ x_2 ∈ range 34, fit_w x_1 * S (x_2 + 6) (node 3840 x_1) * form c (grams (node 3840 x_1)) x * T 0 x_2 ((1 - fit_t c x) * hat c x + 0.1) = …
  refine sum_comm.trans (sum_congr rfl fun n hn => ?_)
  --> n : ℕ;  hn : n ∈ range 34
  --> ⊢ ∑ x_1 ∈ range 3840, fit_w x_1 * S (n + 6) (node 3840 x_1) * form c (grams (node 3840 x_1)) x * … = form c (fit_G n) x * T 0 n ((1 - fit_t c x) * hat c x + 0.1)
  rw [← sum_mul, form_sum]
  --> ⊢ form c (fun t f g => ∑ i ∈ range 3840, fit_w i * S (n + 6) (node 3840 i) * grams (node 3840 i) t f g) x * … = …
  refine congrArg (form c · x * _) (funext₃ fun t f g => ?_)
  --> t f g : ℕ
  --> ⊢ ∑ i ∈ range 3840, fit_w i * S (n + 6) (node 3840 i) * grams (node 3840 i) t f g = fit_G n t f g
  simp only [fit_G, if_pos (mem_range.1 hn), fit_moms, fit_mom, fit_fold, fast_dct (fit_ws _ _)]
  --> ⊢ … = ∑ x ∈ range (fit_len t f g), sb_gram (t % 4) f g x * ∑ i ∈ range 3840, fit_ws n (t - 2) i * T 0 x (node 3840 i)
  simp only [fit_ws, grams, series, mul_sum, S_node, gam_node, T_eq]
  --> ⊢ ∑ x ∈ range 3840, ∑ i ∈ range (fit_len t f g), fit_w x * S (n + 6) (node 3840 x) * (gam (node 3840 x) ^ (t - 2) * (sb_gram (t % 4) f g i * T 0 i (node 3840 x))) = ∑ x ∈ range (fit_len t f g), ∑ i ∈ range 3840, sb_gram (t % 4) f g x * (fit_w i * S (n + 6) (node 3840 i) * gam (node 3840 i) ^ (t - 2) * T 0 x (node 3840 i))
  exact sum_comm.trans (sum_congr rfl fun _ _ => sum_congr rfl fun _ _ => by ring)

theorem form_near (hL : fit_L ≤ sb_F) (hx : x ∈ Set.Icc 0 1) {Γ' : ℕ → ℕ → ℕ → ℝ} (h : ∀ t g, ∀ f < sb_F, |Γ t f g - Γ' t f g| ≤ fit_slop (t % 4) f g) :
    |form c Γ x - form c Γ' x| ≤ fit_blur c := by
  have S {n} {u v : ℕ → ℝ} (h : ∀ i < n, |u i| ≤ v i) : |∑ i ∈ range n, u i| ≤ ∑ i ∈ range n, v i :=
    norm_sum_le_of_le (E := ℝ) _ fun i hi => h i (mem_range.1 hi)
  have N {u v : ℝ} {n : ℕ} (h : |u| ≤ v) : |(-1) ^ n * u| ≤ v := by rwa [abs_mul, abs_neg_one_pow, one_mul]
  have R := @abs_row c x hx
  --> R : ∀ (w e f : ℕ), |row c w e f x| ≤ fit_most c w e f
  rw [show form c Γ x - form c Γ' x = form c (fun t f g => Γ t f g - Γ' t f g) x by simp only [form, mul_sub, sum_sub_distrib]; abel]
  --> ⊢ |form c (fun t f g => Γ t f g - Γ' t f g) x| ≤ fit_blur c
  refine abs_add_le' (abs_sub_le' (abs_mul_le (abs_of_pos four_pos).le (S fun t ht => N (S fun f hf => abs_mul_le (R 0 _ f) ?_)))
    (abs_mul_le (R 7 0 0) (h 4 0 0 (Nat.zero_lt_of_lt hL)))) (S fun t ht => abs_mul_le (R 6 t 0) (S fun f hf => S fun g _ => abs_mul_le ?_ ?_))
  --> t : ℕ;  ht : t < 3;  f : ℕ;  hf : f < sb_F
  --> ⊢ |(fun t f g => Γ t f g - Γ' t f g) (t + 1) f 0| ≤ fit_slop (t + 1) f 0
  · exact (h _ _ f hf).trans_eq (by rw [Nat.mod_eq_of_lt (by omega)])
  --> t : ℕ;  ht : t < 2;  f : ℕ;  hf : f < fit_L;  g : ℕ;  x✝ : g < f + 1
  --> ⊢ |pair c t f g x| ≤ sb_wt (f - g) (fit_top c 0 t f * fit_top c 0 1 g + fit_top c 0 (1 - t) f * fit_top c 0 0 g)
  · rw [Kern.wt_eq]
    --> ⊢ |pair c t f g x| ≤ Kern.wt (f - g) * …
    exact abs_mul_le (abs_of_pos (by unfold Kern.wt; positivity)).le (abs_add_le' (abs_mul_le (R 0 _ f) (R 0 _ g)) (N (abs_mul_le (R 0 _ f) (R 0 _ g))))
  --> t : ℕ;  ht : t < 2;  f : ℕ;  hf : f < fit_L;  g : ℕ;  x✝ : g < f + 1
  --> ⊢ |(fun t f g => Γ t f g - Γ' t f g) t f g| ≤ fit_slop t f g
  · exact (h _ _ f (hf.trans_le hL)).trans_eq (by rw [Nat.mod_eq_of_lt (by omega)])

theorem sum_triangle {u : ℕ → ℕ → ℝ} (h : ∀ f g, u f g = u g f) :
    ∑ f ∈ range n, ∑ g ∈ range (f + 1), Kern.wt (f - g) * u f g = ∑ f ∈ range n, ∑ g ∈ range n, u f g := by
  induction n with
  --> ⊢ ∑ f ∈ range 0, ∑ g ∈ range (f + 1), Kern.wt (f - g) * u f g = ∑ f ∈ range 0, ∑ g ∈ range 0, u f g
  | zero => rfl
  | succ n ih =>
    --> ih : ∑ f ∈ range n, ∑ g ∈ range (f + 1), Kern.wt (f - g) * u f g = ∑ f ∈ range n, ∑ g ∈ range n, u f g
    --> ⊢ ∑ f ∈ range (n + 1), … = ∑ f ∈ range (n + 1), ∑ g ∈ range (n + 1), u f g
    rw [sum_range_succ, ih, sum_range_succ, Nat.sub_self, sum_congr rfl fun g hg => congrArg (· * u n g) (show Kern.wt _ = _ from
      if_neg (Nat.sub_ne_zero_of_lt (mem_range.1 hg)))]
    --> ⊢ ∑ f ∈ range n, ∑ g ∈ range n, u f g + (∑ g ∈ range n, 2 * u n g + Kern.wt 0 * u n n) = …
    simp only [sum_range_succ, two_mul, sum_add_distrib, h _ n, Kern.wt, if_true, one_mul, add_assoc]

include hF

theorem guess_near (hc : c < fit_n) (hx : x ∈ Set.Icc 0 1) : |∑ i ∈ range 3840, fit_w i * guess c x (node 3840 i) - hat c x| ≤ fit_gap c := by
  have e (n i) : ∑ k ∈ range 24, (fit_wt 24 k * ∑ i ∈ range 24, (if n = 0 then fit_hat c i else fit_form c i (n - 1)) * fit_T 24 k i) * fit_T 480 k i = _ :=
    (sum_congr rfl fun k _ => congrArg₂ _ (dct_eq fun i hi => by rw [hat_node, form_node, if_pos hi]) (T_eq ..)).trans (congrFun
      (IsPoly.expand (N := 24) (poly_ite (p := n = 0) (@poly_hat c) (@poly_form c (fit_G (n - 1)))) (by decide)) (node 480 i)).symm
  --> e : ∀ (n i : ℕ), ∑ k ∈ range 24, (fit_wt 24 k * ∑ i ∈ range 24, (if n = 0 then fit_hat c i else fit_form c i (n - 1)) * fit_T 24 k i) * fit_T 480 k i = if n = 0 then hat c (node 480 i) else form c (fit_G (n - 1)) (node 480 i)
  have p : Cheb.IsPoly 12 fun x => (1 - fit_t c x) * hat c x + 0.1 := by fit_poly poly_t, poly_hat
  replace p := (IsPoly.sum' (n := 479) (s := range 34) fun n hn => ((@poly_form c (fit_G n)).mul (p.T 0 n)).mono (by rw [mem_range] at hn; omega)).sub (@poly_hat c)
  --> p : Cheb.IsPoly (max 479 11) fun x => ∑ i ∈ range 34, form c (fit_G i) x * T 0 i ((1 - fit_t c x) * hat c x + 0.1) - hat c x
  rw [sum_guess]
  --> ⊢ |∑ n ∈ range 34, form c (fit_G n) x * T 0 n ((1 - fit_t c x) * hat c x + 0.1) - hat c x| ≤ fit_gap c
  refine (p.abs_le (N := 480) (by decide) hx).trans_eq (sum_congr rfl fun k _ => congrArg _ (dct_eq fun i _ => ?_).symm)
  --> k : ℕ;  x✝¹ : k ∈ range 480;  i : ℕ;  x✝ : i < 480  ⊢ (long)
  simp only [↓e, if_true, Nat.add_one_ne_zero, if_false, Nat.add_sub_cancel, node_eq, ser_cos (hat_mem hF hc (node_mem ..)).1, series]

theorem chi_node : fit_chi i = guess 0 1 (node 3840 i) := by
  have h := (hat_mem hF (c := 0) (by decide) unitInterval.one_mem).1
  --> h : (1 - fit_t 0 1) * hat 0 1 + 0.1 ∈ Set.Icc 0 1
  simp only [fit_chi, fit_static, hat_node, form_node, lt_irrefl, if_false, node_zero, ser_eq, S_node, gam_node, guess, form_grams, fit_t, hF.2.2.1.1,
    mul_one, sub_zero, sub_self, one_mul] at h ⊢
  --> h : hat 0 1 + 0.1 ∈ Set.Icc 0 1
  --> ⊢ (∑ x ∈ range 34, S (x + 6) (node 3840 i) * cos (↑x * fit_acos (hat 0 1 + 0.1))) * ∑ x ∈ range 3, gam (node 3840 i) ^ x * series 0 320 (fun k => form 0 (fit_G (34 + (x + 3 * k))) 1) (node 3840 i) = U (hat 0 1) (node 3840 i) * ∑ x ∈ range 3, gam (node 3840 i) ^ x * series 0 320 (fun k => form 0 (fit_G (34 + (x + 3 * k))) 1) (node 3840 i)
  rw [ser_cos h, U, series]

theorem truth_near (hy : y ∈ Set.Icc 0 1) (t g f) (hf : f < sb_F) : |truth hR y t f g - grams y t f g| ≤ fit_slop (t % 4) f g := by
  rw [truth, grams]
  --> ⊢ |(if fit_len t f g = 0 then 0 else gam y ^ (t - 2) * ⟪vec f y, (oper hR y (t % 4)) (vec g y)⟫) - gam y ^ (t - 2) * series 0 (fit_len t f g) (sb_gram (t % 4) f g) y| ≤ fit_slop (t % 4) f g
  split_ifs with h
  --> h : fit_len t f g = 0
  --> ⊢ |0 - gam y ^ (t - 2) * series 0 (fit_len t f g) (sb_gram (t % 4) f g) y| ≤ fit_slop (t % 4) f g
  · simpa [h, series] using slop_pos
  --> h : ¬fit_len t f g = 0  ⊢ |… - …| ≤ fit_slop (t % 4) f g
  replace h := (ite_ne_right_iff.1 h).1
  --> h : t < 5 ∧ t % 4 < sb_need f g ∧ g ≤ f
  rw [← mul_sub, fit_len, if_pos h]
  --> ⊢ |gam y ^ (t - 2) * (… - series 0 320 (sb_gram (t % 4) f g) y)| ≤ fit_slop (t % 4) f g
  exact (abs_mul_le ((abs_pow ..).trans_le (pow_le_one₀ (abs_nonneg _) ((abs_gam hF hy).trans (by norm_num)))) (inner_near hR hy hf h.2.2 h.2.1)).trans_eq (one_mul _)

omit hF in
theorem mul_truth {a : ℝ} (hg : g ≤ f ∧ t < 4) (h : a ≠ 0 → t < sb_need f g) :
    a * truth hR y t f g = gam y ^ (t - 2) * (a * ⟪vec f y, oper hR y t (vec g y)⟫) := by
  rw [mul_left_comm, truth, fit_len, Nat.mod_eq_of_lt hg.2]
  --> ⊢ (a * if (if t < 5 ∧ t < sb_need f g ∧ g ≤ f then 320 else 0) = 0 then 0 else gam y ^ (t - 2) * ⟪vec f y, (oper hR y t) (vec g y)⟫) = a * (gam y ^ (t - 2) * ⟪vec f y, (oper hR y t) (vec g y)⟫)
  exact mul_eq_mul_left_iff.2 ((em' _).imp_left fun e => if_neg (ite_ne_right_iff.2 ⟨⟨by omega, h e, hg.1⟩, by decide⟩))

theorem lin_eq (h : j < 3 ∧ (t < 2 ∨ j < 2 ∧ t < 4)) :
    ∑ f ∈ range sb_F, co c j f x * truth hR y t f 0 = gam y ^ (t - 2) * ⟪comb (co c j · x) y, oper hR y t (vec 0 y)⟫ := by
  rw [comb, sum_inner, mul_sum]
  --> ⊢ … = ∑ i ∈ range sb_F, gam y ^ (t - 2) * ⟪co c j i x • vec i y, (oper hR y t) (vec 0 y)⟫
  exact sum_congr rfl fun f hf => by rw [mul_truth hR (by omega) (need_lt hF (mem_range.1 hf) · h), real_inner_smul_left]

theorem bil_eq (ht : t < 2) : ∑ f ∈ range fit_L, ∑ g ∈ range (f + 1), pair c t f g x * truth hR y t f g =
    ⟪comb (co c t · x) y, oper hR y t (comb (co c 1 · x) y)⟫ + (-1) ^ t * ⟪comb (co c (1 - t) · x) y, oper hR y t (comb (co c 0 · x) y)⟫ := by
  obtain ⟨-, H, hL⟩ := hF.2.1
  --> H : ∀ f < sb_F, 0 < sb_need f f ∧ sb_alpha f ≤ 1 ∧ ∀ j < 3, fit_live j f = 0 ∨ sb_alpha f = 1 ∧ 1 < sb_need f 0 ∧ (j = 2 ∨ 3 < sb_need f 0 ∧ ∀ g < sb_F, ∀ k < 2, fit_live k g = 0 ∨ 1 < sb_need f g)
  --> hL : fit_L ≤ sb_F
  have e (j) (hj : j < 2) : comb (co c j · x) y = ∑ f ∈ range fit_L, co c j f x • vec f y :=
    eventually_constant_sum (fun f hf => smul_eq_zero_of_left (if_pos (if_neg fun h => by have := h.2; omega)) _) hL
  refine (sum_congr rfl fun f hf => sum_congr rfl fun g hg => mul_truth (f := f) hR ⟨mem_range_succ_iff.1 hg, ht.trans (by decide)⟩ (not_imp_comm.1 fun h => ?_)).trans ?_
  --> f : ℕ;  hf : f ∈ range fit_L;  g : ℕ;  hg : g ∈ range f.succ;  h : ¬t < sb_need f g
  --> ⊢ pair c t f g x = 0
  · rw [mem_range] at hf hg
    --> hf : f < fit_L;  hg : g < f.succ
    have Z (j k) (hj : j < 2) (hk : k < 2) : co c j f x * co c k g x = 0 := mul_eq_zero.2 (((H f (by omega)).2.2 j (by omega)).imp (if_pos ·)
      fun e => if_pos (((e.2.2.resolve_left hj.ne).2 g (by omega) k hk).resolve_right (by omega)))
    simp (disch := omega) only [pair, Z, mul_zero, add_zero]
  --> ⊢ ∑ f ∈ range fit_L, ∑ g ∈ range f.succ, gam y ^ (t - 2) * (pair c t f g x * ⟪vec f y, (oper hR y t) (vec g y)⟫) = …
  simp (disch := omega) only [e, pair, Nat.sub_eq_zero_of_le ht.le, pow_zero, one_mul, mul_assoc, sum_inner]
  --> ⊢ ∑ x_1 ∈ range fit_L, ∑ x_2 ∈ range x_1.succ, Kern.wt (x_1 - x_2) * ((co c t x_1 x * co c 1 x_2 x + (-1) ^ t * (co c (1 - t) x_1 x * co c 0 x_2 x)) * ⟪vec x_1 y, (oper hR y t) (vec x_2 y)⟫) = ∑ i ∈ range fit_L, ⟪co c t i x • vec i y, (oper hR y t) (∑ f ∈ range fit_L, co c 1 f x • vec f y)⟫ + (-1) ^ t * ∑ i ∈ range fit_L, ⟪co c (1 - t) i x • vec i y, (oper hR y t) (∑ f ∈ range fit_L, co c 0 f x • vec f y)⟫
  simp only [map_sum, inner_sum, mul_sum, ← sum_add_distrib, map_smul, inner_smul_right, real_inner_smul_left]
  --> ⊢ … = ∑ x_1 ∈ range fit_L, ∑ x_2 ∈ range fit_L, (co c 1 x_2 x * (co c t x_1 x * ⟪vec x_1 y, (oper hR y t) (vec x_2 y)⟫) + (-1) ^ t * (co c 0 x_2 x * (co c (1 - t) x_1 x * ⟪vec x_1 y, (oper hR y t) (vec x_2 y)⟫)))
  refine (sum_triangle fun f g => congrArg₂ (α := ℝ) HMul.hMul ?_ (by rw [← oper_comm, real_inner_comm])).trans (sum_congr rfl fun _ _ => sum_congr rfl fun _ _ => by ring)
  --> f g : ℕ
  --> ⊢ co c t f x * co c 1 g x + (-1) ^ t * (co c (1 - t) f x * co c 0 g x) = co c t g x * co c 1 f x + (-1) ^ t * (co c (1 - t) g x * co c 0 f x)
  interval_cases t <;> ring

theorem At.value_eq (A : At c x ω) : (resp c x y (fall ω)).value (trial hR y).op ((trial hR y).src (gam y)) (trial hR y).ψ ω -
    gam y ^ 2 * (fall ω * hat c x) * ‖(trial hR y).ψ‖ ^ 2 = fall ω * form c (truth hR y) x := by
  have e : truth hR y 4 0 0 = _ := if_neg (ite_ne_right_iff.2 ⟨⟨lt_add_one 4, hF.2.1.1.pos, le_rfl⟩, by decide⟩)
  --> e : truth hR y 4 0 0 = gam y ^ (4 - 2) * ⟪vec 0 y, (oper hR y (4 % 4)) (vec 0 y)⟫
  simp (disch := decide) only [form, sum_range_succ _ 2, sum_range_succ _ 1, sum_range_one, lin_eq hR hF, bil_eq hR hF, e, A.eq]
  simp only [Resp.value, resp, oper, map_smul, real_inner_smul_left, real_inner_smul_right, Trial.src_apply, inner_sub_right, bias_lad hR, trial_vec,
    LinearMap.id_apply, real_inner_self_eq_norm_sq, real_inner_comm _ (comb (co c 1 · x) y), fit_factor, if_true, one_ne_zero, if_false]
  linear_combination 4 * fall ω * ⟪comb (co c 0 · x) y, comb (co c 1 · x) y⟫ * fall_mul A.ω0

end

end QSK.Fit
end

section -- Fit.Law
/-! A quadrature rule for the law of the magnetisation, which the arcsine law dominates. -/

namespace QSK.Fit

noncomputable section

open Cheb Numerics Finset Real Boson QSK.Ref Parisi MeasureTheory

variable (hP : QSK.Parisi.Facts) (hF : QSK.Fit.Facts) {c : ℕ} {F V : ℝ → ℝ} {x y d u M : ℝ}

/-- The inverse of `H`, clamped to `[0, 1]`. -/
def inv (h : ℝ) : unitInterval := sSup {y : unitInterval | H y ≤ h}

theorem measurable_inv : Measurable fun h => (inv h).1 := Monotone.measurable fun _ _ h => Subtype.coe_le_coe.2 (sSup_le_sSup fun _ => h.trans')

include hF

theorem H_mono : StrictMonoOn H (.Icc 0 1) := strictMonoOn_of_hasDerivWithinAt_pos (convex_Icc ..) poly_H.continuous.continuousOn
  (fun y _ => (hasDerivAt_H y).hasDerivWithinAt) fun _ hy => H'_pos hF (interior_subset hy)

theorem inv_H (hy : y ∈ Set.Icc 0 1) : inv (H y) = y := by
  simp only [inv, fun x : unitInterval => (H_mono hF).le_iff_le x.2 hy]
  --> ⊢ ↑(sSup {y_1 | ↑y_1 ≤ y}) = y
  exact congrArg Subtype.val (csSup_Iic (a := (⟨y, hy⟩ : unitInterval)))

theorem H_inv : x ∈ H '' .Icc 0 1 → H (inv x) = x := by rintro ⟨y, hy, rfl⟩; /-> y : ℝ;  hy : y ∈ Set.Icc 0 1  ⊢ H ↑(inv (H y)) = H y -/ rw [inv_H hF hy]

theorem H_inv_zero : H (inv 0) = 0 :=
  have h := hF.2.2.2.2.2.2.2.2.1
  H_inv hF (isPreconnected_Icc.intermediate_value (node_mem 3840 3839) (node_mem 3840 0) poly_H.continuous.continuousOn ⟨H_node ▸ h.1, H_node ▸ h.2.1⟩)

theorem quad_core (p : Cheb.IsPoly 3000 F) (hM : ∀ y ∈ Set.Icc 0 1, |F y| ≤ M) :
    |∫ h in H '' .Icc 0 1, F (inv h) ∂(sol hP).law - ∑ i ∈ range 3840, fit_w i * F (node 3840 i)| ≤ M * 8e-24 * (8 + 8) := by
  have m := ((isCompact_Icc (a := 0) (b := 1)).image poly_H.continuous).measurableSet
  --> m : MeasurableSet (H '' Set.Icc 0 1)
  have I {f : ℝ → ℝ} (h : Continuous f) := h.intervalIntegrable (μ := volume) 0 1
  --> I : ∀ {f : ℝ → ℝ}, Continuous f → IntervalIntegrable f volume 0 1
  have p' := ((poly_S (e := 5)).mul poly_H').mul p
  --> p' : Cheb.IsPoly (598 + 239 + 3000) fun x => S 5 x * H' x * F x
  have := (abs_nonneg _).trans (hM 0 unitInterval.zero_mem)
  --> this : 0 ≤ M
  rw [sum_congr rfl fun i hi => by rw [fit_w, S_node, H'_node (mem_range.1 hi), mul_assoc], ← fejer (p'.mono (by decide)), ← integral_indicator m,
    Parisi.Ref.integral_law]
  --> ⊢ |(∫ (x : ℝ), (H '' Set.Icc 0 1).indicator (fun h => F ↑(inv h)) x * (sol hP).p x) - ∫ (y : ℝ) in 0..1, S 5 y * H' y * F y| ≤ M * 8e-24 * (8 + 8)
  simp only [← Set.indicator_mul_left]
  --> ⊢ |(∫ (x : ℝ), (H '' Set.Icc 0 1).indicator (fun j => F ↑(inv j) * (sol hP).p j) x) - …| ≤ M * 8e-24 * (8 + 8)
  grw [integral_indicator m, integral_image_Icc zero_le_one hasDerivAt_H poly_H'.continuous (H_mono hF).monotoneOn
    (p.continuous.fun_mul ((sol hP).continuous_p.comp' poly_H.continuous)) fun y hy => by simp [inv_H hF hy],
    ← intervalIntegral.integral_sub (I (poly_H'.continuous.fun_mul (p.continuous.fun_mul ((sol hP).continuous_p.comp' poly_H.continuous)))) (I p'.continuous),
    ← le_of_abs_le (abs_sub_le' (abs_H hF unitInterval.one_mem) (abs_H hF unitInterval.zero_mem)),
    ← intervalIntegral.integral_eq_sub_of_hasDerivAt (fun y _ => hasDerivAt_H y) (I poly_H'.continuous), ← intervalIntegral.integral_const_mul]
  --> ⊢ |∫ (x : ℝ) in 0..1, H' x * (F x * (sol hP).p (H x)) - S 5 x * H' x * F x| ≤ ∫ (x : ℝ) in 0..1, M * 8e-24 * H' x
  exact intervalIntegral.norm_integral_le_of_norm_le (E := ℝ) zero_le_one (.of_forall fun y hy => have hy := Set.Ioc_subset_Icc_self hy
    le_of_eq_of_le (congrArg _ (by ring)) (abs_mul_le (abs_mul_le (hM y hy) (p_near hP hF hy)) (abs_of_pos (H'_pos hF hy)).le)) (I (poly_H'.const_mul _).continuous)

theorem tail_le : MeasurableSet (H '' .Icc 0 1) ∧ (sol hP).law.real (H '' .Icc 0 1)ᶜ ≤ 2e-22 := by
  have m := ((isCompact_Icc (a := 0) (b := 1)).image poly_H.continuous).measurableSet
  --> m : MeasurableSet (H '' Set.Icc 0 1)
  have := neg_le_of_abs_le (quad_core hP hF (by fit_poly) fun _ _ => abs_one.le)
  --> this : -(1 * 8e-24 * (8 + 8)) ≤ ∫ (h : ℝ) in H '' Set.Icc 0 1, 1 ∂(sol hP).law - ∑ i ∈ range 3840, fit_w i * 1
  simp only [setIntegral_const, smul_eq_mul, mul_one] at this
  --> this : -(1 * 8e-24 * (8 + 8)) ≤ (sol hP).law.real (H '' Set.Icc 0 1) - ∑ x ∈ range 3840, fit_w x
  exact ⟨m, by rw [probReal_compl_eq_one_sub m]; /-> ⊢ 1 - (sol hP).law.real (H '' Set.Icc 0 1) ≤ 2e-22 -/ linarith only [this, hF.2.2.2.2.2.2.2.2.1.2.2]⟩

theorem tail : MeanLe (sol hP).law (fun h => if H (inv h) = h then 0 else 1) 2e-22 :=
  let ⟨m, h⟩ := tail_le hP hF
  ⟨_, (integrable_const 1).indicator m.compl, Set.le_indicator (fun _ _ => by split <;> simp) fun _ h => (if_pos (H_inv hF (not_not.1 h))).le,
    (integral_indicator_one m.compl).trans_le h⟩

theorem quad (p : Cheb.IsPoly 3000 F) (hM : ∀ y ∈ Set.Icc 0 1, |F y| ≤ M) :
    MeanNear (sol hP).law (fun h => F (inv h)) (∑ i ∈ range 3840, fit_w i * F (node 3840 i)) (4e-22 * M) := by
  obtain ⟨m, h⟩ := tail_le hP hF
  --> m : MeasurableSet (H '' Set.Icc 0 1);  h : (sol hP).law.real (H '' Set.Icc 0 1)ᶜ ≤ 2e-22
  have i := integrable_of_le (μ := (sol hP).law) (fun h => hM _ (inv h).2) (p.continuous.measurable.comp measurable_inv)
  --> i : Integrable (fun h => F ↑(inv h)) (sol hP).law
  have := (abs_nonneg _).trans (hM 0 unitInterval.zero_mem)
  --> this : 0 ≤ M
  use i
  --> ⊢ |∫ (h : ℝ), (fun h => F ↑(inv h)) h ∂(sol hP).law - ∑ i ∈ range 3840, fit_w i * F (node 3840 i)| ≤ 4e-22 * M
  rw [← integral_add_compl m i, add_sub_right_comm]
  --> ⊢ |∫ (x : ℝ) in H '' Set.Icc 0 1, F ↑(inv x) ∂(sol hP).law - … + ∫ (x : ℝ) in (H '' Set.Icc 0 1)ᶜ, F ↑(inv x) ∂(sol hP).law| ≤ 4e-22 * M
  exact (abs_add_le' (quad_core hP hF p hM) (norm_setIntegral_le_of_norm_le_const (E := ℝ) (measure_lt_top ..) fun h _ => hM _ (inv h).2)).trans
    (by linarith only [this, mul_le_mul_of_nonneg_left h this])

theorem weight_le (hy : y ∈ Set.Icc 0 1) (h : |u * (1 - gam y * d) ^ 2 - 1| ≤ 1e-15) (hd : d ≤ x) (hx : x ≤ 1) : 0 ≤ u ∧ u * (1 - gam y * x) ^ 2 ≤ 1.0001 := by
  have u0 := (pos_of_mul_pos_left (a := u) (by linarith only [neg_le_of_abs_le h]) (sq_nonneg (1 - gam y * d))).le
  --> u0 : 0 ≤ u
  obtain ⟨γ0, γ1⟩ := gam_mem hF hy
  --> γ0 : 0 ≤ gam y;  γ1 : gam y ≤ 0.7
  have : 0 ≤ 1 - gam y * x := by linarith only [γ1, mul_le_of_le_one_right γ0 hx]
  exact ⟨u0, by grw [← hd]; /-> ⊢ u * (1 - gam y * d) ^ 2 ≤ 1.0001 -/ linarith only [le_of_abs_le h]⟩

theorem weight_mem (hy : y ∈ Set.Icc 0 1) (h : |u * (1 - gam y * d) ^ 2 - 1| ≤ 1e-15) (hd : d ≤ 0.86) : 0 ≤ u ∧ |u| ≤ 6.4 := by
  obtain ⟨u0, h⟩ := weight_le hF hy h hd (by norm_num)
  --> u0 : 0 ≤ u;  h : u * (1 - gam y * 0.86) ^ 2 ≤ 1.0001
  grw [← show 0.398 ≤ 1 - gam y * 0.86 by linarith only [(gam_mem hF hy).2]] at h
  --> h : u * 0.398 ^ 2 ≤ 1.0001
  exact ⟨u0, by linarith only [h, abs_of_nonneg u0]⟩

theorem Arc.mean (h : Arc F x) (hc : c < fit_n + 1) (p : Cheb.IsPoly 598 V) (hV : ∀ y ∈ Set.Icc 0 1, |V y * (1 - gam y * d) ^ 2 - 1| ≤ 1e-15)
    (d1 : d ≤ 0.86) (hd : d ≤ fit_d c) : MeanLe (sol hP).law (fun h => V (inv h) * F (inv h)) (fit_k c * x) := by
  obtain ⟨G, q, h, hx⟩ := h
  --> G : ℝ → ℝ;  q : Cheb.IsPoly 2400 G;  h : ∀ y ∈ Set.Icc 0 1, 0 ≤ G y ∧ F y ≤ G y
  --> hx : (∑ i ∈ range 3840, G (node 3840 i)) / 3840 ≤ x
  obtain ⟨d2, k1, hk⟩ := hF.2.2.2.2.2.2.2.2.2.1 c hc
  --> d2 : fit_d c ≤ 1;  k1 : 1 ≤ fit_k c
  --> hk : ∀ i < 3840, 3841 * fit_w i ≤ (fit_k c - 1e-4) * (1 - fit_gam i * fit_d c) ^ 2
  have V0 (y hy) := weight_mem hF hy (hV y hy) d1
  --> V0 : ∀ y ∈ Set.Icc 0 1, 0 ≤ V y ∧ |V y| ≤ 6.4
  obtain ⟨i, h1⟩ := quad hP hF ((p.mul q).mono (by decide)) fun y hy =>
    abs_mul_le (V0 y hy).2 ((abs_of_nonneg (h y hy).1).trans_le (le_sum_nodes q (fun y hy => (h y hy).1) hy))
  --> i : Integrable (fun h => V ↑(inv h) * G ↑(inv h)) (sol hP).law
  --> h1 : |∫ (h : ℝ), (fun h => V ↑(inv h) * G ↑(inv h)) h ∂(sol hP).law - ∑ i ∈ range 3840, fit_w i * (V (node 3840 i) * G (node 3840 i))| ≤ 4e-22 * (6.4 * (1.42 * ∑ i ∈ range 3840, G (node 3840 i)))
  refine ⟨_, i, fun x => mul_le_mul_of_nonneg_left (h _ (inv x).2).2 (V0 _ (inv x).2).1, ?_⟩
  --> ⊢ ∫ (h : ℝ), V ↑(inv h) * G ↑(inv h) ∂(sol hP).law ≤ fit_k c * x
  have h2 := sum_nonneg (s := range 3840) fun i _ => (h _ (node_mem 3840 i)).1
  --> h2 : 0 ≤ ∑ i ∈ range 3840, G (node 3840 i)
  have h3 : ∑ i ∈ range 3840, fit_w i * (V (node 3840 i) * G (node 3840 i)) ≤ (fit_k c - 1e-4) / 3840 * ∑ i ∈ range 3840, G (node 3840 i) := by
    refine (sum_le_sum fun i hi => (mul_assoc ..).ge.trans (mul_le_mul_of_nonneg_right ?_ (h _ (node_mem ..)).1)).trans (mul_sum ..).ge
    --> i : ℕ;  hi : i ∈ range 3840  ⊢ fit_w i * V (node 3840 i) ≤ (fit_k c - 1e-4) / 3840
    obtain ⟨h4, h5⟩ := weight_le hF (node_mem 3840 i) (hV _ (node_mem ..)) hd d2
    --> h4 : 0 ≤ V (node 3840 i);  h5 : V (node 3840 i) * (1 - gam (node 3840 i) * fit_d c) ^ 2 ≤ 1.0001
    linarith only [mul_le_mul_of_nonneg_left (gam_node ▸ hk i (mem_range.1 hi)) h4, mul_le_mul_of_nonneg_left h5 (sub_nonneg.2 k1), h5, k1]
  linarith only [le_of_abs_le h1, h2, h3, mul_le_mul_of_nonneg_left hx (zero_le_one.trans k1)]

end

end QSK.Fit
end

section -- Fit.Main
/-! The numerical facts make the reference bath `Good`. -/

namespace QSK.Fit

open Cheb Numerics Finset Real Boson QSK.Ref Parisi MeasureTheory

variable (hP : QSK.Parisi.Facts) (hR : QSK.Ref.Facts) (hF : QSK.Fit.Facts) {c : ℕ} {x y ω : ℝ}

noncomputable def error (c : ℕ) (x ω y : ℝ) : ℝ :=
  U (fall ω * hat c x) y * ((trial hR y).main (resp c x y (fall ω)) (gam y) ω + fall ω * fit_blur c) + fall ω * (trial hR y).base

theorem near_move {K} {B : Modes K} {T : Trial B} {G G' : ℝ} (h : T.Near ω G x) (e : |G - G'| ≤ y - x) : T.Near ω G' y :=
  ⟨((Below.of_tendsto tendsto_const_nhds).mono (.of_forall fun _ => e) le_rfl |> h.level.trans).mono (.of_forall fun _ => le_rfl) (add_sub_cancel ..).le,
    by linarith only [h.le, e, neg_le_of_abs_le (abs_abs_sub_abs_le G G')],
    fun w => (h.mag w).mono (.of_forall fun _ => le_rfl) (by linarith only [e, abs_nonneg (G - G')])⟩

theorem le_worst (n) : 4e-12 ≤ fit_worst n ∧ ∀ c < n, fit_err c ≤ fit_worst n := by
  induction n with rw [fit_worst]
  --> ⊢ (4e-12 ≤ if 0 = 0 then 4e-12 else max (fit_worst (0 - 1)) (fit_err (0 - 1))) ∧ ∀ c < 0, fit_err c ≤ if 0 = 0 then 4e-12 else max (fit_worst (0 - 1)) (fit_err (0 - 1))
  | zero => exact ⟨le_rfl, nofun⟩
  --> h : 4e-12 ≤ fit_worst n ∧ ∀ c < n, fit_err c ≤ fit_worst n
  --> ⊢ (4e-12 ≤ if n + 1 = 0 then 4e-12 else max (fit_worst (n + 1 - 1)) (fit_err (n + 1 - 1))) ∧ ∀ c < n + 1, fit_err c ≤ if n + 1 = 0 then 4e-12 else max (fit_worst (n + 1 - 1)) (fit_err (n + 1 - 1))
  | succ n h => exact ⟨le_max_of_le_left h.1, Nat.forall_lt_succ_right.2 ⟨fun c hc => le_max_of_le_left (h.2 c hc), le_max_right ..⟩⟩

include hF

include hR in
theorem blur_pos : 0 ≤ fit_blur c := (abs_nonneg _).trans (form_near hF.2.1.2.2 unitInterval.one_mem (truth_near hR hF unitInterval.one_mem))

theorem sound (y : unitInterval) : (trial hR y).Sound := by
  have C {n f} (p : Cheb.IsPoly n f) : Continuous fun y : unitInterval => f y := p.continuous.comp continuous_subtype_val
  obtain ⟨h0, h1, h2⟩ := hF.2.2.2.2.2.2.2.2.2.2.2.1
  --> h0 : 0 ≤ fit_vacuum (-1);  h1 : 0.99 ≤ fit_vacuum 1
  --> h2 : (√(1.000000000001 - fit_vacuum 1 ^ 2 - fit_vacuum (-1) ^ 2) + 11e-5) * rexp (2 * ∑ k ∈ range sb_K, sb_d k ^ 2) ≤ 0.69
  rw [sum_range] at h2
  --> h2 : (√(1.000000000001 - fit_vacuum 1 ^ 2 - fit_vacuum (-1) ^ 2) + 11e-5) * rexp (2 * ∑ i, sb_d ↑i ^ 2) ≤ 0.69
  have m := unitInterval.one_mem
  --> m : 1 ∈ unitInterval
  refine sound_family (T := fun y : unitInterval => trial hR y) (x := 1) (C poly_m) (C (isPoly_series ..)) (C (isPoly_series ..)) (ok hR hF ·.2)
    ((ok hR hF m).anchor (α := fun σ => fit_vacuum (Problem.sign σ)) (fun σ => (constantCoeff_vec hR 1 σ).trans ?_) ?_ h0 h1 h2) y
  --> σ : Bool
  --> ⊢ series 0 240 (fun k => Problem.sign σ ^ k * sb_wt k (sb_x 0 0 k)) 1 = fit_vacuum (Problem.sign σ)
  · simp only [series, T_at_one, mul_one, fit_vacuum]
  --> ⊢ 0 ≤ (trial hR 1).h
  · rw [trial_h]
    --> ⊢ 0 ≤ H 1
    exact (hF.2.2.2.2.2.2.2.2.1.2.1.trans_eq H_node).trans ((H_mono hF).monotoneOn (node_mem ..) m (node_mem ..).2)

theorem Arc.mean_one {F} (h : Arc F x) : MeanLe (sol hP).law (fun h => F (inv h)) (fit_k fit_n * x) := by
  simpa only [one_mul] using h.mean hP hF (V := fun _ => 1) (d := 0) (lt_add_one _) (by fit_poly) (by norm_num) (by positivity) (by simp [fit_d])

namespace At

variable (A : At c x ω)
include A

theorem weight : fall ω * hat c x ≤ 0.86 ∧ ∀ y ∈ Set.Icc 0 1, |U (fall ω * hat c x) y * (1 - gam y * (fall ω * hat c x)) ^ 2 - 1| ≤ 1e-15 := by
  have h := hat_mem hF A.lt A.mem
  --> h : (1 - fit_t c x) * hat c x + 0.1 ∈ Set.Icc 0 1 ∧ (1 - fit_t c x) * hat c x ≤ 0.86
  rw [A.eq, sub_sub_cancel] at h
  --> h : fall ω * hat c x + 0.1 ∈ Set.Icc 0 1 ∧ fall ω * hat c x ≤ 0.86
  exact ⟨h.2, fun y hy => U_near hF hy h.1⟩

theorem near (hy : y ∈ Set.Icc 0 1) : (trial hR y).Near ω (fall ω * guess c x y) (error hR c x ω y) := by
  refine near_move ((A.primed hR hF hy).near (sound hR hF ⟨y, hy⟩).low ((A.weight hF).2 y hy) (A.hat_near hR hF)) ?_
  --> ⊢ |U (fall ω * hat c x) y * ((resp c x y (fall ω)).value (trial hR y).op ((trial hR y).src (gam y)) (trial hR y).ψ ω - gam y ^ 2 * (fall ω * hat c x) * ‖(trial hR y).ψ‖ ^ 2) - fall ω * guess c x y| ≤ error hR c x ω y - (U (fall ω * hat c x) y * (trial hR y).main (resp c x y (fall ω)) (gam y) ω + fall ω * (trial hR y).base)
  rw [guess, A.eq, sub_sub_cancel, mul_left_comm (fall ω), A.value_eq hR hF, ← mul_sub, ← mul_sub, error, mul_add, add_right_comm, add_sub_cancel_left]
  --> ⊢ |U (fall ω * hat c x) y * (fall ω * (form c (truth hR y) x - form c (grams y) x))| ≤ U (fall ω * hat c x) y * (fall ω * fit_blur c)
  exact abs_mul_le (abs_of_nonneg (weight_mem hF hy ((A.weight hF).2 y hy) (A.weight hF).1).1).le (abs_mul_le (abs_of_pos (fall_pos A.ω0)).le
    (form_near hF.2.1.2.2 A.mem (truth_near hR hF hy)))

theorem error_le (hy : y ∈ Set.Icc 0 1) : error hR c x ω y ≤ fall ω * 1e-6 := by
  obtain ⟨u0, u1⟩ := weight_mem hF hy ((A.weight hF).2 y hy) (A.weight hF).1
  --> u0 : 0 ≤ U (fall ω * hat c x) y;  u1 : |U (fall ω * hat c x) y| ≤ 6.4
  obtain ⟨m0, m1⟩ := (A.arc_main hR hF (blur_pos hR hF)).le hy
  --> m0 : 0 ≤ fall ω * fit_main c
  --> m1 : (trial hR y).main (resp c x y (fall ω)) (gam y) ω + fall ω * fit_blur c ≤ 5500 * (fall ω * fit_main c)
  obtain ⟨b0, b1⟩ := (arc_base hR hF).le hy
  --> b0 : 0 ≤ fit_base;  b1 : (trial hR y).base ≤ 5500 * fit_base
  have m {a b : ℝ} (h : a ≤ b) := mul_le_mul_of_nonneg_left h (fall_pos A.ω0).le
  --> m : ∀ {a b : ℝ}, a ≤ b → fall ω * a ≤ fall ω * b
  rw [error]
  --> ⊢ U (fall ω * hat c x) y * ((trial hR y).main (resp c x y (fall ω)) (gam y) ω + fall ω * fit_blur c) + fall ω * (trial hR y).base ≤ fall ω * 1e-6
  linarith only [mul_le_mul_of_nonneg_left m1 u0, mul_le_mul_of_nonneg_left (le_of_abs_le u1) m0, m b0, m b1, m0, m (hF.2.2.2.1 c A.lt).2.2.2.2.2.2]

theorem mean_error : MeanLe (sol hP).law (fun h => error hR c x ω (inv h)) (fit_k c * (fall ω * fit_main c) + fall ω * (fit_k fit_n * fit_base)) :=
  ((A.arc_main hR hF (blur_pos hR hF)).mean hP hF (Nat.lt_succ_of_lt A.lt) poly_U (A.weight hF).2 (A.weight hF).1
    (by simpa [fit_d, A.lt, row, A.eq] using le_of_abs_le (abs_row (c := c) A.mem 5 0 0))).add (((arc_base hR hF).mean_one hP hF).mul _ (fall_pos A.ω0).le)

theorem mean_guess : MeanNear (sol hP).law (fun h => fall ω * guess c x (inv h)) ((bath hR).hat ω) (fall ω * (fit_gap c + 9e-16)) := by
  refine (quad hP hF ((poly_guess.const_mul _).mono (by decide)) fun y hy => (A.near hR hF hy).le.trans (add_le_add le_rfl (A.error_le hR hF hy))).mono ?_
  --> ⊢ 4e-22 * (47 * fall ω + fall ω * 1e-6) + |∑ i ∈ range 3840, fit_w i * (fall ω * guess c x (node 3840 i)) - (bath hR).hat ω| ≤ fall ω * (fit_gap c + 9e-16)
  have β0 := fall_pos A.ω0
  --> β0 : 0 < fall ω
  have := abs_sub_le' (abs_mul_le (abs_of_pos β0).le (guess_near hF A.lt A.mem)) (A.hat_near hR hF)
  --> this : |fall ω * (∑ i ∈ range 3840, fit_w i * guess c x (node 3840 i) - hat c x) - ((bath hR).hat ω - fall ω * hat c x)| ≤ fall ω * fit_gap c + 1e-16 * fall ω
  simp only [mul_sub, sub_sub_sub_cancel_right, mul_sum, mul_left_comm (fall ω)] at this
  --> this : |∑ x_1 ∈ range 3840, fit_w x_1 * (fall ω * guess c x (node 3840 x_1)) - (bath hR).hat ω| ≤ fall ω * fit_gap c + 1e-16 * fall ω
  linarith only [this, β0]

end At

theorem abs_chi (hy : y ∈ Set.Icc 0 1) : |guess 0 1 y| ≤ 1.6799 := abs_le_of_sq_le_sq (sub_pos.1 <|
  pos hF hy (F := (1.6799 ^ 2 - guess 0 1 · ^ 2)) 4 (by fit_poly poly_guess) fun i _ => by simp [fit_pos, chi_node hF]).le (by positivity)

theorem mean_energy : MeanLe (sol hP).law (fun h => letI T := trial hR (inv h); 1.002 * sb_kappa * T.D ^ 2 + |T.E - (sol hP).E T.h|) (fit_eta - 1.3e-21) := by
  have h := Rms.of_nodes (c := fit_miss) (F := fun y => series 0 240 sb_e y - sb_c * fit_m y ^ 2 / 2 - ip 1 0 y - (S 0 y * (1 + H y ^ 2) + S 1 y))
    (by fit_poly poly_m, poly_ip, poly_S, poly_H) fun i => by simp [fit_miss, ser_eq, node_eq, fit_own, ip_node, S_node, H_node]
  --> h : Rms (fun y => series 0 240 sb_e y - sb_c * fit_m y ^ 2 / 2 - ip 1 0 y - (S 0 y * (1 + H y ^ 2) + S 1 y)) √((∑ i ∈ range 3840, fit_miss i ^ 2) / 3840)
  refine ((((rms_D hR hF).2.mul (1.002 * sb_kappa) (by rw [sb_kappa]; positivity)).add (h.arc.add ((Arc.const _ (@slop_pos 1 0 0)).add (.const 1e-23)))).mean_one
    hP hF).mono (fun h => ?_) (add_sub_cancel_right ..).ge
  --> h : ℝ
  --> ⊢ … ≤ 1.002 * sb_kappa * ‖(fun y => (trial hR y).D) ↑(inv h)‖ ^ 2 + (‖series 0 240 sb_e ↑(inv h) - sb_c * fit_m ↑(inv h) ^ 2 / 2 - ip 1 0 ↑(inv h) - (S 0 ↑(inv h) * (1 + H ↑(inv h) ^ 2) + S 1 ↑(inv h))‖ + (fit_slop 1 0 0 + 1e-23))
  rw [trial_h, norm_eq_abs, sq_abs, Trial.E, bath_c]
  --> ⊢ … + |(trial hR ↑(inv h)).e - sb_c * (trial hR ↑(inv h)).m ^ 2 / 2 - inner ℝ (trial hR ↑(inv h)).ψ ((trial hR ↑(inv h)).op (trial hR ↑(inv h)).ψ) - (sol hP).E (H ↑(inv h))| ≤ 1.002 * sb_kappa * (fun y => (trial hR y).D) ↑(inv h) ^ 2 + …
  refine add_le_add le_rfl (le_of_eq_of_le (congrArg _ ?_) (abs_sub_le' le_rfl (abs_sub_le'
    (inner_near hR (t := 1) (inv h).2 (one_lt_F hR).pos le_rfl (lt_trans (by decide) hF.2.1.1)) (E_near hP hF (inv h).2))))
  --> ⊢ … = … - (inner ℝ (vec 0 ↑(inv h)) ((oper hR (↑(inv h)) 1) (vec 0 ↑(inv h))) - series 0 320 (sb_gram 1 0 0) ↑(inv h) - (S 0 ↑(inv h) * (1 + H ↑(inv h) ^ 2) + S 1 ↑(inv h) - (sol hP).E (H ↑(inv h))))
  exact (by intros; abel : ∀ a b c d e : ℝ, a - c - e = a - b - d - (c - b - (d - e))) _ (ip 1 0 _) _ _ _

theorem cert : Cert (sol hP).law (fun h => trial hR (inv h)) (sol hP).E (sol hP).E' (sol hP).q fit_b fit_eta := by
  obtain ⟨b0, hb⟩ := le_worst fit_n
  --> b0 : 4e-12 ≤ fit_worst fit_n;  hb : ∀ c < fit_n, fit_err c ≤ fit_worst fit_n
  rw [← fit_b] at b0 hb
  --> b0 : 4e-12 ≤ fit_b;  hb : ∀ c < fit_n, fit_err c ≤ fit_b
  obtain ⟨b1, -, hq, hχ⟩ := hF.2.2.2.2.2.2.2.2.2.2.2.2.1
  --> b1 : fit_b ≤ 3e-11;  hq : |∑ i ∈ range 3840, fit_w i * fit_m (fit_node 3840 i) ^ 2 - par_q| ≤ 9e-13
  --> hχ : |∑ i ∈ range 3840, fit_w i * fit_chi i ^ 2 - 1| ≤ 9e-10
  simp only [node_eq, chi_node hF] at hq hχ
  --> hq : |∑ x ∈ range 3840, fit_w x * fit_m (node 3840 x) ^ 2 - par_q| ≤ 9e-13
  --> hχ : |∑ x ∈ range 3840, fit_w x * guess 0 1 (node 3840 x) ^ 2 - 1| ≤ 9e-10
  refine ⟨fun _ => sound hR hF _, ?_, ?_, ?_, b0, b1, crude hP hF, mean_energy hP hR hF, ?_,
    (quad hP hF ((poly_m.pow 2).mono (by decide)) fun y hy => (abs_sq _).trans_le (sq_le_of_abs (ok hR hF hy).m)).mono (by rw [sol_q]; /-> ⊢ 4e-22 * 1 ^ 2 + |∑ i ∈ range 3840, fit_w i * fit_m (node 3840 i) ^ 2 - par_q| ≤ 1e-12 -/ linarith only [hq]),
    fun ω ω0 => ?_⟩
  --> ⊢ Measurable fun h => (trial hR ↑(inv h)).h
  any_goals simp only [trial_h]
  --> ⊢ Measurable fun h => H ↑(inv h)
  · exact poly_H.continuous.measurable.comp measurable_inv
  --> ⊢ H ↑(inv 0) = 0
  · exact H_inv_zero hF
  --> ⊢ MeanLe (sol hP).law (fun h => if H ↑(inv h) = h then 0 else 1) 2e-22
  · exact tail hP hF
  --> ⊢ ∀ (h : ℝ), |(trial hR ↑(inv h)).m - (sol hP).E' (H ↑(inv h))| ≤ 7e-11
  · exact fun h => E'_near hP hF (inv h).2
  --> ω : ℝ;  ω0 : ω ≥ 0
  --> ⊢ ∃ G g Δ, (∀ (h : ℝ), (trial hR ↑(inv h)).Near ω (G h) (g h)) ∧ MeanNear (sol hP).law G ((bath hR).hat ω) Δ ∧ MeanLe (sol hP).law g (fall ω * (fit_b - 1e-16) - Δ) ∧ (ω = 0 → MeanNear (sol hP).law (fun x => G x ^ 2) 1 1e-9 ∧ ∀ (h : ℝ), |G h| ≤ 1.6799 ∧ g h ≤ 1e-6)
  obtain ⟨c, x, A⟩ := exists_at hF ω0
  --> c : ℕ;  x : ℝ;  A : At c x ω
  have β0 := fall_pos ω0
  --> β0 : 0 < fall ω
  refine ⟨_, _, _, fun h => A.near hR hF (inv h).2, A.mean_guess hP hR hF, (A.mean_error hP hR hF).mono (fun _ => le_rfl)
    (by linear_combination fall ω * ((fit_err.eq_def c).ge.trans (hb c A.lt))), ?_⟩
  --> ⊢ ω = 0 → MeanNear (sol hP).law (fun x_1 => (fall ω * guess c x ↑(inv x_1)) ^ 2) 1 1e-9 ∧ ∀ (h : ℝ), |fall ω * guess c x ↑(inv h)| ≤ 1.6799 ∧ error hR c x ω ↑(inv h) ≤ 1e-6
  rintro rfl
  --> ω0 : 0 ≥ 0;  A : At c x 0;  β0 : 0 < fall 0
  --> ⊢ MeanNear (sol hP).law (fun x_1 => (fall 0 * guess c x ↑(inv x_1)) ^ 2) 1 1e-9 ∧ ∀ (h : ℝ), |fall 0 * guess c x ↑(inv h)| ≤ 1.6799 ∧ error hR c x 0 ↑(inv h) ≤ 1e-6
  obtain ⟨rfl, rfl⟩ := A.zero rfl
  --> A : At 0 1 0
  --> ⊢ MeanNear (sol hP).law (fun x => (fall 0 * guess 0 1 ↑(inv x)) ^ 2) 1 1e-9 ∧ ∀ (h : ℝ), |fall 0 * guess 0 1 ↑(inv h)| ≤ 1.6799 ∧ error hR 0 1 0 ↑(inv h) ≤ 1e-6
  have := fun h => A.error_le hR hF (inv h).2
  --> this : ∀ (h : ℝ), error hR 0 1 0 ↑(inv h) ≤ fall 0 * 1e-6
  simp only [fall_zero, one_mul] at this ⊢
  --> this : ∀ (h : ℝ), error hR 0 1 0 ↑(inv h) ≤ 1e-6
  --> ⊢ MeanNear (sol hP).law (fun x => guess 0 1 ↑(inv x) ^ 2) 1 1e-9 ∧ ∀ (h : ℝ), |guess 0 1 ↑(inv h)| ≤ 1.6799 ∧ error hR 0 1 0 ↑(inv h) ≤ 1e-6
  exact ⟨(quad hP hF ((poly_guess.pow 2).mono (by decide)) fun y hy => (abs_sq _).trans_le (sq_le_of_abs (abs_chi hF hy))).mono (by linarith only [hχ]),
    fun h => ⟨abs_chi hF (inv h).2, this h⟩⟩

theorem good : ∀ᶠ p in fine, Good (sol hP).law (sol hP).E (sol hP).E' (sol hP).q sb_c sb_kappa fit_b fit_eta p.1 ((bath hR).circ p) :=
  bath_c hR ▸ (cert hP hR hF).good ((sol hP).measurable_Φ _) ((sol hP).measurable_m _)

-- Left out here: 257 repetitive declarations (Queries, ampEnergy, Reach, …, le_of_rate_le).
end QSK.Fit
namespace QSK.Quantum
open Real Set Chain QSK.Path Concave
variable {a s x G H err : ℝ} {N : ℕ} [NeZero N] {𝔉 : Family} {K₀ K K' : State 𝔉 a N} {R δ : ZMod N → ℝ}

/-- A short leg, on which the form is at least `H`. -/
structure Flat (K K' : State 𝔉 a N) (δ : ZMod N → ℝ) (x H : ℝ) : Prop extends Leg K K' δ x where
  ϑ_eq : ∀ s ∈ Icc 0 1, (K.seg K' s).ϑ = s * mass a δ
  Γ : 𝔉.Γ = 0
  T : K.T ≤ 1.001
  α : mass a δ ≤ 5e-4
  n : dot a δ δ ≤ 4e-12
  le : ∀ s ∈ Icc 0 1, H ≤ Concave.form (K.seg K' s) δ x

namespace Flat

variable (L : Flat K K' δ x H) (hs : s ∈ Icc 0 1)
include L hs

theorem bounds : (K.seg K' s).T ≤ 1.003 ∧ (K.seg K' s).c₁ ≤ 7.03 ∧ ∀ τ, (K.seg K' s).κ τ ≤ 1.01 := …  -- left out, as it's much like another proof

theorem ddF_le : ddF (K.seg K' s) (K.γ K' s) δ x ≤ ((K.seg K' s).T - 1) * dot a δ δ +
    s * mass a δ * (0.352 * x ^ 2 - 0.05 * dot a δ δ) - (1 - 0.042 * s) * Concave.form (K.seg K' s) δ x := …  -- left out, as it's much like another proof

theorem dT_le {l : ℝ} (l0 : 0 < l) : dT (K.seg K' s) (K.γ K' s) δ x * dot a δ δ ≤
    l * (dot a (K.seg K' s).κ fun τ => (δ τ - x) ^ 2) + (2.812e-11 / l - 0.05 * mass a δ) * dot a δ δ := …  -- left out, as it's much like another proof

omit hs

theorem down : 2 * (K'.F - K.F) ≤ dF K δ x + ((K.T - 1) / 2 + 1e-9 - mass a δ / 60) * dot a δ δ + 0.06 * mass a δ * x ^ 2 - 0.492 * H := …  -- left out, as it's much like another proof

theorem up (hx : x = 0) : 2 * (K.F - K'.F) ≤ -dF K' δ 0 + ((K.T - 1) / 2 + 3.5e-7 - mass a δ / 30) * dot a δ δ - 0.481 * H := …  -- left out, as it's much like another proof

theorem nash (C : Controls a R δ x err G) (y v : ℝ) (y0 : 0 ≤ y := by positivity) (v0 : 0 < v := by positivity) :
    (y - (mass a δ + 1e-6)) * dot a δ δ ≤ 3 * y ^ 2 * ((G + v ^ 2) / (2 * v)) + 300 * y * G := by
  have G0 := C.nonneg
  --> G0 : 0 ≤ G
  have m0 : 0 ≤ mass a δ + 1e-6 := add_nonneg L.mass_nonneg (by norm_num)
  obtain h | h := le_total (y - (mass a δ + 1e-6)) 0
  --> h : y - (mass a δ + 1e-6) ≤ 0
  · exact (mul_nonpos_of_nonpos_of_nonneg h L.dot_nonneg).trans (by positivity)
  --> h : 0 ≤ y - (mass a δ + 1e-6)
  have : √G ≤ (G + v ^ 2) / (2 * v) := (le_div_iff₀ (by positivity)).2 (by linarith [sq_nonneg (√G - v), sq_sqrt G0])
  linear_combination mul_le_mul_of_nonneg_left C.nash h + 3 * y ^ 2 * this + 300 * G * m0 + 3 * √G * sq_nonneg (y - 2 * (mass a δ + 1e-6))

end Flat

def surplus (D D' : ZMod N → ℝ) (τ : ZMod N) : ℝ := max (D τ - D' τ) 0

def surplusSq (a : ℝ) (D D' : ZMod N → ℝ) : ℝ := dot a (surplus D D') (surplus D D')

theorem mass_surplus {D D' : ZMod N → ℝ} (h : mass a D = mass a D') : mass a (surplus D D') = mass a (surplus D' D) := …  -- left out, as it's much like another proof

/-- The hypotheses of the concavity theorem hold just below `K₀`. -/
def Docile (K₀ : State 𝔉 a N) : Prop :=
  ∀ K : State 𝔉 a N, K.q ≤ 6e-8 → 0 ≤ K.ϑ → mass a (surplus K₀.D K.D) ≤ 5e-4 → Signs K ∧ Gain K₀ K 5e-19

variable (hΓ : 𝔉.Γ = 0) (hc : ∀ M : State 𝔉 a N, M.c = mass a K₀.D) (h : Docile K₀) (q0 : K₀.q = 0)
include hΓ hc h q0

theorem exists_flat (hD : K'.D - K.D = -δ) (hq : K'.q - K.q = x) (δ0 : 0 ≤ δ) (x0 : 0 ≤ x) (e : δ.Even) (q : K'.q ∈ Icc 0 6e-8)
    (hm : mass a K.D = mass a K₀.D) (l : K'.D ≤ K₀.D) (T : K.T ≤ 1.001) (α : mass a δ ≤ 5e-4) (n : dot a δ δ ≤ 4e-12) :
    ∃ G, Controls a K₀.R δ x 5e-19 G ∧ Flat K K' δ x (G - 0.03 * (mass a δ + 2e-7) * dot a δ δ) := …  -- left out, as it's much like another proof

theorem confine (e₀ : K₀.D.Even) (e : K.D.Even) (q : K.q ∈ Icc 0 6e-8) (hm : mass a K.D = mass a K₀.D)
    (T₀ : K₀.T ≤ 1 + 1e-8) (T : K.T ≤ 1 + 1.4e-6) (α : mass a (surplus K₀.D K.D) ≤ 5e-4)
    (n₁ : surplusSq a K₀.D K.D ≤ 4e-12) (n₂ : surplusSq a K.D K₀.D ≤ 4e-12) (hF : K₀.F - 3.61e-20 ≤ K.F) :
    K.F ≤ K₀.F + 5.19e-19 ∧ K.q < 6e-8 ∧ surplusSq a K₀.D K.D < 4e-12 ∧ surplusSq a K.D K₀.D < 4e-12 := by
  let M : State 𝔉 a N := 𝔉.state (K₀.D ⊓ K.D) K.q ⟨K.ferro.1, K.ferro.2, fun τ => le_min (K₀.ferro.3 τ) (K.ferro.3 τ)⟩ K.mem
  have hD (D D' : ZMod N → ℝ) : D ⊓ D' - D = -surplus D D' := funext fun τ => by simp [surplus, ← min_sub_sub_right, neg_sup, min_comm]
  obtain ⟨G₁, C₁, L₁⟩ := exists_flat (K' := M) hΓ hc h q0 (hD ..) (sub_eq_self.2 q0) (fun _ => le_max_right ..) q.1
    (fun τ => by simp only [surplus, e₀ τ, e τ]) q rfl inf_le_left (by linarith) α n₁
  --> G₁ : ℝ;  C₁ : Controls a K₀.R (surplus K₀.D K.D) M.q 5e-19 G₁
  --> L₁ : Flat K₀ M (surplus K₀.D K.D) M.q (G₁ - 3e-2 * (mass a (surplus K₀.D K.D) + 2e-7) * dot a (surplus K₀.D K.D) (surplus K₀.D K.D))
  obtain ⟨G₂, C₂, L₂⟩ := exists_flat (K := K) (K' := M) hΓ hc h q0 (inf_comm K.D _ ▸ hD K.D K₀.D :) (sub_self _) (fun _ => le_max_right ..) le_rfl
    (fun τ => by simp only [surplus, e₀ τ, e τ]) q hm inf_le_left (by linarith) (mass_surplus hm ▸ α) n₂
  --> G₂ : ℝ;  C₂ : Controls a K₀.R (surplus K.D K₀.D) 0 5e-19 G₂
  --> L₂ : Flat K M (surplus K.D K₀.D) 0 (G₂ - 3e-2 * (mass a (surplus K.D K₀.D) + 2e-7) * dot a (surplus K.D K₀.D) (surplus K.D K₀.D))
  have r {δ x G} (C : Controls a K₀.R δ x 5e-19 G) : |dF K₀ δ x| ≤ 1 * G / 4 + 5e-19 / 1 := by
    refine le_of_eq_of_le ?_ (C.resid 1 (by simp))
    --> ⊢ |dF K₀ δ x| = |dot a K₀.R fun τ => δ τ - x|
    rw [dot_sub, dot_eq_mass a _ fun _ => x, mass_right, K₀.mass_R, Site.ϑ, hc, sub_self, zero_mul, add_zero, dF, abs_sub_comm]
  have s := L₁.dF_le L₂.δ_nonneg (fun τ => by simpa [surplus] using le_total ..) le_rfl (.inr rfl)
  --> s : dF K₀ (surplus K.D K₀.D) 0 ≤ dF M (surplus K.D K₀.D) 0
  unfold surplusSq
  --> ⊢ K.F ≤ K₀.F + 519e-21 ∧ K.q < 6e-8 ∧ dot a (surplus K₀.D K.D) (surplus K₀.D K.D) < 4e-12 ∧ dot a (surplus K.D K₀.D) (surplus K.D K₀.D) < 4e-12
  change Controls _ _ _ K.q _ _ at C₁
  --> C₁ : Controls a K₀.R (surplus K₀.D K.D) K.q 5e-19 G₁
  change Flat _ _ _ K.q _ at L₁
  --> L₁ : Flat K₀ M (surplus K₀.D K.D) K.q …
  generalize surplus K₀.D K.D = δ₁, surplus K.D K₀.D = δ₂ at *
  --> δ₁ δ₂ : ZMod N → ℝ;  α : mass a δ₁ ≤ 5e-4;  C₂ : Controls a K₀.R δ₂ 0 5e-19 G₂
  --> L₂ : Flat K M δ₂ 0 (G₂ - 3e-2 * (mass a δ₂ + 2e-7) * dot a δ₂ δ₂);  s : dF K₀ δ₂ 0 ≤ dF M δ₂ 0
  --> C₁ : Controls a K₀.R δ₁ K.q 5e-19 G₁
  --> L₁ : Flat K₀ M δ₁ K.q (G₁ - 3e-2 * (mass a δ₁ + 2e-7) * dot a δ₁ δ₁)
  --> ⊢ K.F ≤ K₀.F + 519e-21 ∧ K.q < 6e-8 ∧ dot a δ₁ δ₁ < 4e-12 ∧ dot a δ₂ δ₂ < 4e-12
  have p₁ := L₁.dot_nonneg
  --> p₁ : 0 ≤ dot a δ₁ δ₁
  have p₂ := L₂.dot_nonneg
  --> p₂ : 0 ≤ dot a δ₂ δ₂
  have key : 2 * (K.F - K₀.F) ≤ 1e-18 - 0.23 * (G₁ + G₂) + (9e-9 - 0.00184 * mass a δ₁) * dot a δ₁ δ₁ +
      (1.06e-6 - 0.0189 * mass a δ₂) * dot a δ₂ δ₂ := by
    linarith only [L₁.down, L₂.up rfl, s, le_of_abs_le (r C₁), neg_le_of_abs_le (r C₂), mul_le_mul_of_nonneg_left T₀ p₁,
      mul_le_mul_of_nonneg_left T p₂, mul_le_mul_of_nonneg_left C₁.long L₁.mass_nonneg, mul_le_mul_of_nonneg_left α C₁.1, C₂.1,
      p₁, p₂, mul_nonneg L₁.mass_nonneg p₁, mul_nonneg L₂.mass_nonneg p₂]
  have a₁ := L₁.nash C₁ 6e-6 1e-12
  --> a₁ : (6e-6 - (mass a δ₁ + 1e-6)) * dot a δ₁ δ₁ ≤ 3 * 6e-6 ^ 2 * ((G₁ + 1e-12 ^ 2) / (2 * 1e-12)) + 300 * 6e-6 * G₁
  have a₂ := L₂.nash C₂ 5.71e-5 4.05e-10
  --> a₂ : (571e-7 - (mass a δ₂ + 1e-6)) * dot a δ₂ δ₂ ≤ 3 * 571e-7 ^ 2 * ((G₂ + 405e-12 ^ 2) / (2 * 405e-12)) + 300 * 571e-7 * G₂
  have b₁ := L₁.nash C₁ 2.24e-4 2e-9
  --> b₁ : (224e-6 - (mass a δ₁ + 1e-6)) * dot a δ₁ δ₁ ≤ 3 * 224e-6 ^ 2 * ((G₁ + 2e-9 ^ 2) / (2 * 2e-9)) + 300 * 224e-6 * G₁
  have b₂ := L₂.nash C₂ 1e-4 1.3e-9
  --> b₂ : (1e-4 - (mass a δ₂ + 1e-6)) * dot a δ₂ δ₂ ≤ 3 * 1e-4 ^ 2 * ((G₂ + 13e-10 ^ 2) / (2 * 13e-10)) + 300 * 1e-4 * G₂
  norm_num only at a₁ a₂ b₁ b₂
  --> a₁ : (3 / 500000 - (mass a δ₁ + 1 / 1000000)) * dot a δ₁ δ₁ ≤ 27 / 250000000000 * ((G₁ + 1 / 1000000000000000000000000) / (1 / 500000000000)) + 9 / 5000 * G₁
  --> a₂ : (571 / 10000000 - (mass a δ₂ + 1 / 1000000)) * dot a δ₂ δ₂ ≤ 978123 / 100000000000000 * ((G₂ + 6561 / 40000000000000000000000) / (81 / 100000000000)) + 1713 / 100000 * G₂
  --> b₁ : (7 / 31250 - (mass a δ₁ + 1 / 1000000)) * dot a δ₁ δ₁ ≤ 147 / 976562500 * ((G₁ + 1 / 250000000000000000) / (1 / 250000000)) + 42 / 625 * G₁
  --> b₂ : (1 / 10000 - (mass a δ₂ + 1 / 1000000)) * dot a δ₂ δ₂ ≤ 3 / 100000000 * ((G₂ + 169 / 100000000000000000000) / (13 / 5000000000)) + 3 / 100 * G₂
  have : dot a δ₁ δ₁ / 1000 + 400 * G₁ ≤ 3.55e-15 := by linarith only [key, hF, b₁, a₂, p₁, p₂, C₁.1, C₂.1]
  exact ⟨by linarith only [key, a₁, a₂, p₁, p₂, C₁.1, C₂.1], by linarith only [C₁.long, this, sq_nonneg (K.q - 6e-8)],
    by linarith only [this, C₁.1], by linarith only [key, hF, a₁, b₂, p₁, C₁.1, C₂.1]⟩

-- Left out here: 20 repetitive declarations (heat_neg, heat_even, heat_odd, …, sqrt_mul_heat_sub).
open MeasureTheory Real Many Parisi Chain Set QSK.Path
variable {N : ℕ} [NeZero N] {a θ s x B M : ℝ} {f f' g d F : ℝ → ℝ} {R : Ref}

theorem integral_u_sq (R : Ref) : |∫ x, R.u R.q x ^ 2 ∂ R.law - 1| ≤ 1e-12 := by
  have := R.integral_law_eq_av (f := (R.u R.q · ^ 2 - 1)) (by fun_prop)
  --> this : ∫ (x : ℝ), R.u R.q x ^ 2 - 1 ∂ R.law = (R.av R.q fun x => R.u R.q x ^ 2 - 1) / R.av R.q fun x => 1
  lsplit at this
  --> this : ∫ (a : ℝ), R.u R.q a ^ 2 ∂ R.law - 1 = (R.av R.q fun x => R.u R.q x ^ 2 - 1) / R.av R.q fun a => 1
  grw [this, abs_div, abs_of_pos R.av_one_pos, div_le_iff₀ R.av_one_pos, R.mean_sq _ ⟨R.q0.le, le_rfl⟩]
  --> ⊢ 1e-13 ≤ 1e-12 * R.av R.q fun x => 1
  linarith [le_of_abs_le R.av_one]

theorem ref_m_neg (R : Ref) (x : ℝ) : R.m R.q (-x) = -1 * R.m R.q x := deriv_reflect 1 (R.dm _) (by simp [R.Φ_even]) x

theorem ref_u_neg (R : Ref) (x : ℝ) : R.u R.q (-x) = R.u R.q x := by simpa using deriv_reflect _ (R.du _) (ref_m_neg R) x

theorem exists_smooth_abs (d : ∀ x, HasDerivAt f (f' x) x) (b : Bdd f) : ∃ r r' : ℝ → ℝ, Bdd r ∧ Bdd r' ∧
    (∀ x, HasDerivAt r (r' x * f' x) x) ∧ ∀ x, |r' x| ≤ 1 ∧ |f x| ≤ r x ∧ r x ≤ r' x * f x + 1e-10 :=
  have b := (Bdd.const 1e10).mul b
  ⟨_, _, (Bdd.const 1e-10).mul (b.cont continuous_rho), b.cont continuous_ss,
    fun x => (((hasDerivAt_rho _).comp x ((d x).const_mul _)).const_mul _).congr_deriv (by ring),
    fun x => ⟨abs_ss_le _, by grw [← abs_le_rho]; norm_num [← mul_assoc], by linarith [mul_ss (1e10 * f x), (yy_mem (1e10 * f x)).2]⟩⟩

-- Left out here: 6 repetitive declarations (hump, stein, displace, …, localF).
noncomputable section
open MeasureTheory Real Many Parisi Chain Set QSK.Path
variable {N : ℕ} [NeZero N] {a c θ : ℝ} {D D₀ : ZMod N → ℝ} {d : ℝ → ℝ} (R : Ref)

def wall (a : ℝ) (D₀ : ZMod N → ℝ) (p : (ZMod N → ℝ) × ℝ) : ℝ := (p.2 - 6e-8) ⊔
  (∫ x, heat p.2 (susc a p.1 · ^ 2) x ∂ R.law - (1 + 1.4e-6)) ⊔ (surplusSq a D₀ p.1 ⊔ surplusSq a p.1 D₀ - 4e-12)

/-- What the local theorem needs about the reference bath. -/
structure Rigid (a : ℝ) (D₀ : ZMod N → ℝ) : Prop where
  ferro : Ferro a D₀
  cm : CM D₀
  c1 : mass a D₀ < 1
  near : ∀ x, |pressure a D₀ x - R.E x| ≤ 2
  susc_le : susc a D₀ 0 ≤ 1.68
  susc_sq : ∫ x, susc a D₀ x ^ 2 ∂ R.law ≤ 1 + 1e-8
  far : (mass a fun τ => min (D₀ τ) 1e-8) ≤ 4e-4
  docile : Docile ((diffuse R c1).state D₀ 0 ferro self_mem_Ici)

-- Left out here: 19 repetitive declarations (continuous_wall, state_eq, trap, …, energy).
end
end QSK.Quantum
namespace QSK.Parisi
noncomputable section
open MeasureTheory ProbabilityTheory Real Many Finset
variable {K j k : ℕ} {s : ℝ} {m A : (Fin K → ℝ) → ℝ}
namespace Ref
variable (R : Ref)

/-- **L2.** A protocol whose field `X` has nearly the law `p̃`, and the energy of any of its outputs. -/
theorem amp : ∃ (K : ℕ) (u : Fin K → (Fin K → ℝ) → ℝ) (X : (Fin K → ℝ) → ℝ), Quantum.Queries u ∧ Lin X ∧
    (∀ (f : ℝ → ℝ) (B : ℝ), Measurable f → (∀ x, |f x| ≤ B) →
      |∫ g, f (X g) ∂gaussPi (Fin K) - ∫ x, f x ∂ R.law| ≤ B * 1e-24) ∧
    ∀ m : (Fin K → ℝ) → ℝ, Measurable m → (∀ g, |m g| ≤ 1) → R.val - R.c R.q * R.q / 2 - 4e-24 +
      ∫ g, X g * m g + R.c R.q * m g ^ 2 / 2 - R.E (X g) - 1.53 * (m g - R.E' (X g)) ^ 2 ∂gaussPi (Fin K) ≤
        Quantum.ampEnergy u m :=
  let ⟨K, G⟩ := R.eventually_grid.exists
  ⟨K, _, _, G.queries, R.lin_X K, fun _ _ => G.tv_law, fun _ => G.energy⟩

end Ref

end

end QSK.Parisi
end

section -- Quantum.Fixed
/-! The lower bound on a finite circle, from a local maximum near the reference solution. -/

namespace QSK.Quantum

noncomputable section

open MeasureTheory Real Many Parisi Chain Filter Topology Set

variable {N K : ℕ} [NeZero N] {a κ c θ ξ S r : ℝ} {R : Ref} {D D₀ : ZMod N → ℝ} {Z : (Fin K → ℝ) → ℝ}

theorem soft_mag (hF : Ferro a D) : ∃ C, Soft C (mag a D) (susc a D) := …  -- left out, as it's much like another proof

theorem isCompact_feasible (ha : 0 < a) : IsCompact (Subtype.val ⁻¹' {p | p.2 ≤ r} : Set (Feasible N a c)) := …  -- left out, as it's much like another proof

variable (hN : Even N) (big : 131 + 2 * log (2 * N + 1) ≤ a * (a * N))

include hN big in
theorem le_freeEnergy_of_max (κ0 : 0 < κ) (ha : 0 < a) (a1 : a ≤ 1) (hZ : Lin Z) (hp : (D, θ) ∈ Feasible N a c)
    (hm : IsLocalMax (fun p : Feasible N a c => moreau a κ c Z p.1.1 p.1.2) ⟨_, hp⟩) (c1 : c ≤ 1) {u} (hu : Queries u)
    (hS : ∀ m, Measurable m → (∀ g, |m g| ≤ 1) → S + ∫ g, Z g * m g + (c - κ) / 2 * m g ^ 2 ∂gaussPi _ ≤ ampEnergy u m)
    (ξ0 : 0 ≤ ξ) (h1 : √θ * (1 - ∫ g, heat θ (susc a D) (start a κ D θ (Z g)) ^ 2 ∂gaussPi _) ≤ ξ)
    (h2 : √θ * ((∫ g, heat θ (susc a D · ^ 2) (start a κ D θ (Z g)) ∂gaussPi _ - 1) / 2) ≤ ξ) :
    ∀ᶠ n in atTop, S + moreau a κ c Z D θ - c / 2 * ξ ^ 2 - (37 * √a + 2 / N) ≤ freeEnergy a N n := …  -- left out, as it's much like another proof

theorem pressure_sub_le (hF : Ferro a D) (hF' : Ferro a D₀) (x : ℝ) : pressure a D x - pressure a D₀ x ≤ mass a D / 2 := by
  have h := pressure_ge hF.pos D D₀ x x
  --> h : pressure a D x + (x - x) * mag a D x + mass a (D₀ - D) * mag a D x ^ 2 / 2 + dot a (corr a D x) (D₀ - D) / 2 ≤ pressure a D₀ x
  have : 0 ≤ mass a fun τ => D τ + (D₀ - D) τ * mag a D x ^ 2 + corr a D x τ * (D₀ - D) τ := mass_nonneg hF.pos.le fun τ => by
    --> τ : ZMod N  ⊢ 0 ≤ D τ + (D₀ - D) τ * mag a D x ^ 2 + corr a D x τ * (D₀ - D) τ
    have := hF.3 τ
    --> this : 0 ≤ D τ
    have := hF'.3 τ
    --> this : 0 ≤ D₀ τ
    dsimp
    --> ⊢ 0 ≤ D τ + (D₀ τ - D τ) * mag a D x ^ 2 + corr a D x τ * (D₀ τ - D τ)
    linear_combination D τ * (corr_le_corr_zero hF.pos D x τ + corr_zero hF.pos D x) + D₀ τ * (hF.corr_nonneg x τ + sq_nonneg (mag a D x))
  simp only [mass, dot, Finset.sum_add_distrib, ← Finset.sum_mul] at h this ⊢
  --> h : … + (a * ∑ τ, (D₀ - D) τ) * mag a D x ^ 2 / 2 + (a * ∑ τ, corr a D x τ * (D₀ - D) τ) / 2 ≤ pressure a D₀ x
  --> this : 0 ≤ a * (∑ x, D x + (∑ i, (D₀ - D) i) * mag a D x ^ 2 + ∑ x_1, corr a D x x_1 * (D₀ - D) x_1)
  --> ⊢ pressure a D x - pressure a D₀ x ≤ (a * ∑ τ, D τ) / 2
  linear_combination h + this / 2

include hN big in
theorem le_freeEnergy_of_rigid (hR : Shape R) (L : Rigid R a D₀) (near : ∫ x, (mag a D₀ x - R.m R.q x) ^ 2 ∂ R.law ≤ 2e-20)
    {u} (hu : Queries u) {X : (Fin K → ℝ) → ℝ} (hX : Lin X)
    (tv : ∀ (f : ℝ → ℝ) (B : ℝ), Measurable f → (∀ x, |f x| ≤ B) → |∫ g, f (X g) ∂gaussPi _ - ∫ x, f x ∂ R.law| ≤ B * 1e-24)
    (hS : ∀ m, Measurable m → (∀ g, |m g| ≤ 1) → S + ∫ g, (X g + 3.6 * R.m R.q (X g)) * m g + (mass a D₀ - 3.6) / 2 * m g ^ 2 -
      (pressure a D₀ (X g) + 3.6 / 2 * R.m R.q (X g) ^ 2 - 3.6 / 2 * (mag a D₀ (X g) - R.m R.q (X g)) ^ 2) ∂gaussPi _ ≤ ampEnergy u m) :
    ∀ᶠ n in atTop, S - dot a D₀ D₀ / 4 - 2.21e-20 - (37 * √a + 2 / N) ≤ freeEnergy a N n := …  -- left out, as it's much like another proof

end

end QSK.Quantum
end

section -- Quantum.Lower
/-! The lower bound, from the reference solution and the local theorem. -/

namespace QSK.Quantum

open MeasureTheory Real Many Parisi Chain Boson Filter Topology Set

variable {N : ℕ} [NeZero N] {a b c κ η d : ℝ} {D : ZMod N → ℝ} {R : Ref}

theorem eventually_big (ha : 0 < a) : ∀ᶠ N : ℕ in atTop, 131 + 2 * log (2 * N + 1) ≤ a * (a * N) := …  -- left out, as it's much like another proof

variable (hR : Shape R) (hc : |R.c R.q - c| ≤ 5e-11) (hb : b ≤ 4e-11)
include hR hc hb

theorem le_freeEnergy_of_good (hN : Even N) (big : 131 + 2 * log (2 * N + 1) ≤ a * (a * N))
    (G : Good R.law R.E R.E' R.q c κ b η a D) (L : Rigid R a D) :
    ∀ᶠ n in atTop, R.val - c * R.q / 2 - η - 4.71e-20 - dot a D D / 4 - 2.21e-20 - (37 * √a + 2 / N) ≤ freeEnergy a N n := by
  obtain ⟨K, u, X, hu, hX, tv, hS⟩ := R.amp
  --> K : ℕ;  u : Fin K → (Fin K → ℝ) → ℝ;  X : (Fin K → ℝ) → ℝ;  hu : Queries u;  hX : Lin X
  --> tv : ∀ (f : ℝ → ℝ) (B : ℝ), Measurable f → (∀ (x : ℝ), |f x| ≤ B) → |∫ (g : Fin K → ℝ), f (X g) ∂gaussPi (Fin K) - ∫ (x : ℝ), f x ∂ R.law| ≤ B * 1e-24
  --> hS : ∀ (m : (Fin K → ℝ) → ℝ), Measurable m → (∀ (g : Fin K → ℝ), |m g| ≤ 1) → R.val - R.c R.q * R.q / 2 - 4e-24 + ∫ (g : Fin K → ℝ), X g * m g + R.c R.q * m g ^ 2 / 2 - R.E (X g) - 1.53 * (m g - R.E' (X g)) ^ 2 ∂gaussPi (Fin K) ≤ ampEnergy u m
  obtain rfl := G.mass_eq
  --> hc : |R.c R.q - mass a D| ≤ 5e-11;  G : Good R.law R.E R.E' R.q (mass a D) κ b η a D
  --> ⊢ ∀ᶠ (n : ℕ) in atTop, R.val - mass a D * R.q / 2 - η - 471e-22 - dot a D D / 4 - 221e-22 - (37 * √a + 2 / ↑N) ≤ freeEnergy a N n
  have ha := G.ferro.pos
  --> ha : 0 < a
  refine le_freeEnergy_of_rigid hN big hR L G.mag_near hu hX tv fun m mm m1 => le_trans ?_ (hS m mm m1)
  --> m : (Fin K → ℝ) → ℝ;  mm : Measurable m;  m1 : ∀ (g : Fin K → ℝ), |m g| ≤ 1
  --> ⊢ … + ∫ (g : Fin K → ℝ), (X g + 3.6 * R.m R.q (X g)) * m g + (mass a D - 3.6) / 2 * m g ^ 2 - (pressure a D (X g) + 3.6 / 2 * R.m R.q (X g) ^ 2 - 3.6 / 2 * (mag a D (X g) - R.m R.q (X g)) ^ 2) ∂gaussPi (Fin K) ≤ R.val - R.c R.q * R.q / 2 - 4e-24 + ∫ (g : Fin K → ℝ), X g * m g + R.c R.q * m g ^ 2 / 2 - R.E (X g) - 1.53 * (m g - R.E' (X g)) ^ 2 ∂gaussPi (Fin K)
  have := Bdd.tame ⟨mm, 1, m1⟩
  --> this : Tame m
  have := (bdd_mag ha D).tame
  --> this : Tame fun h => mag a D h
  have := (lin_pressure ha D).tame
  --> this : Tame fun h => pressure a D h
  have m2 x := (abs_mag_lt_one ha D x).le
  --> m2 : ∀ (x : ℝ), |mag a D x| ≤ 1
  obtain ⟨l, hl⟩ : ∃ l, R.c R.q = mass a D + l := ⟨_, (add_sub_cancel _ _).symm⟩
  rw [hl, add_sub_cancel_left] at hc
  --> hc : |l| ≤ 5e-11
  obtain ⟨f, tf, hf⟩ : ∃ f, Tame f ∧
      ∀ x, |pressure a D x - R.Φ R.q x| + 2.05 * (mag a D x - R.m R.q x) ^ 2 - l * (mag a D x ^ 2 - R.q) / 2 = f x :=
    ⟨_, by fun_prop, fun _ => rfl⟩
  have h1 := le_of_abs_le <| tv f 60 tf.1 fun x => by
    --> x : ℝ  ⊢ |f x| ≤ 60
    grw [← hf, abs_sub, abs_of_nonneg (by positivity), L.near, ← sq_abs, abs_sub, hR.m, abs_div, abs_mul, hc, abs_sub, abs_pow, m2,
      abs_of_pos R.q0, R.q1]
    --> ⊢ 2 + 2.05 * (1 + 2) ^ 2 + 5e-11 * (1 ^ 2 + 0.35) / |2| ≤ 60
    norm_num
  --> h1 : ∫ (g : Fin K → ℝ), f (X g) ∂gaussPi (Fin K) - ∫ (x : ℝ), f x ∂ R.law ≤ 60 * 1e-24
  have h2 : ∫ x, f x ∂ R.law ≤ η + 2.05 * 2e-20 - -(5e-11 * 4e-11) / 2 := by
    simp (disch := exact R.integrable_law (by fun_prop)) only [← hf, integral_add, integral_sub, integral_const_mul, integral_div,
      integral_const, probReal_univ, one_smul]
    --> ⊢ ∫ (a_1 : ℝ), |pressure a D a_1 - R.Φ R.q a_1| ∂ R.law + 2.05 * ∫ (a_1 : ℝ), (mag a D a_1 - R.m R.q a_1) ^ 2 ∂ R.law - l * (∫ (a_1 : ℝ), mag a D a_1 ^ 2 ∂ R.law - R.q) / 2 ≤ …
    gcongr ?_ + _ * ?_ - ?_ / 2
    --> ⊢ ∫ (a_1 : ℝ), |pressure a D a_1 - R.Φ R.q a_1| ∂ R.law ≤ η
    exacts [G.energy, G.mag_near, neg_le_of_abs_le (norm_mul_le_of_le (α := ℝ) hc (G.mag_sq.trans hb))]
  have h3 := imono (gaussPi _) (fun g => (X g + 3.6 * R.m R.q (X g)) * m g + (mass a D - 3.6) / 2 * m g ^ 2 -
      (pressure a D (X g) + 3.6 / 2 * R.m R.q (X g) ^ 2 - 3.6 / 2 * (mag a D (X g) - R.m R.q (X g)) ^ 2))
    (fun g => X g * m g + R.c R.q * m g ^ 2 / 2 - R.E (X g) - 1.53 * (m g - R.E' (X g)) ^ 2 + (f (X g) + (5e-21 - l * R.q / 2))) fun g => by
      --> g : Fin K → ℝ  ⊢ … ≤ … + (f (X g) + (5e-21 - l * R.q / 2))
      have := pow_le_pow_left₀ (norm_nonneg _) (norm_mul_le_of_le (α := ℝ) hc (norm_add_le_of_le (m1 g) (m2 (X g)))) 2
      --> this : ‖l * (m g + mag a D (X g))‖ ^ 2 ≤ (5e-11 * (1 + 1)) ^ 2
      rw [norm_eq_abs, sq_abs] at this
      --> this : (l * (m g + mag a D (X g))) ^ 2 ≤ (5e-11 * (1 + 1)) ^ 2
      rw [hl, ← hf]
      --> ⊢ … ≤ X g * m g + (mass a D + l) * m g ^ 2 / 2 - R.E (X g) - 1.53 * (m g - R.E' (X g)) ^ 2 + (|pressure a D (X g) - R.Φ R.q (X g)| + 2.05 * (mag a D (X g) - R.m R.q (X g)) ^ 2 - l * (mag a D (X g) ^ 2 - R.q) / 2 + (5e-21 - l * R.q / 2))
      linear_combination this / 2 + neg_abs_le (pressure a D (X g) - R.E (X g)) + 0.02 * sq_nonneg (m g - R.E' (X g)) +
        (sq_nonneg (m g - R.E' (X g) + l * (m g + mag a D (X g))) + sq_nonneg (mag a D (X g) - R.E' (X g) - l * (m g + mag a D (X g)))) / 4
  --> h3 : ∫ (x : Fin K → ℝ), (X x + 3.6 * R.m R.q (X x)) * m x + (mass a D - 3.6) / 2 * m x ^ 2 - (pressure a D (X x) + 3.6 / 2 * R.m R.q (X x) ^ 2 - 3.6 / 2 * (mag a D (X x) - R.m R.q (X x)) ^ 2) ∂gaussPi (Fin K) ≤ ∫ (x : Fin K → ℝ), X x * m x + R.c R.q * m x ^ 2 / 2 - R.E (X x) - 1.53 * (m x - R.E' (X x)) ^ 2 + (f (X x) + (5e-21 - l * R.q / 2)) ∂gaussPi (Fin K)
  rw [integral_add (by tame) (by tame), integral_add (tf.comp hX).integrable (by tame), integral_const, probReal_univ, one_smul] at h3
  --> h3 : … ≤ ∫ (a : Fin K → ℝ), X a * m a + R.c R.q * m a ^ 2 / 2 - R.E (X a) - 1.53 * (m a - R.E' (X a)) ^ 2 ∂gaussPi (Fin K) + (∫ (a : Fin K → ℝ), f (X a) ∂gaussPi (Fin K) + (5e-21 - l * R.q / 2))
  linear_combination h1 + h2 + h3 + R.q / 2 * hl

theorem le_value_of_good (h : ∀ᶠ a in 𝓝[>] 0, ∀ᶠ N in atTop, ∃ D : ZMod (N + 1) → ℝ,
    Good R.law R.E R.E' R.q c κ b η a D ∧ dot a D D ≤ d ∧ Rigid R a D) : R.val - c * R.q / 2 - d / 4 - η - 7e-20 ≤ value := by
  obtain ⟨a, h, hv, a0, a1⟩ := (h.and ((le_value_of_freeEnergy (ε := 1e-24) (by norm_num)).and
    (Ioo_mem_nhdsGT (a := 1e-24 ^ 2) (by norm_num)))).exists
  --> a : ℝ
  --> h : ∀ᶠ (N : ℕ) in atTop, ∃ D, Good R.law R.E R.E' R.q c κ b η a D ∧ dot a D D ≤ d ∧ Rigid R a D
  --> hv : ∀ᶠ (N : ℕ) in atTop, ∀ (x : NeZero N) (x_1 : ℝ), (∀ᶠ (n : ℕ) in atTop, x_1 ≤ freeEnergy a N n) → x_1 - 1e-24 ≤ value
  --> a0 : 0 < a;  a1 : a < 1e-24 ^ 2
  obtain ⟨N, hN⟩ := (h.and ((tendsto_add_atTop_nat 1).eventually (hv.and ((eventually_big a0).and
    ((tendsto_const_div_atTop_nhds_zero_nat (2 : ℝ)).eventually_le_const (u := 1e-24) (by norm_num)))))).exists_forall_of_atTop
  --> N : ℕ
  --> hN : ∀ (b_1 : ℕ), N ≤ b_1 → (∃ D, Good R.law R.E R.E' R.q c κ b η a D ∧ dot a D D ≤ d ∧ Rigid R a D) ∧ (∀ (x : NeZero (b_1 + 1)) (x_1 : ℝ), (∀ᶠ (n : ℕ) in atTop, x_1 ≤ freeEnergy a (b_1 + 1) n) → x_1 - 1e-24 ≤ value) ∧ 131 + 2 * log (2 * ↑(b_1 + 1) + 1) ≤ a * (a * ↑(b_1 + 1)) ∧ 2 / ↑(b_1 + 1) ≤ 1e-24
  obtain ⟨⟨D, G, hd, hC⟩, hv, big, h3⟩ := hN (2 * N + 1) (by omega)
  --> D : ZMod (2 * N + 1 + 1) → ℝ;  G : Good R.law R.E R.E' R.q c κ b η a D;  hd : dot a D D ≤ d
  --> hC : Rigid R a D
  --> hv : ∀ (x : NeZero (2 * N + 1 + 1)) (x_1 : ℝ), (∀ᶠ (n : ℕ) in atTop, x_1 ≤ freeEnergy a (2 * N + 1 + 1) n) → x_1 - 1e-24 ≤ value
  --> big : 131 + 2 * log (2 * ↑(2 * N + 1 + 1) + 1) ≤ a * (a * ↑(2 * N + 1 + 1))
  --> h3 : 2 / ↑(2 * N + 1 + 1) ≤ 1e-24
  linarith [hv _ _ (le_freeEnergy_of_good hR hc hb ⟨N + 1, by omega⟩ big G hC), (sqrt_lt' (by norm_num)).2 a1]

end QSK.Quantum
end

section -- Quantum.Shape
/-! The reference solution has the required `Shape`. -/

namespace QSK.Quantum

open Real Parisi Cheb Numerics Set

variable (hP : Parisi.Facts) (hQ : Facts)
include hP hQ

theorem shape_nonpos (x : ℝ) (e : ℕ) (he : e < 4 := by decide) : letI S f d := data.S f 0 d 1 (yy x)
    shape_poly e (yy x) (S 0 1) (S 0 2) (S 0 3) (S 1 1) ≤ 0 := …  -- left out, as it's much like another proof

theorem shape : Shape (sol hP) := …  -- left out, as it's much like another proof

end QSK.Quantum
end

section -- Quantum.Main
/-! The lower bound, from the numerical facts and a good reference bath. -/

namespace QSK.Quantum

open MeasureTheory Real Many Parisi Chain Boson Set QSK.Path Concave QSK.Calm Local Numerics

variable {N : ℕ} [NeZero N] {a b c κ η θ h : ℝ} {c1 : c < 1} {R : Ref} {hP : Parisi.Facts}

theorem Shape.heatLaw_mem (S : Shape R) (θ0 : 0 ≤ θ) (θ1 : θ ≤ 6e-8) (h0 : 0 < h) :
    (heatLaw R θ).u h ∈ Icc (1.79 * h * (heatLaw R θ).p h) (2.93 * h * (heatLaw R θ).p h) := …  -- left out, as it's much like another proof

theorem base_of_good {K₀ : State (diffuse R c1) a N} (q0 : K₀.q = 0) (G : Good R.law R.E R.E' R.q c κ b η a K₀.D) (hb : b ≤ 1e-10)
    (hκ : 7 * b / √κ ≤ 5.8e-8) : Base K₀ ∧ Resid a K₀.R b := by
  have ϑ : K₀.ϑ = 0 := sub_eq_zero.2 (K₀.c_eq.trans G.mass_eq.symm)
  have e : K₀.R = resid R.law a K₀.D := funext fun τ => congrArg (· - _) <| (heatLaw_E R K₀.q (by tame) (K₀.G_neg τ)).trans <| by
    --> τ : ZMod N  ⊢ ∫ (x : ℝ), heat K₀.q (K₀.G τ) x ∂ R.law = ∫ (h : ℝ), corr a K₀.D h τ ∂ R.law
    simp only [q0, heat_zero, Site.G, K₀.y_of_zero ϑ]
  have Q := G.ft_le 0 N.zero_le
  --> Q : |ft a (resid R.law a K₀.D) 0| ≤ b
  rw [← e, ft_zero, K₀.mass_R, ϑ, zero_mul, add_zero] at Q
  --> Q : |K₀.Q| ≤ b
  refine ⟨⟨by norm_num [diffuse], cm_even G.cm, ϑ, ?_, ?_⟩, e ▸ ⟨G.ft_le, G.dot_le⟩⟩
  --> ⊢ |K₀.T - 1| ≤ 1e-8
  · grw [(state_eq K₀ G.mass_eq).2.2.1, q0, heat_zero, G.susc_sq, hb]
    --> ⊢ 1e-9 + 32 * 1e-10 ≤ 1e-8
    norm_num
  --> ⊢ (mass a fun τ => |K₀.R τ|) + |K₀.Q| ≤ 6e-8
  · grw [Q, e, G.mass_le, hκ, hb]
    --> ⊢ 58e-9 + 1e-9 + 1e-10 ≤ 6e-8
    norm_num

variable (hC : Calm.Facts) (hQ : Facts) (hb : b ≤ 2.7e-11) (hκ : 7 * b / √κ ≤ 5.8e-8)
include hC hQ hb hκ

theorem docile {K₀ : State (diffuse (sol hP) c1) a N} (q0 : K₀.q = 0) (G : Good (sol hP).law (sol hP).E (sol hP).E' (sol hP).q c κ b η a K₀.D)
    (O : Ohmic a K₀.D) : Docile K₀ := …  -- left out, as it's much like another proof

theorem le_value {D : ∀ p : ℝ × ℕ, ZMod (p.2 + 1) → ℝ} {d : ℝ} (hη : η ≤ 1e-8) (hc : |par_susc - c| ≤ 5e-11)
    (G : ∀ᶠ p in fine, Good (sol hP).law (sol hP).E (sol hP).E' (sol hP).q c κ b η p.1 (D p)) (O : ∀ᶠ p in fine, Ohmic p.1 (D p))
    (hd : ∀ᶠ p in fine, dot p.1 (D p) (D p) ≤ d) : par_value - c * par_q / 2 - d / 4 - η - 7e-20 ≤ value := by
  rw [← sol_c hP] at hc
  --> hc : |(sol hP).c (sol hP).q - c| ≤ 5e-11
  rw [← sol_val hP, ← sol_q hP]
  --> ⊢ (sol hP).val - c * (sol hP).q / 2 - d / 4 - η - 7e-20 ≤ value
  refine le_value_of_good (κ := κ) (shape hP hQ) hc (hb.trans (by norm_num)) ((Filter.eventually_curry_iff.1 (G.and (O.and hd))).mono
    fun a h => h.mono fun N ⟨G, O, hd⟩ => ⟨_, G, hd, ?_⟩)
  --> a : ℝ
  --> h : ∀ᶠ (y : ℕ) in Filter.atTop, Good (sol hP).law (sol hP).E (sol hP).E' (sol hP).q c κ b η (a, y).1 (D (a, y)) ∧ Ohmic (a, y).1 (D (a, y)) ∧ dot (a, y).1 (D (a, y)) (D (a, y)) ≤ d
  --> N : ℕ
  --> x✝ : Good (sol hP).law (sol hP).E (sol hP).E' (sol hP).q c κ b η (a, N).1 (D (a, N)) ∧ Ohmic (a, N).1 (D (a, N)) ∧ dot (a, N).1 (D (a, N)) (D (a, N)) ≤ d
  --> G : Good (sol hP).law (sol hP).E (sol hP).E' (sol hP).q c κ b η (a, N).1 (D (a, N))
  --> O : Ohmic (a, N).1 (D (a, N));  hd : dot (a, N).1 (D (a, N)) (D (a, N)) ≤ d
  --> ⊢ Rigid (sol hP) a (D (a, N))
  obtain rfl := G.mass_eq
  --> hc : |(sol hP).c (sol hP).q - mass (a, N).1 (D (a, N))| ≤ 5e-11
  --> G✝ : ∀ᶠ (p : ℝ × ℕ) in fine, Good (sol hP).law (sol hP).E (sol hP).E' (sol hP).q (mass (a, N).1 (D (a, N))) κ b η p.1 (D p)
  --> h : ∀ᶠ (y : ℕ) in Filter.atTop, Good (sol hP).law (sol hP).E (sol hP).E' (sol hP).q (mass (a, N).1 (D (a, N))) κ b η (a, y).1 (D (a, y)) ∧ …
  --> x✝ : Good (sol hP).law (sol hP).E (sol hP).E' (sol hP).q (mass (a, N).1 (D (a, N))) κ b η (a, N).1 (D (a, N)) ∧ …
  --> G : Good (sol hP).law (sol hP).E (sol hP).E' (sol hP).q (mass (a, N).1 (D (a, N))) κ b η (a, N).1 (D (a, N))
  exact ⟨G.ferro, G.cm, by linarith [(c_mem hP hC).2, neg_le_of_abs_le hc], pressure_near hP hC G.ferro (G.energy.trans hη), G.susc_le 0,
    by linarith [le_of_abs_le G.susc_sq], O.far, docile hC hQ hb hκ rfl G O⟩

end QSK.Quantum
end

section -- Final.Lower
/-! The lower bound. -/

open QSK in
theorem main : Facts → Lower (1.17071427443023727584) := fun h =>
  have ⟨⟨hb, hκ, hη, hc⟩, hL, _⟩ := Facts.Final.LowerFacts h
  hL.trans <| Quantum.le_value h.Calm h.Quantum hb hκ hη hc (Fit.good h.Parisi h.Ref h.Fit) (Local.ohmic h.Ref h.Local) <|
    (Quantum.tendsto_norm h.Ref).eventually_le_const (lt_add_of_pos_right _ (by norm_num))
end

section -- Final.Upper
/-! The upper bound. -/

open QSK in
theorem main : Facts → Upper (1.17071427443023727656) := fun h =>
  have ⟨⟨hη, hb, hκ, hc⟩, hU, _⟩ := Facts.Final.UpperFacts h
  (le_total value 1.17071).elim (·.trans (by norm_num)) fun hv => hU.trans' <|
    Final.value_le h.Parisi h.Calm h.Local h.Ref h.Floor (Facts.Floor.Star h) h.Tube h.Rows h.Cover h.Balls hη hb hκ hc hv
      (Fit.good h.Parisi h.Ref h.Fit)

-- Left out here: 81 repetitive declarations (exists_round, exists_lattice, skVec_smul, …, meanBest_le).
end
```
